# BeBNH₃ with bosons: bounds proved in Lean

## Problem

I want rigorous lower and upper bounds on the lowest energy, in hartree, that the following system would have if its 19 electrons were spinless bosons of the same mass and charge: the radical BeBNH₃ (SMILES [BH2][Be][NH]). The lowest energy is the infimum of the spectrum, whether or not the particles stay together. The nuclei are fixed. The Hamiltonian is the nonrelativistic Coulomb one for point charges, with no other interaction. Energies include the repulsion of the fixed nuclei. The Lean file below gives their positions in bohr, and the masses in electron masses.

## Result

The exact value is between -157.1683055545 and -155.4736217142. The bounds differ by 1.1% of the size of the lower one.

## The claim in Lean 4

```lean
import Mathlib

open MeasureTheory

abbrev Space := EuclideanSpace ℝ (Fin 3)

/-- `N` quantum particles: their masses, their potential energy, and a condition on their wave function. -/
structure Particles (N : ℕ) where
  mass : Fin N → ℝ
  potential : (Fin N → Space) → ℝ
  Allowed : ((Fin N → Space) → ℝ) → Prop

def Particles.IsState {N : ℕ} (S : Particles N) (ψ : (Fin N → Space) → ℝ) : Prop :=
  ContDiff ℝ (⊤ : ℕ∞) ψ ∧ HasCompactSupport ψ ∧ S.Allowed ψ ∧ ∫ x, ψ x ^ 2 = 1

noncomputable def kinetic {N : ℕ} (mass : Fin N → ℝ) (ψ : (Fin N → Space) → ℝ)
    (x : Fin N → Space) : ℝ :=
  ∑ i, ∑ k, fderiv ℝ ψ x (Pi.single i (EuclideanSpace.single k 1)) ^ 2 / (2 * mass i)

noncomputable def Particles.energy {N : ℕ} (S : Particles N) (ψ : (Fin N → Space) → ℝ) : ℝ :=
  ∫ x, (kinetic S.mass ψ x + S.potential x * ψ x ^ 2)

noncomputable def Particles.groundEnergy {N : ℕ} (S : Particles N) : ℝ :=
  sInf (S.energy '' {ψ | S.IsState ψ})

/-- The Pauli principle for electrons, of which the first `up` have spin up and the rest spin down. -/
def Pauli {N : ℕ} (up : ℕ) (ψ : (Fin N → Space) → ℝ) : Prop :=
  ∀ i j : Fin N, i ≠ j → (i.val < up ↔ j.val < up) → ∀ x, ψ (x ∘ Equiv.swap i j) = -ψ x

/-- The Coulomb energy of electrons at `x`, among nuclei given as (charge, position). -/
noncomputable def coulomb {N : ℕ} (nuclei : List (ℝ × Space)) (x : Fin N → Space) : ℝ :=
  ∑ i, ((∑ j ∈ Finset.Iio i, 1 / ‖x i - x j‖) - (nuclei.map fun n => n.1 / ‖x i - n.2‖).sum)

/-- The Coulomb repulsion of the nuclei, with each pair counted once. -/
noncomputable def nuclearRepulsion : List (ℝ × Space) → ℝ
  | [] => 0
  | n :: rest => (rest.map fun m => n.1 * m.1 / ‖n.2 - m.2‖).sum + nuclearRepulsion rest

/-- `N` electrons, `up` of them with spin up, among fixed nuclei. -/
noncomputable def molecule (N up : ℕ) (nuclei : List (ℝ × Space)) : Particles N where
  mass _ := 1
  potential x := coulomb nuclei x + nuclearRepulsion nuclei
  Allowed := Pauli up

/-- The same particles, with a further condition on their wave function. -/
def Particles.restrict {N : ℕ} (S : Particles N) (P : ((Fin N → Space) → ℝ) → Prop) : Particles N :=
  { S with Allowed := fun ψ => S.Allowed ψ ∧ P ψ }

/-- The same particles, with `V` added to their potential energy. -/
def Particles.perturb {N : ℕ} (S : Particles N) (V : (Fin N → Space) → ℝ) : Particles N :=
  { S with potential := fun x => S.potential x + V x }

/-- The energy levels, by the min-max principle. They are counted from 0, with multiplicity. -/
noncomputable def Particles.level {N : ℕ} (S : Particles N) (k : ℕ) : ℝ :=
  sInf {E | ∃ ψ : Fin (k + 1) → (Fin N → Space) → ℝ, ∀ c : Fin (k + 1) → ℝ, ∑ a, c a ^ 2 = 1 →
    S.IsState (∑ a, c a • ψ a) ∧ S.energy (∑ a, c a • ψ a) ≤ E}

noncomputable def mean {N : ℕ} (f ψ : (Fin N → Space) → ℝ) : ℝ :=
  ∫ x, f x * ψ x ^ 2

/-- The value of `A` in the ground state, or its least value if there are several: the lower limit of
`A ψ` as the energy of `ψ` tends to the lowest. -/
noncomputable def Particles.groundValue {N : ℕ} (S : Particles N) (A : ((Fin N → Space) → ℝ) → ℝ) : ℝ :=
  sSup {a | ∃ ε > 0, ∀ ψ, S.IsState ψ → S.energy ψ ≤ S.groundEnergy + ε → a ≤ A ψ}

/-- Moving point charges, among any fixed nuclei. Particles with the same label are identical and have
the same spin projection. They are bosons if that label is in `bosons`, and otherwise fermions. -/
noncomputable def moving (N : ℕ) (mass charge : Fin N → ℝ) (label : Fin N → ℕ) (bosons : List ℕ)
    (fixed : List (ℝ × Space)) : Particles N where
  mass := mass
  potential x := (∑ i, ((∑ j ∈ Finset.Iio i, charge i * charge j / ‖x i - x j‖) +
    (fixed.map fun n => charge i * n.1 / ‖x i - n.2‖).sum)) + nuclearRepulsion fixed
  Allowed ψ := ∀ i j, i ≠ j → label i = label j →
    ∀ x, ψ (x ∘ Equiv.swap i j) = if label i ∈ bosons then ψ x else -ψ x

noncomputable def nuclei : List (ℝ × Space) :=
  [(5, !₂[0, 0, -3.365]), (4, !₂[0, 0, 0.131]), (7, !₂[0, 0, 2.955]),
   (1, !₂[0, -1.903, -4.623]), (1, !₂[0, 1.903, -4.623]), (1, !₂[0, 0, 4.863])]

noncomputable def particles : Particles 19 :=
  moving 19
    (mass := ![1, 1, 1, 1, 1, 1, 1, 1, 1, 1, 1, 1, 1, 1, 1, 1, 1, 1, 1])
    (charge := ![-1, -1, -1, -1, -1, -1, -1, -1, -1, -1, -1, -1, -1, -1, -1, -1, -1, -1, -1])
    (label := ![0, 0, 0, 0, 0, 0, 0, 0, 0, 0, 0, 0, 0, 0, 0, 0, 0, 0, 0])
    (bosons := [0]) (fixed := nuclei)

noncomputable def quantity : ℝ :=
  particles.groundEnergy

def Claim (bound : ℝ) : Prop :=
  bound ≤ quantity
```

## Numerical facts

These assertions were checked in ball arithmetic. The proof assumes them, as the proposition `Facts` about exact real numbers, with their definitions in the namespace `Numerics`. A body of `...` stands for an array in the certificate.

```python
def qm_choices(n: Nat, up: Nat) -> Nat:
    return n if n <= up else n - up

def qm_swap(a: Nat, b: Nat, i: Nat) -> Nat:
    return b if i == a else a if i == b else i

# The number of permutations of n electrons that keep each one's spin.
def qm_perms(n: Nat, up: Nat) -> Nat:
    return 1 if n == 0 else qm_choices(n, up) * qm_perms(n - 1, up)

# Where the p-th of them sends i.
def qm_perm(n: Nat, up: Nat, p: Nat, i: Nat) -> Nat:
    w = qm_choices(n, up)
    return i if n == 0 else qm_swap(n - 1, n - 1 - p % w, qm_perm(n - 1, up, p // w, i))

def qm_perm_sign(n: Nat, up: Nat, p: Nat) -> Real:
    w = qm_choices(n, up)
    return 1 if n == 0 else (1 if p % w == 0 else -1) * qm_perm_sign(n - 1, up, p // w)

# Entry (i, j) after step k of Gauss-Jordan elimination, from the entries (i, j), (i, k), (k, j) and (k, k).
def qm_eliminate(k: Nat, i: Nat, j: Nat, ij: Real, ik: Real, kj: Real, kk: Real) -> Real:
    return (1 if j == k else -kj) / kk if i == k else ik / kk if j == k else ij - ik * kj / kk

def momr(k: Nat, j: Nat, a: Real, b: Real, m: Real, s: Real) -> Real:
    return b if k == 0 else momr(k - 1, j + 1, b, m * b + real(j) * s * a, m, s)
def mom(n: Nat, m: Real, s: Real) -> Real:
    return 1 if n == 0 else momr(n - 1, 1, 1, m, m, s)
def int1(n: Nat, A: Real, B: Real, C: Real) -> Real:
    u = 1 / A
    m = B * u
    return sqrt(pi * u) * exp(B * m - C) * mom(n, m, 0.5 * u)
def int2(n: Nat, A: Real, B: Real, C: Real, m: Nat, D: Real, E: Real, F: Real, g: Real) -> Real:
    u = 1 / (D + g)
    l = g * u
    v = 1 / (A + l * D)
    R = B + l * E
    a = E * u
    b = R * v
    s = 0.5 * u
    t = 0.5 * v
    return pi * sqrt(u * v) * exp(E * a - F + (R * b - C)) * sum(choose(m, k) * l ** k * mom(m - k, a, s) * mom(n + k, b, t) for k in range(m + 1))
def cof2(j: Nat, n: Nat, A: Real, B: Real) -> Real:
    return real(n) * real(n - 1) if j == 0 else 4 * B * real(n) if j == 1 else 4 * B * B - A * (4 * real(n) + 2) if j == 2 else -8 * A * B if j == 3 else 4 * A * A

def nZ(c: Nat) -> Real:
    return 5 if c == 0 else 4 if c == 1 else 7 if c == 2 else 1

def nX(c: Nat, k: Nat) -> Real:
    return 0 if k == 0 else (-1.903 if c == 3 else 1.903 if c == 4 else 0) if k == 1 else (-3.365 if c == 0 else 0.131 if c == 1 else 2.955 if c == 2 else 4.863 if c == 5 else -4.623)

def enuc() -> Real:
    return sum(sum(nZ(a) * nZ(b) / sqrt(sum((nX(a, k) - nX(b, k)) ** 2 for k in range(3))) for b in range(a)) for a in range(6))

def f_sa(s: Nat) -> Real: ...
def f_sc(s: Nat) -> Nat: ...
def f_en(F: Nat, k: Nat, e: Nat) -> Nat: ...
def f_es(F: Nat, k: Nat, e: Nat) -> Nat: ...
def f_pe(F: Nat, k: Nat, i: Nat) -> Nat: ...
def f_qn(F: Nat, k: Nat, e: Nat) -> Nat: ...
def f_qs(F: Nat, k: Nat, e: Nat) -> Nat: ...
def f_qt(F: Nat, k: Nat, e: Nat) -> Nat: ...
def f_qe(F: Nat, k: Nat, i: Nat) -> Nat: ...
def f_qi(F: Nat, i: Nat, j: Nat) -> Nat: ...
def f_np(F: Nat) -> Nat: ...
def f_nq(F: Nat) -> Nat: ...
def f_n1(F: Nat, k: Nat) -> Nat: ...
def f_n2(F: Nat, k: Nat) -> Nat: ...
def f_n(F: Nat, a: Nat) -> Nat: ...
def f_c(F: Nat, a: Nat, s: Nat) -> Real: ...
def f_i(F: Nat, a: Nat, s: Nat) -> Nat: ...
def fi(F: Nat, a: Nat, s: Nat) -> Nat:
    return f_i(F, a, s % 512) % f_np(F)
@table(256)
def sA(s: Nat) -> Real:
    return max(f_sa(s), 0.0001)
@table(256, 3)
def sB(s: Nat, k: Nat) -> Real:
    return sA(s) * nX(f_sc(s), k)
@table(256, 3)
def sC(s: Nat, k: Nat) -> Real:
    return sB(s, k) * nX(f_sc(s), k)
@table(7, 3, 256)
def eA(F: Nat, k: Nat, e: Nat) -> Real:
    return sA(f_es(F, k, e))
@table(7, 3, 256)
def eB(F: Nat, k: Nat, e: Nat) -> Real:
    return sB(f_es(F, k, e), k)
@table(7, 3, 256)
def eC(F: Nat, k: Nat, e: Nat) -> Real:
    return sC(f_es(F, k, e), k)
@table(7, 3, f_n2(0, 2))
def qA(F: Nat, k: Nat, e: Nat) -> Real:
    return sA(f_qs(F, k, e)) + sA(f_qt(F, k, e))
@table(7, 3, f_n2(0, 2))
def qB(F: Nat, k: Nat, e: Nat) -> Real:
    return sB(f_qs(F, k, e), k) + sB(f_qt(F, k, e), k)
@table(7, 3, f_n2(0, 2))
def qC(F: Nat, k: Nat, e: Nat) -> Real:
    return sC(f_qs(F, k, e), k) + sC(f_qt(F, k, e), k)
def f_ok(F: Nat, k: Nat, e: Nat, f: Nat, q: Nat) -> Nat:
    return 1 if f_qn(F, k, q) == f_en(F, k, e) + f_en(F, k, f) and ((f_qs(F, k, q) == f_es(F, k, e) and f_qt(F, k, q) == f_es(F, k, f)) or (f_qs(F, k, q) == f_es(F, k, f) and f_qt(F, k, q) == f_es(F, k, e))) else 0
def f_eq(F: Nat, k: Nat, i: Nat, j: Nat) -> Nat:
    return 1 if f_en(F, k, f_pe(F, k, i)) == f_en(0, k, f_pe(0, k, j)) and f_es(F, k, f_pe(F, k, i)) == f_es(0, k, f_pe(0, k, j)) and 1.21 < eA(F, k, f_pe(F, k, i)) else 0
assert all(0 < f_np(F) and all(all(all(f_ok(F, k, f_pe(F, k, i), f_pe(F, k, j), f_qe(F, k, f_qi(F, i, j))) == 1 for k in range(3)) for j in range(f_np(F))) for i in range(f_np(F))) for F in range(7))
assert all(all(f_n(A + 1, a) == f_n(0, 42 * A + a) and all(f_c(A + 1, a, s) == f_c(0, 42 * A + a, s) for s in range(f_n(0, 42 * A + a))) and all(all(f_eq(A + 1, k, fi(A + 1, a, s), fi(0, 42 * A + a, s)) == 1 for k in range(3)) for s in range(512)) for a in range(30)) for A in range(3))
@table(3, 256, 256)
def gS1(k: Nat, e: Nat, f: Nat) -> Real:
    return int1(f_en(0, k, e) + f_en(0, k, f), eA(0, k, e) + eA(0, k, f), eB(0, k, e) + eB(0, k, f), eC(0, k, e) + eC(0, k, f))
def gSk(k: Nat, i: Nat, j: Nat) -> Real:
    return gS1(k, f_pe(0, k, i), f_pe(0, k, j))
@table(f_np(0), f_np(0))
def gSp(i: Nat, j: Nat) -> Real:
    return gSk(0, i, j) * gSk(1, i, j) * gSk(2, i, j)
@table(f_np(0), 380)
def gSh(i: Nat, b: Nat) -> Real:
    return sum(f_c(0, b, t) * gSp(i, fi(0, b, t)) for t in range(f_n(0, b)))
@table(380, 380)
def gS(a: Nat, b: Nat) -> Real:
    return sum(f_c(0, a, t) * gSh(fi(0, a, t), b) for t in range(f_n(0, a)))
def v_n(j: Nat) -> Nat: ...
def v_a(j: Nat, t: Nat) -> Real: ...
def v_c(j: Nat, t: Nat) -> Real: ...
def v_r(j: Nat, t: Nat) -> Nat: ...
def par(j: Nat) -> Real: ...
def k_n(j: Nat) -> Nat: ...
def k_a(j: Nat, t: Nat) -> Real: ...
def k_c(j: Nat, t: Nat) -> Real: ...
def z_z(j: Nat) -> Real: ...
def p_u(P: Nat) -> Nat: ...
def p_v(P: Nat) -> Nat: ...
def e_a(A: Nat, e: Nat) -> Real: ...
def e_g(A: Nat, e: Nat) -> Real: ...
def e_c(A: Nat, e: Nat) -> Real: ...
def e_C(A: Nat, P: Nat) -> Real: ...
def pz(x: Real) -> Real:
    return max(x, 1e-40)
@table(2, v_n(0))
def vA(j: Nat, t: Nat) -> Real:
    return pz(v_a(j, t))
@table(2, v_n(0))
def vC(j: Nat, t: Nat) -> Real:
    return v_c(j, t) if j == 0 else pz(v_c(j, t))
def vX(j: Nat, t: Nat, k: Nat) -> Real:
    return nX(v_r(j, t) % 6, k)
@table(4, 38)
def kA(j: Nat, t: Nat) -> Real:
    return pz(k_a(j, t))
@table(4, 38)
def kC(j: Nat, t: Nat) -> Real:
    return pz(k_c(j, t))
def pp(j: Nat) -> Real:
    return pz(par(j))
@table(3, 24)
def xA(A: Nat, e: Nat) -> Real:
    return max(e_a(A, e), 0.401)
@table(3, 24)
def xG(A: Nat, e: Nat) -> Real:
    return max(e_g(A, e), 0.45)
assert all(p_u(P) % 42 < 30 and p_v(P) % 42 < 30 for P in range(465)) and p_u(465) == 41 and p_v(465) == 41
def pU(P: Nat) -> Nat:
    return p_u(P) % 42
def pV(P: Nat) -> Nat:
    return p_v(P) % 42

def o_R(a: Nat, b: Nat) -> Real: ...
def o_l(n: Nat, A: Real, B: Real, C: Real, m: Nat, D: Real, E: Real, F: Real) -> Real:
    return sum(cof2(j,n,A,B)*int1(n+j-2+m,A+D,B+E,C+F) for j in range(5))
@table(3,f_n1(0,2),f_n1(0,2))
def oL1(k: Nat, e: Nat, f: Nat) -> Real:
    return o_l(f_en(0,k,e),eA(0,k,e),eB(0,k,e),eC(0,k,e),f_en(0,k,f),eA(0,k,f),eB(0,k,f),eC(0,k,f))
@table(3,f_n1(0,2),f_n1(0,2))
def oD1(k: Nat, e: Nat, f: Nat) -> Real:
    return sum(cof2(j,f_en(0,k,f),eA(0,k,f),eB(0,k,f))*o_l(f_en(0,k,e),eA(0,k,e),eB(0,k,e),eC(0,k,e),f_en(0,k,f)+j-2,eA(0,k,f),eB(0,k,f),eC(0,k,f)) for j in range(5))
def oL(k: Nat, i: Nat, j: Nat) -> Real:
    return oL1(k,f_pe(0,k,i),f_pe(0,k,j))
def oD(k: Nat, i: Nat, j: Nat) -> Real:
    return oD1(k,f_pe(0,k,i),f_pe(0,k,j))
@table(2,v_n(0),3)
def vB(j: Nat, t: Nat, k: Nat) -> Real:
    return vA(j,t)*vX(j,t,k)
@table(2,v_n(0),3)
def vD(j: Nat, t: Nat, k: Nat) -> Real:
    return vB(j,t,k)*vX(j,t,k)
@table(f_n2(0,0),2,v_n(0))
def oV0(e: Nat, j: Nat, t: Nat) -> Real:
    return int1(f_qn(0,0,e),qA(0,0,e)+vA(j,t),qB(0,0,e)+vB(j,t,0),qC(0,0,e)+vD(j,t,0))
@table(f_n1(0,0),f_n1(0,0),v_n(0))
def oW0(e: Nat, f: Nat, t: Nat) -> Real:
    return o_l(f_en(0,0,e),eA(0,0,e),eB(0,0,e),eC(0,0,e),f_en(0,0,f),eA(0,0,f)+vA(0,t),eB(0,0,f)+vB(0,t,0),eC(0,0,f)+vD(0,t,0))
@table(f_n1(0,0),f_n1(0,0),v_n(0))
def oI0(e: Nat, f: Nat, t: Nat) -> Real:
    return int1(f_en(0,0,e)+f_en(0,0,f),eA(0,0,e)+(eA(0,0,f)+vA(0,t)),eB(0,0,e)+(eB(0,0,f)+vB(0,t,0)),eC(0,0,e)+(eC(0,0,f)+vD(0,t,0)))
@table(f_n2(0,1),2,v_n(0))
def oV1(e: Nat, j: Nat, t: Nat) -> Real:
    return int1(f_qn(0,1,e),qA(0,1,e)+vA(j,t),qB(0,1,e)+vB(j,t,1),qC(0,1,e)+vD(j,t,1))
@table(f_n1(0,1),f_n1(0,1),v_n(0))
def oW1(e: Nat, f: Nat, t: Nat) -> Real:
    return o_l(f_en(0,1,e),eA(0,1,e),eB(0,1,e),eC(0,1,e),f_en(0,1,f),eA(0,1,f)+vA(0,t),eB(0,1,f)+vB(0,t,1),eC(0,1,f)+vD(0,t,1))
@table(f_n1(0,1),f_n1(0,1),v_n(0))
def oI1(e: Nat, f: Nat, t: Nat) -> Real:
    return int1(f_en(0,1,e)+f_en(0,1,f),eA(0,1,e)+(eA(0,1,f)+vA(0,t)),eB(0,1,e)+(eB(0,1,f)+vB(0,t,1)),eC(0,1,e)+(eC(0,1,f)+vD(0,t,1)))
@table(f_n2(0,2),2,v_n(0))
def oV2(e: Nat, j: Nat, t: Nat) -> Real:
    return int1(f_qn(0,2,e),qA(0,2,e)+vA(j,t),qB(0,2,e)+vB(j,t,2),qC(0,2,e)+vD(j,t,2))
@table(f_n1(0,2),f_n1(0,2),v_n(0))
def oW2(e: Nat, f: Nat, t: Nat) -> Real:
    return o_l(f_en(0,2,e),eA(0,2,e),eB(0,2,e),eC(0,2,e),f_en(0,2,f),eA(0,2,f)+vA(0,t),eB(0,2,f)+vB(0,t,2),eC(0,2,f)+vD(0,t,2))
@table(f_n1(0,2),f_n1(0,2),v_n(0))
def oI2(e: Nat, f: Nat, t: Nat) -> Real:
    return int1(f_en(0,2,e)+f_en(0,2,f),eA(0,2,e)+(eA(0,2,f)+vA(0,t)),eB(0,2,e)+(eB(0,2,f)+vB(0,t,2)),eC(0,2,e)+(eC(0,2,f)+vD(0,t,2)))
@table((v_n(0)//2+1)*v_n(0))
def o_s(P: Nat) -> Nat:
    return P//v_n(0) if P//v_n(0)<=P%v_n(0) else v_n(0)-P//v_n(0)
@table((v_n(0)//2+1)*v_n(0))
def o_t(P: Nat) -> Nat:
    return P%v_n(0) if P//v_n(0)<=P%v_n(0) else v_n(0)-1-P%v_n(0)
def o_i(s: Nat, t: Nat) -> Nat:
    return s*v_n(0)+t if 2*s<=v_n(0) else (v_n(0)-s)*v_n(0)+(v_n(0)-1-t)
assert all(all(o_s(o_i(s,t))==s and o_t(o_i(s,t))==t for s in range(t+1)) for t in range(v_n(0)))
def oU(k: Nat, e: Nat, s: Nat, t: Nat) -> Real:
    return int1(f_qn(0,k,e),qA(0,k,e)+(vA(0,s)+vA(0,t)),qB(0,k,e)+(vB(0,s,k)+vB(0,t,k)),qC(0,k,e)+(vD(0,s,k)+vD(0,t,k)))
@table(f_n2(0,0),(v_n(0)//2+1)*v_n(0))
def oU0(e: Nat, P: Nat) -> Real:
    return oU(0,e,o_s(P),o_t(P))
@table(f_n2(0,1),(v_n(0)//2+1)*v_n(0))
def oU1(e: Nat, P: Nat) -> Real:
    return oU(1,e,o_s(P),o_t(P))
@table(f_n2(0,2),(v_n(0)//2+1)*v_n(0))
def oU2(e: Nat, P: Nat) -> Real:
    return oU(2,e,o_s(P),o_t(P))
def oUU(x: Nat, y: Nat, z: Nat, P: Nat) -> Real:
    return oU0(x,P)*oU1(y,P)*oU2(z,P)
@table(f_nq(0))
def oVV(Q: Nat) -> Real:
    x = f_qe(0,0,Q)
    y = f_qe(0,1,Q)
    z = f_qe(0,2,Q)
    return sum(v_c(0,t)*(2*sum(v_c(0,s)*oUU(x,y,z,o_i(s,t)) for s in range(t))+v_c(0,t)*oUU(x,y,z,o_i(t,t))) for t in range(v_n(0)))
@table(f_nq(0),2)
def oVq(Q: Nat, j: Nat) -> Real:
    return sum(vC(j,t)*(oV0(f_qe(0,0,Q),j,t)*oV1(f_qe(0,1,Q),j,t)*oV2(f_qe(0,2,Q),j,t)) for t in range(v_n(j)))
def oP0(i: Nat, j: Nat) -> Real:
    return (oL(0,i,j)*gSk(1,i,j)+gSk(0,i,j)*oL(1,i,j))*gSk(2,i,j)+gSk(0,i,j)*gSk(1,i,j)*oL(2,i,j)
def oP1(i: Nat, j: Nat) -> Real:
    x = gSk(0,i,j)
    y = gSk(1,i,j)
    z = gSk(2,i,j)
    return oD(0,i,j)*y*z+x*oD(1,i,j)*z+x*y*oD(2,i,j)+oL(0,i,j)*oL(1,j,i)*z+oL(0,j,i)*oL(1,i,j)*z+oL(0,i,j)*y*oL(2,j,i)+oL(0,j,i)*y*oL(2,i,j)+x*oL(1,i,j)*oL(2,j,i)+x*oL(1,j,i)*oL(2,i,j)
def oLV(a: Nat, b: Nat, c: Nat, d: Nat, e: Nat, f: Nat) -> Real:
    return sum(vC(0,t)*((oW0(a,b,t)*oI1(c,d,t)+oI0(a,b,t)*oW1(c,d,t))*oI2(e,f,t)+oI0(a,b,t)*oI1(c,d,t)*oW2(e,f,t)) for t in range(v_n(0)))
def oP2(i: Nat, j: Nat) -> Real:
    return oLV(f_pe(0,0,i),f_pe(0,0,j),f_pe(0,1,i),f_pe(0,1,j),f_pe(0,2,i),f_pe(0,2,j))
def oP3(i: Nat, j: Nat) -> Real:
    return oVq(f_qi(0,i,j),0)
def oP4(i: Nat, j: Nat) -> Real:
    return oVq(f_qi(0,i,j),1)
def oP5(i: Nat, j: Nat) -> Real:
    return oVV(f_qi(0,i,j))
@table(f_np(0),f_np(0))
def oT0(i: Nat, j: Nat) -> Real:
    return oP0(i,j)
@table(f_np(0),380)
def oH0(i: Nat, b: Nat) -> Real:
    return sum(f_c(0,b,t)*(oT0(i,fi(0,b,t))) for t in range(f_n(0,b)))
@table(190,380)
def oM0(a: Nat, b: Nat) -> Real:
    return sum(f_c(0,190+a,t)*(oH0(fi(0,190+a,t),b)) for t in range(f_n(0,190+a)))
# Left out here: 45 repetitive lines, which define oT1, oH1, oM1, oT2, oH2, oM2, oT3, oH3, oM3, oT4, oH4, oM4 and more.

@table(190,380)
def oHH(a: Nat, b: Nat) -> Real:
    return oM3(a,b)-par(2)*oM0(a,b)+par(3)*gS(190+a,b)
def oRR(a: Nat, b: Nat) -> Real:
    return par(2)*par(2)*oM1(a,190+b)-par(2)*(oM2(a,190+b)+oM2(b,190+a))+oM5(a,190+b)+par(3)*(oHH(a,190+b)+oHH(b,190+a)-par(3)*gS(190+a,190+b))
@table(190,190)
def od0(a: Nat, k: Nat) -> Real:
    return sum(oHH(a,l)*o_R(l,k) for l in range(190))
@table(190,190)
def od1(a: Nat, k: Nat) -> Real:
    return -sum(od0(a,l)*o_R(k,l) for l in range(190))
@table(190,190)
def od2(b: Nat, k: Nat) -> Real:
    return 2*oHH(b,k)+sum(od1(b,l)*gS(k,l) for l in range(190))
@table(190,190)
def oY(a: Nat, b: Nat) -> Real:
    return oHH(a,190+b)-2*oM4(a,190+b)-1/pp(4)*(oRR(a,b)+sum(od1(a,k)*od2(b,k) for k in range(190)))-(pz(z_z(a)) if a==b else 0)
assert psd(190,lambda a,b: sum(gS(k,190+a)*gS(k,190+b) for k in range(190))-(1e-18 if a==b else 0))

def tmv(a: Real, m: Nat, s: Real) -> Real:
    return exp(-a * s) / sqrt(s) ** m
def tml(u: Real, s: Real, c: Real, a: Real, m: Nat) -> Real:
    return min(c * tmv(a, m, s), c * (tmv(a, m, u) * (1 - (a + real(m) / (2 * u)) * (s - u))))
def tm0(M: Nat, s: Real, c: Real, a: Real, m: Nat) -> Real:
    return min(c, c * exp(-a * s)) if m == M else min(c, 0) * sqrt(s) ** (M - m)
def tm1(s: Real, c: Real, a: Real, m: Nat) -> Real:
    return c if m == 0 and a == 0 else min(c, 0) * tmv(a, m, s)
def tmb(M: Nat, c: Real, a: Real, m: Nat) -> Real:
    return 0 if 0 <= a and m <= M else 1

def g_s(i: Nat) -> Real: ...
def g_o(j: Nat) -> Nat: ...
def gg(j: Nat, i: Nat) -> Real:
    return g_s(g_o(j)+i)
def gN(j: Nat) -> Nat:
    return g_o(j+1)-g_o(j)-1
assert (sum(tmb(2,kC(2,t),kA(2,t),0) for t in range(k_n(2)))+tmb(2,par(7),0,0)+tmb(2,pp(8),0,2)+tmb(2,-1,0,1)<1 and 0<=sum(tm0(2,gg(0,0),kC(2,t),kA(2,t),0) for t in range(k_n(2)))+tm0(2,gg(0,0),par(7),0,0)+tm0(2,gg(0,0),pp(8),0,2)+tm0(2,gg(0,0),-1,0,1) and 0<gg(0,gN(0)) and 0<=sum(tm1(gg(0,gN(0)),kC(2,t),kA(2,t),0) for t in range(k_n(2)))+tm1(gg(0,gN(0)),par(7),0,0)+tm1(gg(0,gN(0)),pp(8),0,2)+tm1(gg(0,gN(0)),-1,0,1)) and all(0<gg(0,i) and 0<=sum(tml((gg(0,i)+gg(0,i+1))/2,gg(0,i),kC(2,t),kA(2,t),0) for t in range(k_n(2)))+tml((gg(0,i)+gg(0,i+1))/2,gg(0,i),par(7),0,0)+tml((gg(0,i)+gg(0,i+1))/2,gg(0,i),pp(8),0,2)+tml((gg(0,i)+gg(0,i+1))/2,gg(0,i),-1,0,1) and 0<=sum(tml((gg(0,i)+gg(0,i+1))/2,gg(0,i+1),kC(2,t),kA(2,t),0) for t in range(k_n(2)))+tml((gg(0,i)+gg(0,i+1))/2,gg(0,i+1),par(7),0,0)+tml((gg(0,i)+gg(0,i+1))/2,gg(0,i+1),pp(8),0,2)+tml((gg(0,i)+gg(0,i+1))/2,gg(0,i+1),-1,0,1) for i in range(gN(0)))
assert (sum(tmb(1,-kC(3,t),kA(3,t),0) for t in range(k_n(3)))+tmb(1,1e-8,0,0)+tmb(1,1,0,1)<1 and 0<=sum(tm0(1,gg(1,0),-kC(3,t),kA(3,t),0) for t in range(k_n(3)))+tm0(1,gg(1,0),1e-8,0,0)+tm0(1,gg(1,0),1,0,1) and 0<gg(1,gN(1)) and 0<=sum(tm1(gg(1,gN(1)),-kC(3,t),kA(3,t),0) for t in range(k_n(3)))+tm1(gg(1,gN(1)),1e-8,0,0)+tm1(gg(1,gN(1)),1,0,1)) and all(0<gg(1,i) and 0<=sum(tml((gg(1,i)+gg(1,i+1))/2,gg(1,i),-kC(3,t),kA(3,t),0) for t in range(k_n(3)))+tml((gg(1,i)+gg(1,i+1))/2,gg(1,i),1e-8,0,0)+tml((gg(1,i)+gg(1,i+1))/2,gg(1,i),1,0,1) and 0<=sum(tml((gg(1,i)+gg(1,i+1))/2,gg(1,i+1),-kC(3,t),kA(3,t),0) for t in range(k_n(3)))+tml((gg(1,i)+gg(1,i+1))/2,gg(1,i+1),1e-8,0,0)+tml((gg(1,i)+gg(1,i+1))/2,gg(1,i+1),1,0,1) for i in range(gN(1)))
def u_n(j: Nat) -> Nat: ...
def u_u(A: Nat, a: Nat, i: Nat) -> Real: ...
def u_c(A: Nat, a: Nat) -> Real: ...
def qI(F: Nat, k: Nat, e: Nat, a: Real, x: Real) -> Real:
    return int1(f_qn(F,k,e),qA(F,k,e)+a,qB(F,k,e)+a*x,qC(F,k,e)+a*x*x)
def qG(F: Nat, Q: Nat, a: Real, c: Nat) -> Real:
    return qI(F,0,f_qe(F,0,Q),a,nX(c,0))*qI(F,1,f_qe(F,1,Q),a,nX(c,1))*qI(F,2,f_qe(F,2,Q),a,nX(c,2))
@table(3,u_n(3),6)
def uVq(A: Nat, Q: Nat, c: Nat) -> Real:
    return sum(kC(3,t)*qG(A+4,Q,kA(3,t),c) for t in range(k_n(3)))
def eS(F: Nat, k: Nat, e: Nat, f: Nat) -> Real:
    return int1(f_en(F,k,e)+f_en(F,k,f),eA(F,k,e)+eA(F,k,f),eB(F,k,e)+eB(F,k,f),eC(F,k,e)+eC(F,k,f))
def eL(F: Nat, k: Nat, e: Nat, f: Nat) -> Real:
    return o_l(f_en(F,k,e),eA(F,k,e),eB(F,k,e),eC(F,k,e),f_en(F,k,f),eA(F,k,f),eB(F,k,f),eC(F,k,f))
def pS(F: Nat, k: Nat, i: Nat, j: Nat) -> Real:
    return eS(F,k,f_pe(F,k,i),f_pe(F,k,j))
def pL(F: Nat, k: Nat, i: Nat, j: Nat) -> Real:
    return eL(F,k,f_pe(F,k,i),f_pe(F,k,j))
@table(3,u_n(2),u_n(2))
def uSp(A: Nat, i: Nat, j: Nat) -> Real:
    return pS(A+4,0,i,j)*pS(A+4,1,i,j)*pS(A+4,2,i,j)
@table(3,u_n(2),u_n(2))
def uLp(A: Nat, i: Nat, j: Nat) -> Real:
    return (pL(A+4,0,i,j)*pS(A+4,1,i,j)+pS(A+4,0,i,j)*pL(A+4,1,i,j))*pS(A+4,2,i,j)+pS(A+4,0,i,j)*pS(A+4,1,i,j)*pL(A+4,2,i,j)
@table(3,u_n(1),u_n(1))
def uSo(A: Nat, a: Nat, b: Nat) -> Real:
    return sum(f_c(A+4,a,s)*(sum(f_c(A+4,b,t)*(uSp(A,fi(A+4,a,s),fi(A+4,b,t))) for t in range(f_n(A+4,b)))) for s in range(f_n(A+4,a)))
@table(3,u_n(1),u_n(1))
def uLo(A: Nat, a: Nat, b: Nat) -> Real:
    return sum(f_c(A+4,a,s)*(sum(f_c(A+4,b,t)*(uLp(A,fi(A+4,a,s),fi(A+4,b,t))) for t in range(f_n(A+4,b)))) for s in range(f_n(A+4,a)))
@table(3,u_n(1),u_n(1))
def uVo(A: Nat, a: Nat, b: Nat) -> Real:
    return sum(nZ(c)*sum(f_c(A+4,a,s)*(sum(f_c(A+4,b,t)*(uVq(A,f_qi(A+4,fi(A+4,a,s),fi(A+4,b,t)),c)) for t in range(f_n(A+4,b)))) for s in range(f_n(A+4,a))) for c in range(6))
@table(3,u_n(1),u_n(0))
def uSh(A: Nat, i: Nat, b: Nat) -> Real:
    return sum(u_u(A,b,j)*uSo(A,i,j) for j in range(u_n(1)))
@table(3,u_n(0),u_n(0))
def uS(A: Nat, a: Nat, b: Nat) -> Real:
    return sum(u_u(A,a,i)*uSh(A,i,b) for i in range(u_n(1)))
@table(3,u_n(1),u_n(0))
def uLh(A: Nat, i: Nat, b: Nat) -> Real:
    return sum(u_u(A,b,j)*uLo(A,i,j) for j in range(u_n(1)))
@table(3,u_n(0),u_n(0))
def uL(A: Nat, a: Nat, b: Nat) -> Real:
    return sum(u_u(A,a,i)*uLh(A,i,b) for i in range(u_n(1)))
@table(3,u_n(1),u_n(0))
def uVh(A: Nat, i: Nat, b: Nat) -> Real:
    return sum(u_u(A,b,j)*uVo(A,i,j) for j in range(u_n(1)))
@table(3,u_n(0),u_n(0))
def uV(A: Nat, a: Nat, b: Nat) -> Real:
    return sum(u_u(A,a,i)*uVh(A,i,b) for i in range(u_n(1)))
assert all(all(all(0<uS(A,a,b) for b in range(u_n(0))) for a in range(u_n(0))) for A in range(3))
def uF(j: Nat) -> Nat:
    return j if j<3 else 1 if j==4 else 0
def uG(j: Nat) -> Nat:
    return j if j<3 else 1 if j==3 else 2
def qJ(F: Nat, G: Nat, k: Nat, e: Nat, f: Nat, g: Real) -> Real:
    return int2(f_qn(F,k,e),qA(F,k,e),qB(F,k,e),qC(F,k,e),f_qn(G,k,f),qA(G,k,f),qB(G,k,f),qC(G,k,f),g)
@table(u_n(4+0),u_n(4+0),6,k_n(2))
def uJ0(e: Nat, f: Nat, j: Nat, t: Nat) -> Real:
    return qJ(uF(j)+4,uG(j)+4,0,e,f,kA(2,t))
@table(u_n(4+1),u_n(4+1),6,k_n(2))
def uJ1(e: Nat, f: Nat, j: Nat, t: Nat) -> Real:
    return qJ(uF(j)+4,uG(j)+4,1,e,f,kA(2,t))
@table(u_n(4+2),u_n(4+2),6,k_n(2))
def uJ2(e: Nat, f: Nat, j: Nat, t: Nat) -> Real:
    return qJ(uF(j)+4,uG(j)+4,2,e,f,kA(2,t))
def uJs(j: Nat, a: Nat, b: Nat, c: Nat, d: Nat, e: Nat, f: Nat) -> Real:
    return sum(kC(2,t)*(uJ0(a,b,j,t)*uJ1(c,d,j,t)*uJ2(e,f,j,t)) for t in range(k_n(2)))
@table(u_n(3),6,u_n(3))
def uJ(Q: Nat, j: Nat, R: Nat) -> Real:
    return uJs(j,f_qe(uF(j)+4,0,Q),f_qe(uG(j)+4,0,R),f_qe(uF(j)+4,1,Q),f_qe(uG(j)+4,1,R),f_qe(uF(j)+4,2,Q),f_qe(uG(j)+4,2,R))
def uHr(G: Nat, Q: Nat, j: Nat, i: Nat, b: Nat) -> Real:
    return sum(f_c(G,b,t)*(uJ(Q,j,f_qi(G,i,fi(G,b,t)))) for t in range(f_n(G,b)))
@table(u_n(3),6,u_n(1),u_n(2))
def uHt(Q: Nat, j: Nat, b: Nat, i: Nat) -> Real:
    return uHr(uG(j)+4,Q,j,i,b)
def uHs(G: Nat, Q: Nat, j: Nat, a: Nat, b: Nat) -> Real:
    return sum(f_c(G,a,s)*(uHt(Q,j,b,fi(G,a,s))) for s in range(f_n(G,a)))
@table(u_n(3),6,u_n(1),u_n(1))
def uH(Q: Nat, j: Nat, a: Nat, b: Nat) -> Real:
    return uHs(uG(j)+4,Q,j,a,b)
def uEr(F: Nat, j: Nat, i: Nat, b: Nat, c: Nat, d: Nat) -> Real:
    return sum(f_c(F,b,t)*(uH(f_qi(F,i,fi(F,b,t)),j,c,d)) for t in range(f_n(F,b)))
@table(u_n(1),u_n(1),3,u_n(1),u_n(2))
def uEt(c: Nat, d: Nat, j: Nat, b: Nat, i: Nat) -> Real:
    return uEr(j+4,j,i,b,c,d)
def uEs(F: Nat, j: Nat, a: Nat, b: Nat, c: Nat, d: Nat) -> Real:
    return sum(f_c(F,a,s)*(uEt(c,d,j,b,fi(F,a,s))) for s in range(f_n(F,a)))
@table(u_n(1),u_n(1),3,u_n(1),u_n(1))
def uE(c: Nat, d: Nat, j: Nat, a: Nat, b: Nat) -> Real:
    return uEs(j+4,j,a,b,c,d)
def uJJ(A: Nat, a: Nat, b: Nat) -> Real:
    return sum((0 if u_u(A,a,i)==0 else u_u(A,a,i)*(sum((0 if u_u(A,b,j)==0 else u_u(A,b,j)*(sum((0 if u_u(A,a,k)==0 else u_u(A,a,k)*(sum((0 if u_u(A,b,l)==0 else u_u(A,b,l)*(uE(k,l,A,i,j))) for l in range(u_n(1))))) for k in range(u_n(1))))) for j in range(u_n(1))))) for i in range(u_n(1)))
def uP(A: Nat) -> Nat:
    return 6 if A==0 else 4 if A==1 else 9
@table(3,u_n(0),u_n(0))
def uW(A: Nat, a: Nat, b: Nat) -> Real:
    return u_c(A,a)*u_c(A,b)*uS(A,a,b)**uP(A)
def u1(A: Nat, a: Nat, b: Nat) -> Real:
    return (1/2+36*pp(8))*(-uL(A,a,b)/uS(A,a,b))-uV(A,a,b)/uS(A,a,b)
@table(3,u_n(0),u_n(0))
def u2(A: Nat, a: Nat, b: Nat) -> Real:
    return real(uP(A))*(u1(A,a,b)+(real(uP(A))-1)/2*(uJJ(A,a,b)/(uS(A,a,b)*uS(A,a,b))))
@table(3)
def uN(A: Nat) -> Real:
    return sum(sum(uW(A,a,b) for b in range(u_n(0))) for a in range(u_n(0)))
def uA(A: Nat) -> Real:
    return sum(sum(uW(A,a,b)*u2(A,a,b) for b in range(u_n(0))) for a in range(u_n(0)))
@table(3,u_n(0),u_n(1))
def uDh(A: Nat, a: Nat, j: Nat) -> Real:
    return sum(uW(A,a,b)/uS(A,a,b)*u_u(A,b,j) for b in range(u_n(0)))
@table(3,u_n(1),u_n(1))
def uD(A: Nat, i: Nat, j: Nat) -> Real:
    return sum(u_u(A,a,i)*uDh(A,a,j) for a in range(u_n(0)))
@table(u_n(3),6)
def uQ(Q: Nat, j: Nat) -> Real:
    return sum(sum(uD(uG(j),c,d)*uH(Q,j,c,d) for d in range(u_n(1))) for c in range(u_n(1)))
def uI(j: Nat) -> Real:
    return sum(sum(uD(uF(j),a,b)*sum(f_c(uF(j)+4,a,s)*(sum(f_c(uF(j)+4,b,t)*(uQ(f_qi(uF(j)+4,fi(uF(j)+4,a,s),fi(uF(j)+4,b,t)),j)) for t in range(f_n(uF(j)+4,b)))) for s in range(f_n(uF(j)+4,a))) for b in range(u_n(1))) for a in range(u_n(1)))
assert 0<uN(0) and 0<uN(1) and 0<uN(2)
def uTot() -> Real:
    return uA(0)/uN(0)+uA(1)/uN(1)+uA(2)/uN(2)+24*uI(3)/(uN(0)*uN(1))+36*uI(4)/(uN(1)*uN(2))+54*uI(5)/(uN(0)*uN(2))+(enuc()+171*par(7)+361e-8)

def w_h(t: Nat) -> Real: ...
def w_c(t: Nat) -> Real: ...
def s_n(a: Nat) -> Nat: ...
def s_t(a: Nat, j: Nat) -> Nat: ...
def s_r(j: Nat) -> Nat: ...
def s_x(a: Nat, j: Nat, k: Nat) -> Real: ...
def s_s(a: Nat, j: Nat) -> Real: ...
def s_w(a: Nat, j: Nat) -> Real: ...
def s_l(a: Nat) -> Real: ...
def s_K(a: Nat) -> Real: ...
def s_S(a: Nat) -> Real: ...
def s_X(a: Nat, b: Nat) -> Real: ...
def r_C(r: Nat, b: Nat) -> Real: ...
def r_m(r: Nat) -> Real: ...
def sT(a: Nat, j: Nat) -> Nat:
    return s_t(a,j)%9
def sX(a: Nat, j: Nat, k: Nat) -> Real:
    return s_x(a,j,k) if a<27 else nX(s_r(j)%6,k)
def sH(t: Nat, s: Real) -> Real:
    return max(s,0)+pz(w_h(t))
def sZ(t: Nat, s: Real, u: Real) -> Real:
    return sH(t,s)+sH(t,u)
def sY(t: Nat, s: Real, u: Real) -> Real:
    return pz(w_c(t))/sqrt(sZ(t,s,u))**3
@table(9)
def wC(t: Nat) -> Real:
    return sY(t,0,0)
@table(9)
def wA(t: Nat) -> Real:
    return 1/sZ(t,0,0)
@table(28,54)
def sUc(a: Nat, j: Nat) -> Real:
    return s_w(a,j)*sY(sT(a,j),s_s(a,j),0)
@table(28,54)
def sUa(a: Nat, j: Nat) -> Real:
    return 1/sZ(sT(a,j),s_s(a,j),0)
@table(28,28)
def sW(a: Nat, c: Nat) -> Real:
    return sum(sum(s_w(a,j)*(sY(sT(a,j),s_s(a,j),s_s(c,l))*exp(-(1/sZ(sT(a,j),s_s(a,j),s_s(c,l)))*((sX(a,j,0)-sX(c,l,0))**2+(sX(a,j,1)-sX(c,l,1))**2+(sX(a,j,2)-sX(c,l,2))**2)) if sT(a,j)==sT(c,l) else 0)*s_w(c,l) for l in range(s_n(c))) for j in range(s_n(a)))
def wO() -> Real:
    return sum(wC(t) for t in range(9))
def sK(a: Nat) -> Nat:
    return 42*(a//9)+(32+a%9)
def sO(a: Nat) -> Nat:
    return 42*(a//9)+30
def rN(r: Nat) -> Nat:
    return 1 if r<27 else 9
def rA(r: Nat, i: Nat) -> Nat:
    return r if r<27 else 9*(r-27)+i
def rF(r: Nat, i: Nat) -> Nat:
    return sO(r) if r<27 else sK(rA(r,i))
def rK(r: Nat) -> Nat:
    return sK(r) if r<27 else 42*(r-27)+30
def rC(r: Nat, i: Nat) -> Real:
    return -s_l(r) if r<27 else s_l(rA(r,i))
def rU1(k: Nat, e: Nat, a: Nat, j: Nat, f: Nat) -> Real:
    return int1(f_en(0,k,e)+f_en(0,k,f),eA(0,k,e)+sUa(a,j)+eA(0,k,f),eB(0,k,e)+sUa(a,j)*sX(a,j,k)+eB(0,k,f),eC(0,k,e)+sUa(a,j)*sX(a,j,k)*sX(a,j,k)+eC(0,k,f))
def rU3(p: Nat, a: Nat, j: Nat, q: Nat) -> Real:
    return rU1(0,f_pe(0,0,p),a,j,f_pe(0,0,q))*rU1(1,f_pe(0,1,p),a,j,f_pe(0,1,q))*rU1(2,f_pe(0,2,p),a,j,f_pe(0,2,q))
def rV1(k: Nat, e: Nat, a: Nat, j: Nat, f: Nat, c: Nat, l: Nat) -> Real:
    return int1(f_en(0,k,e)+f_en(0,k,f),eA(0,k,e)+sUa(a,j)+(eA(0,k,f)+sUa(c,l)),eB(0,k,e)+sUa(a,j)*sX(a,j,k)+(eB(0,k,f)+sUa(c,l)*sX(c,l,k)),eC(0,k,e)+sUa(a,j)*sX(a,j,k)*sX(a,j,k)+(eC(0,k,f)+sUa(c,l)*sX(c,l,k)*sX(c,l,k)))
def rV3(p: Nat, a: Nat, j: Nat, q: Nat, c: Nat, l: Nat) -> Real:
    return rV1(0,f_pe(0,0,p),a,j,f_pe(0,0,q),c,l)*rV1(1,f_pe(0,1,p),a,j,f_pe(0,1,q),c,l)*rV1(2,f_pe(0,2,p),a,j,f_pe(0,2,q),c,l)
def rV(f: Nat, a: Nat, g: Nat, c: Nat) -> Real:
    return sum(f_c(0,f,s)*(sum(sUc(a,j)*sum(f_c(0,g,t)*(sum(sUc(c,l)*rV3(fi(0,f,s),a,j,fi(0,g,t),c,l) for l in range(s_n(c)))) for t in range(f_n(0,g))) for j in range(s_n(a)))) for s in range(f_n(0,f)))
@table(30,f_np(0))
def rP(r: Nat, q: Nat) -> Real:
    return sum(rC(r,i)*sum(f_c(0,rF(r,i),s)*(sum(sUc(rA(r,i),j)*rU3(fi(0,rF(r,i),s),rA(r,i),j,q) for j in range(s_n(rA(r,i))))) for s in range(f_n(0,rF(r,i)))) for i in range(rN(r)))
def rM(r: Nat) -> Real:
    return sum(rC(r,i)*sum(rC(r,j)*rV(rF(r,i),rA(r,i),rF(r,j),rA(r,j)) for j in range(rN(r))) for i in range(rN(r)))
@table(30)
def rE(r: Nat) -> Real:
    return rM(r)+sum(r_C(r,b)*(2*sum(f_c(0,b,s)*(rP(r,fi(0,b,s))) for s in range(f_n(0,b)))+sum(r_C(r,c)*gS(b,c) for c in range(190))) for b in range(190))
def rZ() -> Real:
    return sum(pz(r_m(r)) for r in range(30))
assert psd(27+27, lambda i, j: ((s_K(i) if i==j else 0)-s_l(i)*s_l(j)*sW(i,j) if j<27 else s_X(i,j-27)) if i<27 else (s_X(j,i-27) if j<27 else (s_S(i-27) if i==j else 0)))

def c_e(k: Nat, e: Nat) -> Real: ...
def c_i(b: Nat, k: Nat, j: Nat) -> Nat: ...
def c_n(j: Nat) -> Nat: ...
def c_l(b: Nat) -> Real: ...
def c_R(a: Nat, b: Nat) -> Real: ...
def t_x(n: Nat, k: Nat, j: Nat) -> Real: ...
def t_k(n: Nat, j: Nat) -> Nat: ...
def cX(b: Nat, k: Nat, j: Nat) -> Real:
    return c_e(k,c_i(b,k,j))
def cL(b: Nat) -> Real:
    return pz(c_l(b))
def cW(b: Nat) -> Real:
    return (cX(b,0,1)-cX(b,0,0))*(cX(b,1,1)-cX(b,1,0))*(cX(b,2,1)-cX(b,2,0))
assert all(all(cX(b,k,0)<cX(b,k,1) and cL(b)/pp(5)<=(pi/(cX(b,k,1)-cX(b,k,0)))**2 for k in range(3)) for b in range(c_n(0)))
def c_d(a: Nat, b: Nat, k: Nat) -> Nat:
    return 1 if cX(a,k,1)<=cX(b,k,0) or cX(b,k,1)<=cX(a,k,0) else 0
assert all(all(a==b or c_d(a,b,2)==1 or c_d(a,b,1)==1 or c_d(a,b,0)==1 for b in range(c_n(0))) for a in range(c_n(0)))
def t_al(c: Real, a: Real, b: Real, u: Real, v: Real) -> Real:
    return c*exp(-a*((u+v)/2))*(1+a*((u+v)/2)) if 0<=c else min(c*exp(-a*u)-b*u,c*exp(-a*v)-b*v)
def t_be(c: Real, a: Real, u: Real, v: Real) -> Real:
    return -a*c*exp(-a*((u+v)/2)) if 0<=c else c*(exp(-a*v)-exp(-a*u))/(v-u)
def t_s0(n: Nat, c: Nat) -> Real:
    return sum(max(max(t_x(n,k,0)-nX(c,k),nX(c,k)-t_x(n,k,1)),0)**2 for k in range(3))
def t_s1(n: Nat, c: Nat) -> Real:
    return sum(max(nX(c,k)-t_x(n,k,0),t_x(n,k,1)-nX(c,k))**2 for k in range(3))
def t_q(Q: Real, D: Real, B: Real, h: Real) -> Real:
    return Q-2*abs(D)*h+min(B,0)*h*h
def t_lb(n: Nat, j: Nat, f: Real) -> Real:
    @table(6)
    def u(c: Nat) -> Real:
        return t_s0(n,c)
    @table(6)
    def v(c: Nat) -> Real:
        return t_s1(n,c)
    @table(v_n(j))
    def b(t: Nat) -> Real:
        return t_be(f*vC(j,t),vA(j,t),u(v_r(j,t)%6),v(v_r(j,t)%6))
    @table(3,6)
    def d(k: Nat, c: Nat) -> Real:
        return (t_x(n,k,0)+t_x(n,k,1))/2-nX(c,k)
    return sum(t_al(f*vC(j,t),vA(j,t),b(t),u(v_r(j,t)%6),v(v_r(j,t)%6)) for t in range(v_n(j)))+sum(t_q(sum(b(t)*d(k,v_r(j,t)%6)**2 for t in range(v_n(j))),sum(b(t)*d(k,v_r(j,t)%6) for t in range(v_n(j))),sum(b(t) for t in range(v_n(j))),(t_x(n,k,1)-t_x(n,k,0))/2) for k in range(3))
def t_v(n: Nat) -> Real:
    return t_lb(n,0,1)+t_lb(n,1,-2)+par(6)
assert all((t_k(n,0)<3 and t_k(n,1)<n and t_k(n,2)<n and t_x(t_k(n,2),t_k(n,0),0)<=t_x(t_k(n,1),t_k(n,0),1) and all(t_x(t_k(n,1),k,0)<=t_x(n,k,0) and t_x(n,k,1)<=t_x(t_k(n,2),k,1) and (k==t_k(n,0) or (t_x(t_k(n,2),k,0)<=t_x(n,k,0) and t_x(n,k,1)<=t_x(t_k(n,1),k,1))) for k in range(3))) or (t_k(n,0)==3 and 0<=t_v(n)) or (t_k(n,1)<c_n(0) and all(cX(t_k(n,1),k,0)<=t_x(n,k,0) and t_x(n,k,1)<=cX(t_k(n,1),k,1) for k in range(3)) and 0<=t_v(n)+cL(t_k(n,1))) for n in range(c_n(1)+1))
def t_o(j: Nat, f: Real) -> Real:
    return sum(-abs(f*vC(j,t))*exp(-vA(j,t)*4000000) for t in range(v_n(j)))
assert all(all(t_x(c_n(1),k,0)<=nX(c,k)-2000 and nX(c,k)+2000<=t_x(c_n(1),k,1) for k in range(3)) for c in range(6)) and 0<=t_o(0,1)+t_o(1,-2)+par(6)
def cPhi(a: Real, t: Real) -> Real:
    return sqrt(pi)/(2*sqrt(a))*erf(sqrt(a)*t)
def cPsi(a: Real, t: Real) -> Real:
    return t*cPhi(a,t)+exp(-a*t**2)/(2*a)
def cF(n: Nat, A: Real, B: Real, e: Real, f: Real, t: Real) -> Real:
    return f if n==0 else (real(n-1)*cF(n-2,A,B,e,f,t)+2*B*cF(n-1,A,B,e,f,t)-t**(n-1)*e)/(2*A)
def cG(n: Nat, A: Real, B: Real, C: Real, t: Real) -> Real:
    return cF(n,A,B,exp(-A*t**2+2*B*t-C),exp(B*B/A-C)*cPhi(A,t-B/A),t)
def cV(n: Nat, A: Real, B: Real, C: Real, g: Real, t: Real) -> Real:
    return sum(choose(n,k)*(g*(1/(A+g)))**k*int1(n-k,A+g,B,C)*cG(k,g*(1/(A+g))*A,g*(1/(A+g))*B,0,t) for k in range(n+1))
@table(f_n1(0,0),c_n(2+0),k_n(1))
def cT0(e: Nat, p: Nat, t: Nat) -> Real:
    return cV(f_en(0,0,e),eA(0,0,e),eB(0,0,e),eC(0,0,e),kA(1,t),c_e(0,p))
@table(f_n1(0,0),c_n(2+0))
def cU0(e: Nat, p: Nat) -> Real:
    return cG(f_en(0,0,e),eA(0,0,e),eB(0,0,e),eC(0,0,e),c_e(0,p))
@table(c_n(2+0),c_n(2+0),k_n(1))
def cS0(p: Nat, q: Nat, t: Nat) -> Real:
    return cPsi(kA(1,t),c_e(0,p)-c_e(0,q))
def cTd0(b: Nat, i: Nat, t: Nat) -> Real:
    return cT0(f_pe(0,0,i),c_i(b,0,1),t)-cT0(f_pe(0,0,i),c_i(b,0,0),t)
def cUd0(b: Nat, i: Nat) -> Real:
    return cU0(f_pe(0,0,i),c_i(b,0,1))-cU0(f_pe(0,0,i),c_i(b,0,0))
def cSd0(a: Nat, b: Nat, t: Nat) -> Real:
    return cS0(c_i(a,0,1),c_i(b,0,0),t)-cS0(c_i(a,0,1),c_i(b,0,1),t)-(cS0(c_i(a,0,0),c_i(b,0,0),t)-cS0(c_i(a,0,0),c_i(b,0,1),t))
# Left out here: 30 repetitive lines, which define cT1, cU1, cS1, cTd1, cUd1, cSd1, cT2, cU2, cS2, cTd2, cUd2, cSd2.

@table(c_n(0),f_np(0))
def cBP(b: Nat, i: Nat) -> Real:
    return sum(kC(1,t)*(cTd0(b,i,t)*cTd1(b,i,t)*cTd2(b,i,t)) for t in range(k_n(1)))+pp(1)*(cUd0(b,i)*cUd1(b,i)*cUd2(b,i))
@table(c_n(0),190)
def cBF(b: Nat, a: Nat) -> Real:
    return sum(f_c(0,a,t)*(cBP(b,fi(0,a,t))) for t in range(f_n(0,a)))
def cBB(a: Nat, b: Nat) -> Real:
    return sum(kC(1,t)*(cSd0(a,b,t)*cSd1(a,b,t)*cSd2(a,b,t)) for t in range(k_n(1)))+pp(1)*(cW(a) if a==b else 0)
@table(f_n1(0,0),f_n1(0,0),2,max(k_n(0),k_n(1)))
def gJ0(e: Nat, f: Nat, j: Nat, t: Nat) -> Real:
    return int2(f_en(0,0,e),eA(0,0,e),eB(0,0,e),eC(0,0,e),f_en(0,0,f),eA(0,0,f),eB(0,0,f),eC(0,0,f),kA(j,t))
@table(f_n1(0,1),f_n1(0,1),2,max(k_n(0),k_n(1)))
def gJ1(e: Nat, f: Nat, j: Nat, t: Nat) -> Real:
    return int2(f_en(0,1,e),eA(0,1,e),eB(0,1,e),eC(0,1,e),f_en(0,1,f),eA(0,1,f),eB(0,1,f),eC(0,1,f),kA(j,t))
@table(f_n1(0,2),f_n1(0,2),2,max(k_n(0),k_n(1)))
def gJ2(e: Nat, f: Nat, j: Nat, t: Nat) -> Real:
    return int2(f_en(0,2,e),eA(0,2,e),eB(0,2,e),eC(0,2,e),f_en(0,2,f),eA(0,2,f),eB(0,2,f),eC(0,2,f),kA(j,t))
@table(f_np(0),f_np(0),2)
def gGp(i: Nat, l: Nat, j: Nat) -> Real:
    return sum(kC(j,t)*(gJ0(f_pe(0,0,i),f_pe(0,0,l),j,t)*gJ1(f_pe(0,1,i),f_pe(0,1,l),j,t)*gJ2(f_pe(0,2,i),f_pe(0,2,l),j,t)) for t in range(k_n(j)))+pp(j)*gSp(i,l)
@table(f_np(0),190,2)
def gGh(i: Nat, b: Nat, j: Nat) -> Real:
    return sum(f_c(0,b,t)*(gGp(i,fi(0,b,t),j)) for t in range(f_n(0,b)))
@table(190,190,2)
def gG(a: Nat, b: Nat, j: Nat) -> Real:
    return sum(f_c(0,a,t)*(gGh(fi(0,a,t),b,j)) for t in range(f_n(0,a)))
@table(c_n(0),190)
def cd0(a: Nat, k: Nat) -> Real:
    return sum(cBF(a,l)*c_R(l,k) for l in range(190))
@table(c_n(0),190)
def cd1(a: Nat, k: Nat) -> Real:
    return -sum(cd0(a,l)*c_R(k,l) for l in range(190))
@table(c_n(0),190)
def cd2(b: Nat, k: Nat) -> Real:
    return 2*cBF(b,k)+sum(cd1(b,l)*gG(k,l,1) for l in range(190))
assert psd(c_n(0),lambda a,b: (cW(a)/cL(a) if a==b else 0)-(cBB(a,b)+sum(cd1(a,k)*cd2(b,k) for k in range(190))))

def b_n(j: Nat) -> Nat: ...
def b_c(t: Nat) -> Real: ...
def b_s(t: Nat) -> Real: ...
def b_l(A: Nat) -> Real: ...
def b_o(A: Nat) -> Real: ...
def b_X(A: Nat, P: Nat, Q: Nat) -> Real: ...
@table(18)
def bS(t: Nat) -> Real:
    return max(b_s(t),-1.21)
def bZ(A: Nat, k: Nat, n: Nat, a: Real, b: Real, c: Real, m: Nat, d: Real, e: Real, f: Real, g: Real) -> Real:
    return int2(n,a,b,c,m,d,e,f,g) if k<2 else sum(int2(n,a,b+(b_l(B)-b_l(A)),c+(b_o(B)-b_o(A)),m,d,e+(b_l(B)-b_l(A)),f+(b_o(B)-b_o(A)),g) for B in range(3))
@table(b_n(3),b_n(3),3,3,18)
def bJ1(e: Nat, f: Nat, A: Nat, k: Nat, t: Nat) -> Real:
    return bZ(A,k,f_qn(A+1,k,e),qA(A+1,k,e),qB(A+1,k,e),qC(A+1,k,e),f_qn(A+1,k,f),qA(A+1,k,f),qB(A+1,k,f),qC(A+1,k,f),0+bS(t))
def bJs(A: Nat, a: Nat, b: Nat, c: Nat, d: Nat, e: Nat, f: Nat) -> Real:
    return sum(b_c(t)*(bJ1(a,b,A,0,t)*bJ1(c,d,A,1,t)*bJ1(e,f,A,2,t)) for t in range(18))
@table(b_n(1),3,b_n(1))
def bJ(Q: Nat, A: Nat, R: Nat) -> Real:
    return bJs(A,f_qe(A+1,0,Q),f_qe(A+1,0,R),f_qe(A+1,1,Q),f_qe(A+1,1,R),f_qe(A+1,2,Q),f_qe(A+1,2,R))
@table(b_n(1),3,30,30)
def bH(Q: Nat, A: Nat, c: Nat, d: Nat) -> Real:
    return sum(f_c(A+1,c,s)*(sum(f_c(A+1,d,t)*(bJ(Q,A,f_qi(A+1,fi(A+1,c,s),fi(A+1,d,t)))) for t in range(f_n(A+1,d)))) for s in range(f_n(A+1,c)))
@table(30,30,3,30,30)
def bE(c: Nat, d: Nat, A: Nat, a: Nat, b: Nat) -> Real:
    return sum(f_c(A+1,a,s)*(sum(f_c(A+1,b,t)*(bH(f_qi(A+1,fi(A+1,a,s),fi(A+1,b,t)),A,c,d)) for t in range(f_n(A+1,b)))) for s in range(f_n(A+1,a)))
def bF(A: Nat, a: Nat, b: Nat, c: Nat, d: Nat) -> Real:
    return bE(c%30,d%30,A,a%30,b%30)
def bK0(A: Nat, k: Nat, e: Nat, f: Nat, a: Real, x: Real, g: Real) -> Real:
    return bZ(A,k,f_en(A+1,k,e),eA(A+1,k,e)+a,eB(A+1,k,e)+a*x,eC(A+1,k,e)+a*x*x,f_en(A+1,k,f),eA(A+1,k,f)+a,eB(A+1,k,f)+a*x,eC(A+1,k,f)+a*x*x,g)
@table(b_n(2),b_n(2),3,3,24,18)
def bK1(e: Nat, f: Nat, A: Nat, k: Nat, u: Nat, t: Nat) -> Real:
    return bK0(A,k,e,f,xA(A,u),nX(A,k),xG(A,u)+bS(t))
def bKs(A: Nat, a: Nat, b: Nat, c: Nat, d: Nat, e: Nat, f: Nat) -> Real:
    return sum(e_c(A,u)*sum(b_c(t)*(bK1(a,b,A,0,u,t)*bK1(c,d,A,1,u,t)*bK1(e,f,A,2,u,t)) for t in range(18)) for u in range(24))
@table(b_n(0),b_n(0),3)
def bKp(i: Nat, j: Nat, A: Nat) -> Real:
    return bKs(A,f_pe(A+1,0,i),f_pe(A+1,0,j),f_pe(A+1,1,i),f_pe(A+1,1,j),f_pe(A+1,2,i),f_pe(A+1,2,j))
@table(30,30,3)
def bK(a: Nat, b: Nat, A: Nat) -> Real:
    return sum(f_c(A+1,a,s)*(sum(f_c(A+1,b,t)*(bKp(fi(A+1,a,s),fi(A+1,b,t),A)) for t in range(f_n(A+1,b)))) for s in range(f_n(A+1,a)))
def bL0(A: Nat, k: Nat, a: Real, b: Real, x: Real, g: Real) -> Real:
    return bZ(A,k,0,a+b,a*x+b*x,a*x*x+b*x*x,0,a+b,a*x+b*x,a*x*x+b*x*x,g)
def bL1(A: Nat, a: Real, b: Real, g: Real) -> Real:
    return sum(b_c(t)*(bL0(A,0,a,b,nX(A,0),g+bS(t))*bL0(A,1,a,b,nX(A,1),g+bS(t))*bL0(A,2,a,b,nX(A,2),g+bS(t))) for t in range(18))
@table(3)
def bL(A: Nat) -> Real:
    return sum(e_c(A,e)*sum(e_c(A,f)*bL1(A,xA(A,e),xA(A,f),xG(A,e)+xG(A,f)) for f in range(24)) for e in range(24))
def bM(A: Nat, P: Nat) -> Real:
    return bK(pU(P)%30,pV(P)%30,A)+bK(pV(P)%30,pU(P)%30,A)
def bN(A: Nat, a: Nat, b: Nat, c: Nat, d: Nat) -> Real:
    return bF(A,a,c,b,d)+bF(A,a,d,b,c)+bF(A,b,c,a,d)+bF(A,b,d,a,c)
@table(466,466,3)
def bG(P: Nat, Q: Nat, A: Nat) -> Real:
    return (bN(A,pU(P),pV(P),pU(Q),pV(Q)) if Q<465 else bM(A,P)) if P<465 else bM(A,Q) if Q<465 else bL(A)
def bX(A: Nat, P: Nat, Q: Nat) -> Real:
    return b_X(A,P,Q) if P<465 else 1 if Q==465 else 0
@table(466,466,3)
def bY(P: Nat, Q: Nat, A: Nat) -> Real:
    return sum(bG(P,R,A)*bX(A,R,Q) for R in range(466))
@table(466,466,3)
def bW(P: Nat, Q: Nat, A: Nat) -> Real:
    return (4*(bX(A,P,Q)-e_C(A,P)*bX(A,465,Q)) if P<465 else 0)-sum(bX(A,R,P)*bY(R,Q,A) for R in range(466))

def m_T(A: Nat) -> Real: ...
def m_e(A: Nat) -> Real: ...
def m_s(A: Nat) -> Real: ...
def m_g(A: Nat) -> Real: ...
def bet() -> Real:
    return 0.5625
def kE_n(A: Nat) -> Nat:
    return 24
def kE_c(A: Nat, t: Nat) -> Real:
    return e_c(A,t)
def kE_a(A: Nat, t: Nat) -> Real:
    return xA(A,t)
def kE_b(A: Nat, t: Nat) -> Real:
    return xA(A,t)
def kE_g(A: Nat, t: Nat) -> Real:
    return xG(A,t)
def kG_n(A: Nat) -> Nat:
    return k_n(0)
def kG_c(A: Nat, t: Nat) -> Real:
    return kC(0,t)
def kG_a(A: Nat, t: Nat) -> Real:
    return 0
def kG_b(A: Nat, t: Nat) -> Real:
    return 0
def kG_g(A: Nat, t: Nat) -> Real:
    return kA(0,t)
def kFe(A: Nat, k: Nat, t: Nat) -> Nat:
    return f_pe(0,k,fi(0,42*A+31,t))
def kF_n(A: Nat) -> Nat:
    return 9
def kF_c(A: Nat, t: Nat) -> Real:
    return f_c(0,42*A+31,t)
def kF_a(A: Nat, t: Nat) -> Real:
    return pz(eA(0,2,kFe(A,2,t))-bet())
def kF_b(A: Nat, t: Nat) -> Real:
    return 0
def kF_g(A: Nat, t: Nat) -> Real:
    return 0
assert all(f_n(0,42*A+31)==9 and all(0.6<eA(0,2,kFe(A,2,t)) and all(f_en(0,k,kFe(A,k,t))==0 and f_sa(f_es(0,k,kFe(A,k,t)))==f_sa(f_es(0,2,kFe(A,2,t))) and (f_sc(f_es(0,k,kFe(A,k,t)))==A or nX(f_sc(f_es(0,k,kFe(A,k,t))),k)==nX(A,k)) for k in range(3)) for t in range(9)) for A in range(3))
def kH_n(A: Nat) -> Nat:
    return kG_n(A)*kE_n(A)
def kH_m(A: Nat, t: Nat) -> Real:
    return kG_b(A,t//kE_n(A))+kE_a(A,t%kE_n(A))+0
def kH_s(A: Nat, t: Nat) -> Real:
    return kH_m(A,t)+kG_g(A,t//kE_n(A))+kE_g(A,t%kE_n(A))
@table(3,kH_n(0))
def kH_c(A: Nat, t: Nat) -> Real:
    return kG_c(A,t//kE_n(A))*kE_c(A,t%kE_n(A))*sqrt(pi/kH_s(A,t))**3
@table(3,kH_n(0))
def kH_a(A: Nat, t: Nat) -> Real:
    return kG_a(A,t//kE_n(A))+kG_g(A,t//kE_n(A))*kH_m(A,t)/kH_s(A,t)
@table(3,kH_n(0))
def kH_b(A: Nat, t: Nat) -> Real:
    return kE_b(A,t%kE_n(A))+kE_g(A,t%kE_n(A))*kH_m(A,t)/kH_s(A,t)
@table(3,kH_n(0))
def kH_g(A: Nat, t: Nat) -> Real:
    return kG_g(A,t//kE_n(A))*kE_g(A,t%kE_n(A))/kH_s(A,t)
def kI_n(A: Nat) -> Nat:
    return kE_n(A)*kH_n(A)
def kI_m(A: Nat, t: Nat) -> Real:
    return kE_b(A,t//kH_n(A))+kH_a(A,t%kH_n(A))+0
def kI_s(A: Nat, t: Nat) -> Real:
    return kI_m(A,t)+kE_g(A,t//kH_n(A))+kH_g(A,t%kH_n(A))
@table(3,kI_n(0))
def kI_c(A: Nat, t: Nat) -> Real:
    return kE_c(A,t//kH_n(A))*kH_c(A,t%kH_n(A))*sqrt(pi/kI_s(A,t))**3
@table(3,kI_n(0))
def kI_a(A: Nat, t: Nat) -> Real:
    return kE_a(A,t//kH_n(A))+kE_g(A,t//kH_n(A))*kI_m(A,t)/kI_s(A,t)
@table(3,kI_n(0))
def kI_b(A: Nat, t: Nat) -> Real:
    return kH_b(A,t%kH_n(A))+kH_g(A,t%kH_n(A))*kI_m(A,t)/kI_s(A,t)
@table(3,kI_n(0))
def kI_g(A: Nat, t: Nat) -> Real:
    return kE_g(A,t//kH_n(A))*kH_g(A,t%kH_n(A))/kI_s(A,t)
def kJ_n(A: Nat) -> Nat:
    return kE_n(A)*kE_n(A)
def kJ_m(A: Nat, t: Nat) -> Real:
    return kE_b(A,t//kE_n(A))+kE_a(A,t%kE_n(A))+0
def kJ_s(A: Nat, t: Nat) -> Real:
    return kJ_m(A,t)+kE_g(A,t//kE_n(A))+kE_g(A,t%kE_n(A))
@table(3,kJ_n(0))
def kJ_c(A: Nat, t: Nat) -> Real:
    return kE_c(A,t//kE_n(A))*kE_c(A,t%kE_n(A))*sqrt(pi/kJ_s(A,t))**3
@table(3,kJ_n(0))
def kJ_a(A: Nat, t: Nat) -> Real:
    return kE_a(A,t//kE_n(A))+kE_g(A,t//kE_n(A))*kJ_m(A,t)/kJ_s(A,t)
@table(3,kJ_n(0))
def kJ_b(A: Nat, t: Nat) -> Real:
    return kE_b(A,t%kE_n(A))+kE_g(A,t%kE_n(A))*kJ_m(A,t)/kJ_s(A,t)
@table(3,kJ_n(0))
def kJ_g(A: Nat, t: Nat) -> Real:
    return kE_g(A,t//kE_n(A))*kE_g(A,t%kE_n(A))/kJ_s(A,t)
def kS_n(A: Nat) -> Nat:
    return kE_n(A)*kE_n(A)
def kS_m(A: Nat, t: Nat) -> Real:
    return kE_b(A,t//kE_n(A))+kE_a(A,t%kE_n(A))+(-bet())
def kS_s(A: Nat, t: Nat) -> Real:
    return kS_m(A,t)+kE_g(A,t//kE_n(A))+kE_g(A,t%kE_n(A))
@table(3,kS_n(0))
def kS_c(A: Nat, t: Nat) -> Real:
    return kE_c(A,t//kE_n(A))*kE_c(A,t%kE_n(A))*sqrt(pi/kS_s(A,t))**3
@table(3,kS_n(0))
def kS_a(A: Nat, t: Nat) -> Real:
    return kE_a(A,t//kE_n(A))+kE_g(A,t//kE_n(A))*kS_m(A,t)/kS_s(A,t)
@table(3,kS_n(0))
def kS_b(A: Nat, t: Nat) -> Real:
    return kE_b(A,t%kE_n(A))+kE_g(A,t%kE_n(A))*kS_m(A,t)/kS_s(A,t)
@table(3,kS_n(0))
def kS_g(A: Nat, t: Nat) -> Real:
    return kE_g(A,t//kE_n(A))*kE_g(A,t%kE_n(A))/kS_s(A,t)
def kP_n(A: Nat) -> Nat:
    return kE_n(A)*kF_n(A)
def kP_m(A: Nat, t: Nat) -> Real:
    return kE_b(A,t//kF_n(A))+kF_a(A,t%kF_n(A))+0
def kP_s(A: Nat, t: Nat) -> Real:
    return kP_m(A,t)+kE_g(A,t//kF_n(A))+kF_g(A,t%kF_n(A))
@table(3,kP_n(0))
def kP_c(A: Nat, t: Nat) -> Real:
    return kE_c(A,t//kF_n(A))*kF_c(A,t%kF_n(A))*sqrt(pi/kP_s(A,t))**3
@table(3,kP_n(0))
def kP_a(A: Nat, t: Nat) -> Real:
    return kE_a(A,t//kF_n(A))+kE_g(A,t//kF_n(A))*kP_m(A,t)/kP_s(A,t)
@table(3,kP_n(0))
def kP_b(A: Nat, t: Nat) -> Real:
    return kF_b(A,t%kF_n(A))+kF_g(A,t%kF_n(A))*kP_m(A,t)/kP_s(A,t)
@table(3,kP_n(0))
def kP_g(A: Nat, t: Nat) -> Real:
    return kE_g(A,t//kF_n(A))*kF_g(A,t%kF_n(A))/kP_s(A,t)
def mJ(F: Nat, G: Nat, k: Nat, e: Nat, f: Nat, a: Real, b: Real, x: Real, g: Real) -> Real:
    return int2(f_en(F,k,e),eA(F,k,e)+a,eB(F,k,e)+a*x,eC(F,k,e)+a*x*x,f_en(G,k,f),eA(G,k,f)+b,eB(G,k,f)+b*x,eC(G,k,f)+b*x*x,g)
@table(f_n1(0,0),b_n(2),3,kE_n(0))
def mE0(e: Nat, f: Nat, A: Nat, t: Nat) -> Real:
    return mJ(0,A+1,0,e,f,kE_a(A,t),kE_b(A,t)+(-bet()),nX(A,0),kE_g(A,t))
@table(f_n1(0,1),b_n(2),3,kE_n(0))
def mE1(e: Nat, f: Nat, A: Nat, t: Nat) -> Real:
    return mJ(0,A+1,1,e,f,kE_a(A,t),kE_b(A,t)+(-bet()),nX(A,1),kE_g(A,t))
@table(f_n1(0,2),b_n(2),3,kE_n(0))
def mE2(e: Nat, f: Nat, A: Nat, t: Nat) -> Real:
    return mJ(0,A+1,2,e,f,kE_a(A,t),kE_b(A,t)+(-bet()),nX(A,2),kE_g(A,t))
def mEs(A: Nat, a: Nat, b: Nat, c: Nat, d: Nat, e: Nat, f: Nat) -> Real:
    return sum(kE_c(A,t)*(mE0(a,b,A,t)*mE1(c,d,A,t)*mE2(e,f,A,t)) for t in range(kE_n(A)))
@table(f_np(0),b_n(0),3)
def mEq(i: Nat, j: Nat, A: Nat) -> Real:
    return mEs(A,f_pe(0,0,i),f_pe(A+1,0,j),f_pe(0,1,i),f_pe(A+1,1,j),f_pe(0,2,i),f_pe(A+1,2,j))
@table(380,30,3)
def mE(a: Nat, b: Nat, A: Nat) -> Real:
    return sum(f_c(0,a,s)*(sum(f_c(A+1,b,t)*(mEq(fi(0,a,s),fi(A+1,b,t),A)) for t in range(f_n(A+1,b)))) for s in range(f_n(0,a)))
@table(b_n(2),b_n(2),3,kH_n(0))
def mH0(e: Nat, f: Nat, A: Nat, t: Nat) -> Real:
    return mJ(A+1,A+1,0,e,f,kH_a(A,t),kH_b(A,t)+(-bet()),nX(A,0),kH_g(A,t))
@table(b_n(2),b_n(2),3,kH_n(0))
def mH1(e: Nat, f: Nat, A: Nat, t: Nat) -> Real:
    return mJ(A+1,A+1,1,e,f,kH_a(A,t),kH_b(A,t)+(-bet()),nX(A,1),kH_g(A,t))
@table(b_n(2),b_n(2),3,kH_n(0))
def mH2(e: Nat, f: Nat, A: Nat, t: Nat) -> Real:
    return mJ(A+1,A+1,2,e,f,kH_a(A,t),kH_b(A,t)+(-bet()),nX(A,2),kH_g(A,t))
def mHs(A: Nat, a: Nat, b: Nat, c: Nat, d: Nat, e: Nat, f: Nat) -> Real:
    return sum(kH_c(A,t)*(mH0(a,b,A,t)*mH1(c,d,A,t)*mH2(e,f,A,t)) for t in range(kH_n(A)))
@table(b_n(0),b_n(0),3)
def mHq(i: Nat, j: Nat, A: Nat) -> Real:
    return mHs(A,f_pe(A+1,0,i),f_pe(A+1,0,j),f_pe(A+1,1,i),f_pe(A+1,1,j),f_pe(A+1,2,i),f_pe(A+1,2,j))
@table(30,30,3)
def mH(a: Nat, b: Nat, A: Nat) -> Real:
    return sum(f_c(A+1,a,s)*(sum(f_c(A+1,b,t)*(mHq(fi(A+1,a,s),fi(A+1,b,t),A)) for t in range(f_n(A+1,b)))) for s in range(f_n(A+1,a)))
def mSq(A: Nat) -> Real:
    @table(f_n1(0,0),f_n1(0,0),576)
    def mq0(e: Nat, f: Nat, t: Nat) -> Real:
        return mJ(0,0,0,e,f,kS_a(A,t),kS_b(A,t)+0,nX(A,0),kS_g(A,t))
    @table(f_n1(0,1),f_n1(0,1),576)
    def mq1(e: Nat, f: Nat, t: Nat) -> Real:
        return mJ(0,0,1,e,f,kS_a(A,t),kS_b(A,t)+0,nX(A,1),kS_g(A,t))
    @table(f_n1(0,2),f_n1(0,2),576)
    def mq2(e: Nat, f: Nat, t: Nat) -> Real:
        return mJ(0,0,2,e,f,kS_a(A,t),kS_b(A,t)+0,nX(A,2),kS_g(A,t))
    def mqs(a: Nat, b: Nat, c: Nat, d: Nat, e: Nat, f: Nat) -> Real:
        return sum(kS_c(A,t)*(mq0(a,b,t)*mq1(c,d,t)*mq2(e,f,t)) for t in range(kS_n(A)))
    @table(f_np(0),f_np(0))
    def mqp(i: Nat, j: Nat) -> Real:
        return mqs(f_pe(0,0,i),f_pe(0,0,j),f_pe(0,1,i),f_pe(0,1,j),f_pe(0,2,i),f_pe(0,2,j))
    return sum(1/pz(z_z(k))*sum(f_c(0,190+k,s)*(sum(f_c(0,190+k,t)*(mqp(fi(0,190+k,s),fi(0,190+k,t))) for t in range(f_n(0,190+k)))) for s in range(f_n(0,190+k))) for k in range(190))
def mI1(F: Nat, k: Nat, e: Nat, a: Real, x: Real) -> Real:
    return int1(f_en(F,k,e),eA(F,k,e)+a,eB(F,k,e)+a*x,eC(F,k,e)+a*x*x)
def mI(F: Nat, i: Nat, a: Real, A: Nat) -> Real:
    return mI1(F,0,f_pe(F,0,i),a,nX(A,0))*mI1(F,1,f_pe(F,1,i),a,nX(A,1))*mI1(F,2,f_pe(F,2,i),a,nX(A,2))
def mQ1(F: Nat, k: Nat, e: Nat, a: Real, x: Real) -> Real:
    return int1(f_qn(F,k,e),qA(F,k,e)+a,qB(F,k,e)+a*x,qC(F,k,e)+a*x*x)
@table(b_n(1),3)
def mQ(Q: Nat, A: Nat) -> Real:
    return mQ1(A+1,0,f_qe(A+1,0,Q),-bet(),nX(A,0))*mQ1(A+1,1,f_qe(A+1,1,Q),-bet(),nX(A,1))*mQ1(A+1,2,f_qe(A+1,2,Q),-bet(),nX(A,2))
@table(30,30,3)
def mSh(a: Nat, b: Nat, A: Nat) -> Real:
    return sum(f_c(A+1,a,s)*(sum(f_c(A+1,b,t)*(mQ(f_qi(A+1,fi(A+1,a,s),fi(A+1,b,t)),A)) for t in range(f_n(A+1,b)))) for s in range(f_n(A+1,a)))
@table(30,30,3)
def mK(a: Nat, b: Nat, A: Nat) -> Real:
    return gG(42*A+a,42*A+b,0)+sum(1/pz(z_z(k))*(gS(190+k,42*A+a)*gS(190+k,42*A+b)) for k in range(190))
@table(30,30,3)
def mX(a: Nat, b: Nat, A: Nat) -> Real:
    return mH(a,b,A)+pp(0)*mE(42*A+a,b,A)+sum(1/pz(z_z(k))*(gS(190+k,42*A+a)*mE(190+k,b,A)) for k in range(190))
def mU(k: Nat) -> Nat:
    return pU(k//2) if k%2==0 else pV(k//2)
def mV(k: Nat) -> Nat:
    return pV(k//2) if k%2==0 else pU(k//2)
def kI_t(A: Nat) -> Real:
    return sum(kI_c(A,t)*sqrt(pi/(kI_a(A,t)+kI_b(A,t)+(-bet())))**3 for t in range(kI_n(A)))
def kJ_t(A: Nat) -> Real:
    return sum(kJ_c(A,t)*sqrt(pi/(kJ_a(A,t)+kJ_b(A,t)+(-bet())))**3 for t in range(kJ_n(A)))
def mT0(A: Nat) -> Real:
    return kI_t(A)+pp(0)*kJ_t(A)+mSq(A)
def mT(A: Nat) -> Real:
    return mT0(A)+sum(e_C(A,k//2)*(2*mX(mU(k)%30,mV(k)%30,A)+sum(e_C(A,l//2)*(mK(mU(k)%30,mU(l)%30,A)*mSh(mV(k)%30,mV(l)%30,A)) for l in range(930))) for k in range(930))
@table(3)
def mS(A: Nat) -> Real:
    return sum(f_c(0,42*A+31,s)*(sum(kF_c(A,t)*mI(0,fi(0,42*A+31,s),kF_a(A,t),A) for t in range(9))) for s in range(f_n(0,42*A+31)))
@table(30,3)
def mF(a: Nat, A: Nat) -> Real:
    return sum(f_c(A+1,a,s)*(sum(kF_c(A,t)*mI(A+1,fi(A+1,a,s),kF_a(A,t),A) for t in range(9))) for s in range(f_n(A+1,a)))
@table(f_np(0),3)
def mPp(i: Nat, A: Nat) -> Real:
    return sum(kP_c(A,t)*mI(0,i,kP_a(A,t),A) for t in range(kP_n(A)))
@table(190,3)
def mP(k: Nat, A: Nat) -> Real:
    return sum(f_c(0,190+k,s)*(mPp(fi(0,190+k,s),A)) for s in range(f_n(0,190+k)))
def mG1(F: Nat, k: Nat, e: Nat, a: Real, x: Real, g: Real) -> Real:
    return int2(f_en(F,k,e),eA(F,k,e),eB(F,k,e),eC(F,k,e),0,a,a*x,a*x*x,g)
def mG3(F: Nat, i: Nat, a: Real, A: Nat, g: Real) -> Real:
    return mG1(F,0,f_pe(F,0,i),a,nX(A,0),g)*mG1(F,1,f_pe(F,1,i),a,nX(A,1),g)*mG1(F,2,f_pe(F,2,i),a,nX(A,2),g)
@table(b_n(0),3)
def mGp(i: Nat, A: Nat) -> Real:
    return sum(kP_c(A,t)*(sum(kC(0,u)*mG3(A+1,i,kP_a(A,t),A,kA(0,u)) for u in range(k_n(0)))+pp(0)*mI(A+1,i,kP_a(A,t),A)) for t in range(kP_n(A)))
@table(30,3)
def mG(a: Nat, A: Nat) -> Real:
    return sum(f_c(A+1,a,s)*(mGp(fi(A+1,a,s),A)) for s in range(f_n(A+1,a)))+sum(1/pz(z_z(k))*(gS(190+k,42*A+a)*mP(k,A)) for k in range(190))
def mD1(a: Real, b: Real, x: Real, g: Real) -> Real:
    return int2(0,a,a*x,a*x*x,0,b,b*x,b*x*x,g)
def mD0(a: Real, b: Real, x: Real) -> Real:
    return int1(0,a+b,a*x+b*x,a*x*x+b*x*x)
def mD3(A: Nat, a: Real, b: Real) -> Real:
    return sum(kC(0,u)*(mD1(a,b,nX(A,0),kA(0,u))*mD1(a,b,nX(A,1),kA(0,u))*mD1(a,b,nX(A,2),kA(0,u))) for u in range(k_n(0)))+pp(0)*(mD0(a,b,nX(A,0))*mD0(a,b,nX(A,1))*mD0(a,b,nX(A,2)))
def mD(A: Nat) -> Real:
    return sum(kP_c(A,s)*sum(kP_c(A,t)*mD3(A,kP_a(A,s),kP_a(A,t)) for t in range(kP_n(A))) for s in range(kP_n(A)))+sum(1/pz(z_z(k))*(mP(k,A)*mP(k,A)) for k in range(190))
def mC(A: Nat, k: Nat) -> Real:
    return e_C(A,k//2)*mF(mV(k)%30,A)
def mSg(A: Nat) -> Real:
    return mD(A)+sum(mC(A,k)*(2*mG(mU(k)%30,A)+sum(mC(A,l)*mK(mU(k)%30,mU(l)%30,A) for l in range(930))) for k in range(930))
assert all(0<m_g(A) and 0<m_T(A) and 0<m_e(A) and 0<mS(A) for A in range(3))
assert all(mSg(A)<=m_s(A) and mT(A)<=m_T(A) for A in range(3))
def mZ(i: Nat) -> Real:
    return real(i)/100-10
assert all(-10<=nX(A,2) and nX(A,2)<=10 for A in range(3)) and all(sum(m_g(A)*exp(-bet()*max(0,max(mZ(i)-nX(A,2),nX(A,2)-mZ(i+1)))**2) for A in range(3))<=1 for i in range(2001))
assert psd(3, lambda A, B: (1 if A==B else 0)-gS(42*A+41,42*B+41)**2)

def dlt() -> Real:
    return (1/2-par(2))/24
def kap(A: Nat) -> Real:
    return 76.5*((1+m_e(A))*m_T(A))
def kaq(c: Nat) -> Real:
    return kap(c) if c<3 else 0
def dZ() -> Real:
    return sum(par(10+c) for c in range(6))
def bDf(t: Nat) -> Real:
    return 0 if t==0 else bS(t)-bS(0)
assert 0<=dlt() and 0<sum(b_c(t) for t in range(18))
assert (sum(tmb(0,b_c(t),bDf(t),0) for t in range(18))+tmb(0,-pp(16),-bS(0),0)<1 and 0<=sum(tm0(0,gg(2,0),b_c(t),bDf(t),0) for t in range(18))+tm0(0,gg(2,0),-pp(16),-bS(0),0) and 0<gg(2,gN(2)) and 0<=sum(tm1(gg(2,gN(2)),b_c(t),bDf(t),0) for t in range(18))+tm1(gg(2,gN(2)),-pp(16),-bS(0),0)) and all(0<gg(2,i) and 0<=sum(tml((gg(2,i)+gg(2,i+1))/2,gg(2,i),b_c(t),bDf(t),0) for t in range(18))+tml((gg(2,i)+gg(2,i+1))/2,gg(2,i),-pp(16),-bS(0),0) and 0<=sum(tml((gg(2,i)+gg(2,i+1))/2,gg(2,i+1),b_c(t),bDf(t),0) for t in range(18))+tml((gg(2,i)+gg(2,i+1))/2,gg(2,i+1),-pp(16),-bS(0),0) for i in range(gN(2)))
assert (sum(tmb(1,b_c(t),bDf(t),1)+tmb(1,b_c(t)*par(9),bDf(t),0)+sum(tmb(1,-(b_c(t)*wC(u)),bDf(t)+wA(u),0) for u in range(9)) for t in range(18))+tmb(1,-1,-bS(0),0)<1 and 0<=sum(tm0(1,gg(3,0),b_c(t),bDf(t),1)+tm0(1,gg(3,0),b_c(t)*par(9),bDf(t),0)+sum(tm0(1,gg(3,0),-(b_c(t)*wC(u)),bDf(t)+wA(u),0) for u in range(9)) for t in range(18))+tm0(1,gg(3,0),-1,-bS(0),0) and 0<gg(3,gN(3)) and 0<=sum(tm1(gg(3,gN(3)),b_c(t),bDf(t),1)+tm1(gg(3,gN(3)),b_c(t)*par(9),bDf(t),0)+sum(tm1(gg(3,gN(3)),-(b_c(t)*wC(u)),bDf(t)+wA(u),0) for u in range(9)) for t in range(18))+tm1(gg(3,gN(3)),-1,-bS(0),0)) and all(0<gg(3,i) and 0<=sum(tml((gg(3,i)+gg(3,i+1))/2,gg(3,i),b_c(t),bDf(t),1)+tml((gg(3,i)+gg(3,i+1))/2,gg(3,i),b_c(t)*par(9),bDf(t),0)+sum(tml((gg(3,i)+gg(3,i+1))/2,gg(3,i),-(b_c(t)*wC(u)),bDf(t)+wA(u),0) for u in range(9)) for t in range(18))+tml((gg(3,i)+gg(3,i+1))/2,gg(3,i),-1,-bS(0),0) and 0<=sum(tml((gg(3,i)+gg(3,i+1))/2,gg(3,i+1),b_c(t),bDf(t),1)+tml((gg(3,i)+gg(3,i+1))/2,gg(3,i+1),b_c(t)*par(9),bDf(t),0)+sum(tml((gg(3,i)+gg(3,i+1))/2,gg(3,i+1),-(b_c(t)*wC(u)),bDf(t)+wA(u),0) for u in range(9)) for t in range(18))+tml((gg(3,i)+gg(3,i+1))/2,gg(3,i+1),-1,-bS(0),0) for i in range(gN(3)))
assert all((sum((tmb(2,-vC(0,t),vA(0,t),0) if v_r(0,t)%6==c else 0) for t in range(v_n(0)))+sum((tmb(2,vC(1,t),vA(1,t),0) if v_r(1,t)%6==c else 0) for t in range(v_n(1)))+sum((tmb(2,sUc(27,t),sUa(27,t),0) if s_r(t)%6==c else 0) for t in range(s_n(27)))+tmb(2,-kaq(c),bet(),0)+tmb(2,par(10+c),0,0)+tmb(2,-nZ(c),0,1)+tmb(2,dlt(),0,2)<1 and 0<=sum((tm0(2,gg(4+c,0),-vC(0,t),vA(0,t),0) if v_r(0,t)%6==c else 0) for t in range(v_n(0)))+sum((tm0(2,gg(4+c,0),vC(1,t),vA(1,t),0) if v_r(1,t)%6==c else 0) for t in range(v_n(1)))+sum((tm0(2,gg(4+c,0),sUc(27,t),sUa(27,t),0) if s_r(t)%6==c else 0) for t in range(s_n(27)))+tm0(2,gg(4+c,0),-kaq(c),bet(),0)+tm0(2,gg(4+c,0),par(10+c),0,0)+tm0(2,gg(4+c,0),-nZ(c),0,1)+tm0(2,gg(4+c,0),dlt(),0,2) and 0<gg(4+c,gN(4+c)) and 0<=sum((tm1(gg(4+c,gN(4+c)),-vC(0,t),vA(0,t),0) if v_r(0,t)%6==c else 0) for t in range(v_n(0)))+sum((tm1(gg(4+c,gN(4+c)),vC(1,t),vA(1,t),0) if v_r(1,t)%6==c else 0) for t in range(v_n(1)))+sum((tm1(gg(4+c,gN(4+c)),sUc(27,t),sUa(27,t),0) if s_r(t)%6==c else 0) for t in range(s_n(27)))+tm1(gg(4+c,gN(4+c)),-kaq(c),bet(),0)+tm1(gg(4+c,gN(4+c)),par(10+c),0,0)+tm1(gg(4+c,gN(4+c)),-nZ(c),0,1)+tm1(gg(4+c,gN(4+c)),dlt(),0,2)) and all(0<gg(4+c,i) and 0<=sum((tml((gg(4+c,i)+gg(4+c,i+1))/2,gg(4+c,i),-vC(0,t),vA(0,t),0) if v_r(0,t)%6==c else 0) for t in range(v_n(0)))+sum((tml((gg(4+c,i)+gg(4+c,i+1))/2,gg(4+c,i),vC(1,t),vA(1,t),0) if v_r(1,t)%6==c else 0) for t in range(v_n(1)))+sum((tml((gg(4+c,i)+gg(4+c,i+1))/2,gg(4+c,i),sUc(27,t),sUa(27,t),0) if s_r(t)%6==c else 0) for t in range(s_n(27)))+tml((gg(4+c,i)+gg(4+c,i+1))/2,gg(4+c,i),-kaq(c),bet(),0)+tml((gg(4+c,i)+gg(4+c,i+1))/2,gg(4+c,i),par(10+c),0,0)+tml((gg(4+c,i)+gg(4+c,i+1))/2,gg(4+c,i),-nZ(c),0,1)+tml((gg(4+c,i)+gg(4+c,i+1))/2,gg(4+c,i),dlt(),0,2) and 0<=sum((tml((gg(4+c,i)+gg(4+c,i+1))/2,gg(4+c,i+1),-vC(0,t),vA(0,t),0) if v_r(0,t)%6==c else 0) for t in range(v_n(0)))+sum((tml((gg(4+c,i)+gg(4+c,i+1))/2,gg(4+c,i+1),vC(1,t),vA(1,t),0) if v_r(1,t)%6==c else 0) for t in range(v_n(1)))+sum((tml((gg(4+c,i)+gg(4+c,i+1))/2,gg(4+c,i+1),sUc(27,t),sUa(27,t),0) if s_r(t)%6==c else 0) for t in range(s_n(27)))+tml((gg(4+c,i)+gg(4+c,i+1))/2,gg(4+c,i+1),-kaq(c),bet(),0)+tml((gg(4+c,i)+gg(4+c,i+1))/2,gg(4+c,i+1),par(10+c),0,0)+tml((gg(4+c,i)+gg(4+c,i+1))/2,gg(4+c,i+1),-nZ(c),0,1)+tml((gg(4+c,i)+gg(4+c,i+1))/2,gg(4+c,i+1),dlt(),0,2) for i in range(gN(4+c))) for c in range(6))

def y_y(A: Nat, a: Nat, b: Nat) -> Real: ...
def y_E(A: Nat) -> Real: ...
def y_C(A: Nat, n: Nat, i: Nat, a: Nat, b: Nat) -> Real: ...
def y_L(A: Nat, a: Nat, b: Nat) -> Real: ...
def y_l(p: Nat, q: Nat) -> Nat: ...
def y_r(l: Nat) -> Nat: ...
def yS(A: Nat, p: Nat, q: Nat) -> Real:
    return gS(42*A+p,42*A+q)
@table(43,42,42,3)
def yT(k: Nat, i: Nat, j: Nat, A: Nat) -> Real:
    return yS(A,i,j) if k==0 else qm_eliminate(k-1,i,j,yT(k-1,i,j,A),yT(k-1,i,k-1,A),yT(k-1,k-1,j,A),yT(k-1,k-1,k-1,A))
def yd(p: Nat, q: Nat, a: Nat, b: Nat, x: Real) -> Real:
    return x if p==a and q==b else 0
def yk(j: Nat, x: Real, p: Nat, q: Nat) -> Real:
    return yd(p,q,32+j,30,1)+yd(p,q,30,32+j,x)
def yw(P: Nat) -> Real:
    return 0.5 if pU(P)==pV(P) else 1
def yO(A: Nat, p: Nat, q: Nat, r: Nat, s: Nat) -> Real:
    return sum(s_K(9*A+j)/2*(yk(j,-1,p,q)*yk(j,-1,r,s))+s_S(9*A+j)/2*(yk(j,1,p,q)*yk(j,1,r,s)) for j in range(9)) if (p==30 or q==30) and (r==30 or s==30) else 0
@table(19,3,42,42,y_r(0))
def yH(n: Nat, A: Nat, p: Nat, b: Nat, i: Nat) -> Real:
    return sum(y_L(A,p,a)*y_C(A,n,i,a,b) for a in range(42))
@table(19,3,42,42,y_r(0))
def yC(n: Nat, A: Nat, p: Nat, q: Nat, i: Nat) -> Real:
    return sum(y_L(A,q,b)*yH(n,A,p,b,i) for b in range(42))
def yG(A: Nat, n: Nat, p: Nat, q: Nat, r: Nat, s: Nat) -> Real:
    return yO(A,p,q,r,s)+(sum(yC(n,A,p,q,i)*yC(n,A,r,s,i) for i in range(y_r(y_l(p,q)%4))) if y_l(r,s)%4==y_l(p,q)%4 else 0)
@table(19,3,42,42)
def yY(n: Nat, A: Nat, a: Nat, c: Nat) -> Real:
    return y_y(A,a,c)-sum(sum(yG(A,n,p,a,r,c)*yS(A,p,r) for r in range(42)) for p in range(42))-y_E(A)/(real(n)+1)*yT(42,a,c,A)
def yK(A: Nat, n: Nat, a: Nat, b: Nat, c: Nat, d: Nat) -> Real:
    return yY(n,A,a,c)*yT(42,d,b,A)/real(n)-yG(A,n,c,a,b,d)
def yW(A: Nat, P: Nat, Q: Nat) -> Real:
    return bW(P,Q,A)/2-yd(P,Q,465,465,m_T(A)/m_g(A)/4)
assert all(all(sum(yd(pU(P),pV(P),a,b,yw(P))+yd(pV(P),pU(P),a,b,yw(P)) for P in range(903))==1 for b in range(42)) for a in range(42)) and pU(465)==41 and pV(465)==41
assert all(y_E(A)<=0 and psd(42, lambda i, j: yS(A,i,j)-(1e-16 if i==j else 0)) and psd(42, lambda i, j: yY(0,A,i,j)) for A in range(3))
def yM(A: Nat, n: Nat, P: Nat, Q: Nat) -> Real:
    return yw(P)*yw(Q)*(yK(A,n,pU(P),pV(P),pU(Q),pV(Q))+yK(A,n,pU(P),pV(P),pV(Q),pU(Q))+yK(A,n,pV(P),pU(P),pU(Q),pV(Q))+yK(A,n,pV(P),pU(P),pV(Q),pU(Q)))+(yW(A,P,Q) if P<466 and Q<466 else 0)
assert all(psd(903, lambda P, Q: yM(k%3,k//3+1,P,Q)) for k in range(54))

def lK(A: Nat) -> Real:
    return kap(A)/mS(A)-76.5*((1+1/m_e(A))*m_s(A))/mS(A)**2
def lF(k: Nat, l: Nat) -> Real:
    return sum((sum(r_C(r,b)*gS(b,k) for b in range(190))+rE(r)/(4*pz(r_m(r)))*gS(rK(r),k))*gS(rK(r),l) for r in range(30))+sum(sum(s_X(a,b)*(gS(sK(a),sK(b))*(gS(sO(a),k)*gS(sO(b),l))+gS(sK(a),sO(b))*(gS(sO(a),k)*gS(sK(b),l))-gS(sO(a),sK(b))*(gS(sK(a),k)*gS(sO(b),l))-gS(sO(a),sO(b))*(gS(sK(a),k)*gS(sK(b),l))) for b in range(27)) for a in range(27))+sum(sum(sum(y_y(A,p,q)*(gS(42*A+p,k)*gS(42*A+q,l)) for q in range(42)) for p in range(42)) for A in range(3))-sum(lK(A)*(gS(42*A+31,k)*gS(42*A+31,l)) for A in range(3))
assert psd(190, lambda k, l: oY(k,l)-lF(190+k,190+l))
def lC(j: Nat, t: Nat) -> Real:
    return kC(j,t)*sqrt(pi/kA(j,t))**3 if t<k_n(j) else pp(j)
def lA(j: Nat, t: Nat) -> Real:
    return 1/(4*kA(j,t)) if t<k_n(j) else 0
@table(k_n(0)+1,k_n(1)+1)
def lD(t: Nat, u: Nat) -> Real:
    return lC(0,t)*lC(1,u)
assert (sum(sum(tmb(2,lD(t,u)*(par(2)-pp(5)),lA(0,t)+lA(1,u),0)+tmb(2,lD(t,u)*(par(3)-pp(4)-par(6)),lA(0,t)+lA(1,u),2) for u in range(k_n(1)+1)) for t in range(k_n(0)+1))+sum(tmb(2,-lC(0,t),lA(0,t),2) for t in range(k_n(0)+1))+sum(tmb(2,-lC(1,t),lA(1,t),2) for t in range(k_n(1)+1))<1 and 0<=sum(sum(tm0(2,gg(10,0),lD(t,u)*(par(2)-pp(5)),lA(0,t)+lA(1,u),0)+tm0(2,gg(10,0),lD(t,u)*(par(3)-pp(4)-par(6)),lA(0,t)+lA(1,u),2) for u in range(k_n(1)+1)) for t in range(k_n(0)+1))+sum(tm0(2,gg(10,0),-lC(0,t),lA(0,t),2) for t in range(k_n(0)+1))+sum(tm0(2,gg(10,0),-lC(1,t),lA(1,t),2) for t in range(k_n(1)+1)) and 0<gg(10,gN(10)) and 0<=sum(sum(tm1(gg(10,gN(10)),lD(t,u)*(par(2)-pp(5)),lA(0,t)+lA(1,u),0)+tm1(gg(10,gN(10)),lD(t,u)*(par(3)-pp(4)-par(6)),lA(0,t)+lA(1,u),2) for u in range(k_n(1)+1)) for t in range(k_n(0)+1))+sum(tm1(gg(10,gN(10)),-lC(0,t),lA(0,t),2) for t in range(k_n(0)+1))+sum(tm1(gg(10,gN(10)),-lC(1,t),lA(1,t),2) for t in range(k_n(1)+1))) and all(0<gg(10,i) and 0<=sum(sum(tml((gg(10,i)+gg(10,i+1))/2,gg(10,i),lD(t,u)*(par(2)-pp(5)),lA(0,t)+lA(1,u),0)+tml((gg(10,i)+gg(10,i+1))/2,gg(10,i),lD(t,u)*(par(3)-pp(4)-par(6)),lA(0,t)+lA(1,u),2) for u in range(k_n(1)+1)) for t in range(k_n(0)+1))+sum(tml((gg(10,i)+gg(10,i+1))/2,gg(10,i),-lC(0,t),lA(0,t),2) for t in range(k_n(0)+1))+sum(tml((gg(10,i)+gg(10,i+1))/2,gg(10,i),-lC(1,t),lA(1,t),2) for t in range(k_n(1)+1)) and 0<=sum(sum(tml((gg(10,i)+gg(10,i+1))/2,gg(10,i+1),lD(t,u)*(par(2)-pp(5)),lA(0,t)+lA(1,u),0)+tml((gg(10,i)+gg(10,i+1))/2,gg(10,i+1),lD(t,u)*(par(3)-pp(4)-par(6)),lA(0,t)+lA(1,u),2) for u in range(k_n(1)+1)) for t in range(k_n(0)+1))+sum(tml((gg(10,i)+gg(10,i+1))/2,gg(10,i+1),-lC(0,t),lA(0,t),2) for t in range(k_n(0)+1))+sum(tml((gg(10,i)+gg(10,i+1))/2,gg(10,i+1),-lC(1,t),lA(1,t),2) for t in range(k_n(1)+1)) for i in range(gN(10)))
def lTot() -> Real:
    return enuc()-19*(par(3)+dZ()+rZ())-171*par(9)-(sW(27,27)+19*wO())/2+sum(y_E(A) for A in range(3))

assert -157.1683055545 < lTot() and uTot() < -155.4736217142
```

## Proof

Comments that start with `-->` or `/->` are Lean's own output: what is new in the first goal and its hypotheses before the next tactic, apart from very long entries. In them, … is a subterm that hasn't changed since that goal or hypothesis was last shown.

```lean
-- Left out here: 936 repetitive declarations (Config, unit, unitOf, …, sum).
section
noncomputable section
open QM Numerics Finset
section
variable {α β ι : Type*} [MeasureSpace α] [MeasureSpace β] {f g : α → ℝ} {v w : ℝ}
theorem HI.lin (n : ℕ) (c : ℕ → ℝ) {f : ℕ → α → ℝ} {v : ℕ → ℝ} (h : ∀ i, HI (f i) (v i)) :
    HI (fun x => ∑ i ∈ range n, c i * f i x) (∑ i ∈ range n, c i * v i) := HI.sum fun i _ => (h i).mul _
theorem HI.cg (h : HI f v) (e : ∀ x, g x = f x) (k : w = v := by rfl) : HI g w := by
  rwa [funext e, k]
theorem HI.of (h : Integrable f) : HI f (∫ x, f x) := ⟨h, rfl⟩
theorem HI.le (h : HI f v) (k : HI g w) (e : ∀ x, f x ≤ g x) : v ≤ w :=
  h.2 ▸ k.2 ▸ integral_mono h.1 k.1 e
theorem HI.le_ae (h : HI f v) (k : HI g w) (e : ∀ᵐ x, f x ≤ g x) : v ≤ w :=
  h.2 ▸ k.2 ▸ integral_mono_ae h.1 k.1 e
theorem HI.nonneg (h : HI f v) (e : ∀ x, 0 ≤ f x) : 0 ≤ v := h.2 ▸ integral_nonneg e
theorem HI.eq (h : HI f v) (e : ∀ x, g x = f x) : ∫ x, g x = v := (h.cg e).2
end

def sep (u v w : ℝ → ℝ) (x : Space) : ℝ := u (x 0) * v (x 1) * w (x 2)
theorem HI.sep {u v w : ℝ → ℝ} {a b c : ℝ} (hu : HI u a) (hv : HI v b) (hw : HI w c) :
    HI (sep u v w) (a * b * c) := …  -- left out, as it's proved elsewhere
theorem trial_sep {u v w : ℝ → ℝ} (hu : Trial u) (hv : Trial v) (hw : Trial w) : Trial (sep u v w) := …  -- left out, as it's proved elsewhere

structure P1 where
  (n : ℕ) (A B C : ℝ)
namespace P1
def ev (p : P1) (t : ℝ) : ℝ := t ^ p.n * Real.exp (-p.A * t ^ 2 + 2 * p.B * t - p.C)
def mul (p q : P1) : P1 := ⟨p.n + q.n, p.A + q.A, p.B + q.B, p.C + q.C⟩
def w (p : P1) (n : ℕ) : P1 := ⟨n, p.A, p.B, p.C⟩
def I (p : P1) : ℝ := int1 p.n p.A p.B p.C
def J (p q : P1) (g : ℝ) : ℝ := int2 p.n p.A p.B p.C q.n q.A q.B q.C g
theorem ev_mul (p q : P1) (t) : (p.mul q).ev t = p.ev t * q.ev t := by
  simp only [ev, mul]; rw [mul_mul_mul_comm, ← Real.exp_add, pow_add]; congr 2; /-> ⊢ -(p.A + q.A) * t ^ 2 + 2 * (p.B + q.B) * t - (p.C + q.C) = -p.A * t ^ 2 + 2 * p.B * t - p.C + (-q.A * t ^ 2 + 2 * q.B * t - q.C) -/ ring
theorem trial (p : P1) (h : 0 < p.A) : Trial p.ev := by
  have : Trial fun t : ℝ => Real.exp (-p.A * t ^ 2 + 2 * p.B * t - p.C) := by
    refine .exp_of_sq (by fun_prop) (half_pos h) (2 * p.B ^ 2 / p.A - p.C) fun t => ?_
    --> t : ℝ  ⊢ -p.A * t ^ 2 + 2 * p.B * t - p.C ≤ 2 * p.B ^ 2 / p.A - p.C - p.A / 2 * ‖t‖ ^ 2
    have : 2 * p.B * t - p.A / 2 * t ^ 2 ≤ 2 * p.B ^ 2 / p.A := by
      rw [le_div_iff₀ h]; /-> ⊢ (2 * p.B * t - p.A / 2 * t ^ 2) * p.A ≤ 2 * p.B ^ 2 -/ nlinarith [sq_nonneg (p.A * t - 2 * p.B)]
    simp only [Real.norm_eq_abs, sq_abs]; /-> ⊢ -p.A * t ^ 2 + 2 * p.B * t - p.C ≤ 2 * p.B ^ 2 / p.A - p.C - p.A / 2 * t ^ 2 -/ linarith
  unfold ev; /-> ⊢ Trial fun t => t ^ p.n * Real.exp (-p.A * t ^ 2 + 2 * p.B * t - p.C) -/ fun_prop
def d1 (p : P1) (t : ℝ) : ℝ := p.n * (p.w (p.n - 1)).ev t + 2 * p.B * (p.w p.n).ev t - 2 * p.A * (p.w (p.n + 1)).ev t
def d2 (p : P1) (t : ℝ) : ℝ := ∑ j ∈ range 5, cof2 j p.n p.A p.B * (p.w (p.n + j - 2)).ev t
theorem hd1 (p : P1) (t) : HasDerivAt p.ev (p.d1 t) t := by
  refine ((hasDerivAt_pow p.n t).mul ((((hasDerivAt_pow 2 t).const_mul (-p.A)).add
    ((hasDerivAt_id t).const_mul (2 * p.B))).sub_const p.C).exp).congr_deriv ?_
  --> ⊢ ↑p.n * t ^ (p.n - 1) * Real.exp (((fun y => -p.A * y ^ 2) + fun y => 2 * p.B * id y) t - p.C) + t ^ p.n * (Real.exp (((fun y => -p.A * y ^ 2) + fun y => 2 * p.B * id y) t - p.C) * (-p.A * (↑2 * t ^ (2 - 1)) + 2 * p.B * 1)) = p.d1 t
  simp [d1, ev, w]; /-> ⊢ ↑p.n * t ^ (p.n - 1) * Real.exp (-(p.A * t ^ 2) + 2 * p.B * t - p.C) + t ^ p.n * (Real.exp (-(p.A * t ^ 2) + 2 * p.B * t - p.C) * (-(p.A * (2 * t)) + 2 * p.B)) = ↑p.n * (t ^ (p.n - 1) * Real.exp (-(p.A * t ^ 2) + 2 * p.B * t - p.C)) + 2 * p.B * (t ^ p.n * Real.exp (-(p.A * t ^ 2) + 2 * p.B * t - p.C)) - 2 * p.A * (t ^ (p.n + 1) * Real.exp (-(p.A * t ^ 2) + 2 * p.B * t - p.C)) -/ ring
theorem hd2 (p : P1) (t) : HasDerivAt p.d1 (p.d2 t) t := by
  refine ((((hd1 _ t).const_mul _).add ((hd1 _ t).const_mul _)).sub ((hd1 _ t).const_mul _)).congr_deriv ?_
  --> ⊢ ↑p.n * (p.w (p.n - 1)).d1 t + 2 * p.B * (p.w p.n).d1 t - 2 * p.A * (p.w (p.n + 1)).d1 t = p.d2 t
  obtain ⟨_ | _ | n, A, B, C⟩ := p <;> simp [d1, d2, ev, w, sum_range_succ, cof2] <;> ring
theorem trial1 (p : P1) (h : 0 < p.A) : Trial p.d1 := by
  have := fun n => (p.w n).trial h
  --> this : ∀ (n : ℕ), Trial (p.w n).ev
  unfold d1; /-> ⊢ Trial fun t => ↑p.n * (p.w (p.n - 1)).ev t + 2 * p.B * (p.w p.n).ev t - 2 * p.A * (p.w (p.n + 1)).ev t -/ fun_prop
theorem trial2 (p : P1) (h : 0 < p.A) : Trial p.d2 := by
  have := fun n => (p.w n).trial h
  unfold d2; fun_prop
theorem hi (p : P1) (h : 0 < p.A) : HI p.ev p.I := by
  let f := fun n => ∫ t, (p.w n).ev t
  have H : ∀ n, HI (p.w n).ev (f n) := fun n => .of ((p.w n).trial h).integrable
  have r : ∀ n, f (n + 1) = p.B * (1 / p.A) * f n + n * (0.5 * (1 / p.A)) * f (n - 1) := fun n => by
    --> n : ℕ  ⊢ f (n + 1) = p.B * (1 / p.A) * f n + ↑n * (0.5 * (1 / p.A)) * f (n - 1)
    have k := (((H (n - 1)).mul n).add ((H n).mul (2 * p.B))).sub ((H (n + 1)).mul (2 * p.A))
    --> k : HI (fun x => ↑n * (p.w (n - 1)).ev x + 2 * p.B * (p.w n).ev x - 2 * p.A * (p.w (n + 1)).ev x) (↑n * f (n - 1) + 2 * p.B * f n - 2 * p.A * f (n + 1))
    have := k.2.symm.trans (integral_eq_zero_of_hasDerivAt_of_integrable (p.w n).hd1 k.1 (H n).1)
    --> this : ↑n * f (n - 1) + 2 * p.B * f n - 2 * p.A * f (n + 1) = 0
    field_simp; /-> ⊢ f (n + 1) * p.A = p.B * f n + ↑n * 0.5 * f (n - 1) -/ linarith
  have z : f 0 = √(Real.pi * (1 / p.A)) * Real.exp (p.B * (p.B * (1 / p.A)) - p.C) := by
    rw [mul_one_div, ← integral_gaussian, ← integral_mul_const, ← integral_sub_right_eq_self _ (p.B / p.A)]
    --> ⊢ f 0 = ∫ (x : ℝ), Real.exp (-p.A * (x - p.B / p.A) ^ 2) * Real.exp (p.B * (p.B * (1 / p.A)) - p.C) ∂volume
    simp only [f, ev, w, ← Real.exp_add, pow_zero, one_mul]; congr 1; ext t; congr 1; field_simp; /-> t : ℝ  ⊢ p.A * (t * (-(p.A * t) + 2 * p.B) - p.C) = -(p.A * t - p.B) ^ 2 + (p.B ^ 2 - p.A * p.C) -/ ring
  have m : ∀ k j a b, f j = f 0 * a → f (j + 1) = f 0 * b →
      f (j + 1 + k) = f 0 * momr k (j + 1) a b (p.B * (1 / p.A)) (0.5 * (1 / p.A)) := by
    intro k; induction k with
    --> ⊢ ∀ (j : ℕ) (a b : ℝ), f j = f 0 * a → f (j + 1) = f 0 * b → f (j + 1 + 0) = f 0 * momr 0 (j + 1) a b (p.B * (1 / p.A)) (0.5 * (1 / p.A))
    | zero => intro j a b _ e; rw [momr]; /-> j : ℕ;  a b : ℝ;  a✝ : f j = f 0 * a;  e : f (j + 1) = f 0 * b  ⊢ f (j + 1 + 0) = f 0 * if 0 = 0 then b else momr (0 - 1) (j + 1 + 1) b (p.B * (1 / p.A) * b + ↑(j + 1) * (0.5 * (1 / p.A)) * a) (p.B * (1 / p.A)) (0.5 * (1 / p.A)) -/ simpa using e
    | succ k ih =>
      --> k : ℕ
      --> ih : ∀ (j : ℕ) (a b : ℝ), f j = f 0 * a → f (j + 1) = f 0 * b → f (j + 1 + k) = f 0 * momr k (j + 1) a b (p.B * (1 / p.A)) (0.5 * (1 / p.A))
      --> ⊢ ∀ (j : ℕ) (a b : ℝ), f j = f 0 * a → f (j + 1) = f 0 * b → f (j + 1 + (k + 1)) = f 0 * momr (k + 1) (j + 1) a b (p.B * (1 / p.A)) (0.5 * (1 / p.A))
      intro j a b d e; rw [momr, if_neg (by omega), Nat.add_sub_cancel, ← ih _ _ _ e]
      --> j : ℕ;  a b : ℝ;  d : f j = f 0 * a;  e : f (j + 1) = f 0 * b
      --> ⊢ f (j + 1 + (k + 1)) = f (j + 1 + 1 + k)
      · congr 1; /-> ⊢ j + 1 + (k + 1) = j + 1 + 1 + k -/ omega
      --> j : ℕ;  a b : ℝ;  d : f j = f 0 * a;  e : f (j + 1) = f 0 * b
      --> ⊢ f (j + 1 + 1) = f 0 * (p.B * (1 / p.A) * b + ↑(j + 1) * (0.5 * (1 / p.A)) * a)
      · rw [r, e, Nat.add_sub_cancel, d]; /-> ⊢ p.B * (1 / p.A) * (f 0 * b) + ↑(j + 1) * (0.5 * (1 / p.A)) * (f 0 * a) = … -/ ring
  refine (H p.n).cg (fun _ => rfl) ?_
  --> ⊢ p.I = f p.n
  simp only [I, int1, ← z, mom]; split_ifs with e
  --> e : p.n = 0  ⊢ f 0 * 1 = f p.n
  · simp [e]
  --> e : ¬p.n = 0
  --> ⊢ f 0 * momr (p.n - 1) 1 1 (p.B * (1 / p.A)) (p.B * (1 / p.A)) (0.5 * (1 / p.A)) = f p.n
  · rw [← m _ 0 _ _ (by simp) (by rw [r]; simp; ring)]; congr 1; /-> ⊢ 0 + 1 + (p.n - 1) = p.n -/ omega
def cv (q : P1) (g : ℝ) (L : P1 → ℝ) : ℝ := ∑ k ∈ range (q.n + 1),
  (q.n.choose k : ℝ) * (g * (1 / (q.A + g))) ^ k * I ⟨q.n - k, q.A + g, q.B, q.C⟩ *
    L ⟨k, g * (1 / (q.A + g)) * q.A, g * (1 / (q.A + g)) * q.B, 0⟩
theorem hcv (q : P1) {g : ℝ} (h : 0 < q.A + g) (x : ℝ) :
    HI (fun y => q.ev y * Real.exp (-g * (x - y) ^ 2)) (q.cv g (·.ev x)) := by
  unfold cv; generalize hl : g * (1 / (q.A + g)) = l
  --> l : ℝ;  hl : g * (1 / (q.A + g)) = l
  --> ⊢ HI … (∑ k ∈ range (q.n + 1), ↑(q.n.choose k) * l ^ k * { n := q.n - k, A := q.A + g, B := q.B, C := q.C }.I * (fun x_1 => x_1.ev x) { n := k, A := l * q.A, B := l * q.B, C := 0 })
  have e : g = l * (q.A + g) := by rw [← hl]; /-> ⊢ g = g * (1 / (q.A + g)) * (q.A + g) -/ field_simp
  have k := HI.lin (q.n + 1) (fun k => (q.n.choose k : ℝ) * l ^ k * ev ⟨k, l * q.A, l * q.B, 0⟩ x)
    fun k => hi ⟨q.n - k, q.A + g, q.B, q.C⟩ h
  --> k : HI (fun x_1 => ∑ i ∈ range (q.n + 1), ↑(q.n.choose i) * l ^ i * { n := i, A := l * q.A, B := l * q.B, C := 0 }.ev x * { n := q.n - i, A := q.A + g, B := q.B, C := q.C }.ev x_1) (∑ i ∈ range (q.n + 1), ↑(q.n.choose i) * l ^ i * { n := i, A := l * q.A, B := l * q.B, C := 0 }.ev x * { n := q.n - i, A := q.A + g, B := q.B, C := q.C }.I)
  refine HI.cg ⟨k.1.comp_sub_right (l * x), (integral_sub_right_eq_self _ (l * x)).trans k.2⟩ (fun y => ?_)
    (sum_congr rfl fun _ _ => by ring)
  --> y : ℝ
  --> ⊢ … = ∑ i ∈ range (q.n + 1), ↑(q.n.choose i) * l ^ i * { n := i, A := l * q.A, B := l * q.B, C := 0 }.ev x * { n := q.n - i, A := q.A + g, B := q.B, C := q.C }.ev (y - l * x)
  have : Real.exp (-q.A * y ^ 2 + 2 * q.B * y - q.C) * Real.exp (-g * (x - y) ^ 2) =
      Real.exp (-(l * q.A) * x ^ 2 + 2 * (l * q.B) * x - 0) * Real.exp (-(q.A + g) * (y - l * x) ^ 2 + 2 * q.B * (y - l * x) - q.C) := by
    simp only [← Real.exp_add]; congr 1; /-> ⊢ -q.A * y ^ 2 + 2 * q.B * y - q.C + -g * (x - y) ^ 2 = … - 0 + … -/ linear_combination (2 * x * y - x ^ 2 - l * x ^ 2) * e
  simp only [ev]; rw [mul_assoc, this, show y ^ q.n = (l * x + (y - l * x)) ^ q.n by simp, add_pow, sum_mul]
  exact sum_congr rfl fun _ _ => by rw [mul_pow]; ac_rfl
def Ok (p : P1) (g : ℝ) : Prop := 0 < p.A ∧ 0 < p.A + 2 * g
theorem hj (p q : P1) {g : ℝ} (hp : p.Ok g) (hq : q.Ok g) :
    HI (fun x => p.ev x * q.cv g (·.ev x)) (p.J q g) := by
  have h : 0 < q.A + g := by linarith [hq.1, hq.2]
  have h2 : 0 < p.A + g * (1 / (q.A + g)) * q.A := by
    field_simp; /-> ⊢ 0 * (q.A + g) < p.A * (q.A + g) + g * q.A -/ nlinarith [mul_pos hp.1 hq.2, mul_pos hp.2 hq.1]
  have : HI (fun x => q.cv g fun r => (p.mul r).ev x) (q.cv g fun r => (p.mul r).I) := HI.lin _ _ fun k => hi _ h2
  refine this.cg (fun x => ?_) ?_
  --> x : ℝ  ⊢ (p.ev x * q.cv g fun x_1 => x_1.ev x) = q.cv g fun r => (p.mul r).ev x
  · simp only [cv, ev_mul, mul_sum]; exact sum_congr rfl fun _ _ => by ring
  --> ⊢ p.J q g = q.cv g fun r => (p.mul r).I
  · simp only [J, int2, cv, mul_sum, I, int1, mul, add_zero]; refine sum_congr rfl fun _ _ => ?_
    --> x✝¹ : ℕ;  x✝ : x✝¹ ∈ range (q.n + 1)  ⊢ (long)
    rw [Real.exp_add, Real.sqrt_mul Real.pi_pos.le, Real.sqrt_mul Real.pi_pos.le, Real.sqrt_mul (by positivity)]
    nth_rw 1 [← Real.mul_self_sqrt Real.pi_pos.le]; ac_rfl
def L (p q : P1) : ℝ := ∑ j ∈ range 5, cof2 j p.n p.A p.B * ((p.w (p.n + j - 2)).mul q).I
def LL (p q : P1) : ℝ := ∑ j ∈ range 5, cof2 j q.n q.A q.B * p.L (q.w (q.n + j - 2))
theorem hm {p q : P1} (hp : 0 < p.A) (hq : 0 < q.A) : HI (fun t => p.ev t * q.ev t) (p.mul q).I :=
  (hi (p.mul q) (add_pos hp hq)).cg fun _ => (ev_mul ..).symm
theorem hl {p q : P1} (hp : 0 < p.A) (hq : 0 < q.A) : HI (fun t => p.d2 t * q.ev t) (p.L q) := by
  simp only [d2, sum_mul, mul_assoc]; /-> ⊢ HI (fun t => ∑ x ∈ range 5, cof2 x p.n p.A p.B * ((p.w (p.n + x - 2)).ev t * q.ev t)) (p.L q) -/ exact HI.lin _ _ fun _ => hm hp hq
theorem hll {p q : P1} (hp : 0 < p.A) (hq : 0 < q.A) : HI (fun t => p.d2 t * q.d2 t) (p.LL q) := by
  simp only [d2.eq_1 q, mul_sum, mul_left_comm (p.d2 _)]; /-> ⊢ HI (fun t => ∑ x ∈ range 5, cof2 x q.n q.A q.B * (p.d2 t * (q.w (q.n + x - 2)).ev t)) (p.LL q) -/ exact HI.lin _ _ fun _ => hl hp hq
end P1

def gs (a : ℝ) (x y : Space) : ℝ := Real.exp (-a * ‖x - y‖ ^ 2)
theorem nsq (x y : Space) : ‖x - y‖ ^ 2 = (x 0 - y 0) ^ 2 + (x 1 - y 1) ^ 2 + (x 2 - y 2) ^ 2 := by
  simp [EuclideanSpace.norm_sq_eq, Fin.sum_univ_three]
theorem gs_eq (a x y) : gs a x y = Real.exp (-a * (x 0 - y 0) ^ 2) * Real.exp (-a * (x 1 - y 1) ^ 2) * Real.exp (-a * (x 2 - y 2) ^ 2) := by
  simp only [gs, nsq, mul_add, Real.exp_add]
theorem gs_comm (a x y) : gs a x y = gs a y x := by rw [gs, norm_sub_rev, gs]
theorem gs_add (a b x y) : gs (a + b) x y = gs a x y * gs b x y := by
  simp only [gs, neg_add, add_mul, Real.exp_add]
theorem gs_pos (a x y) : 0 < gs a x y := Real.exp_pos _
theorem gs_le {a} (h : 0 ≤ a) (x y) : gs a x y ≤ 1 :=
  Real.exp_le_one_iff.2 (by nlinarith [sq_nonneg ‖x - y‖])
structure P3 where
  (x y z : P1)
def ga1 (a c : ℝ) : P1 := ⟨0, a, a * c, a * c * c⟩
def gau (a : ℝ) (R : Space) : P3 := ⟨ga1 a (R 0), ga1 a (R 1), ga1 a (R 2)⟩
def ip (f g : Space → ℝ) : ℝ := ∫ x, f x * g x
theorem ip_comm (f g) : ip f g = ip g f := by simp only [ip, mul_comm]
theorem hip {f g : Space → ℝ} (hf : Trial f) (hg : Trial g) : HI (fun x => f x * g x) (ip f g) := .of (by fun_prop)
def gd (f g : Space → ℝ) (x : Space) : ℝ := ∑ k, pd (unit k) f x * pd (unit k) g x
structure WL (f g : Space → ℝ) : Prop where
  f' : Trial f
  g' : Trial g
  h : ∀ u, Trial u → HI (gd f u) (-ip g u)
theorem ip_lin (n) (c : ℕ → ℝ) {f : ℕ → Space → ℝ} {u} (h : ∀ i, Trial (f i)) (hu : Trial u) :
    ip (fun x => ∑ i ∈ range n, c i * f i x) u = ∑ i ∈ range n, c i * ip (f i) u :=
  (HI.lin n c fun i => hip (h i) hu).eq fun x => by simp only [sum_mul, mul_assoc]
theorem WL.lin (n) (c : ℕ → ℝ) {f g : ℕ → Space → ℝ} (h : ∀ i, WL (f i) (g i)) :
    WL (fun x => ∑ i ∈ range n, c i * f i x) (fun x => ∑ i ∈ range n, c i * g i x) := by
  have hf := fun i => (h i).1; have hg := fun i => (h i).2
  --> hf : ∀ (i : ℕ), Trial (f i);  hg : ∀ (i : ℕ), Trial (g i)
  refine ⟨by fun_prop, by fun_prop, fun u hu => ⟨by unfold gd; fun_prop, ?_⟩⟩
  --> u : Space → ℝ;  hu : Trial u
  --> ⊢ ∫ (x : Space), gd (fun x => ∑ i ∈ range n, c i * f i x) u x = -ip (fun x => ∑ i ∈ range n, c i * g i x) u
  rw [ip_lin n c hg hu]; have := (HI.lin n c fun i => (h i).3 u hu).2
  --> this : ∫ (x : Space), (fun x => ∑ i ∈ range n, c i * gd (f i) u x) x = ∑ i ∈ range n, c i * -ip (g i) u
  --> ⊢ ∫ (x : Space), gd (fun x => ∑ i ∈ range n, c i * f i x) u x = -∑ i ∈ range n, c i * ip (g i) u
  simp only [mul_neg, sum_neg_distrib] at this; rw [← this]; apply integral_congr_ae
  --> this : ∫ (x : Space), ∑ i ∈ range n, c i * gd (f i) u x = -∑ x ∈ range n, c x * ip (g x) u
  --> ⊢ gd (fun x => ∑ i ∈ range n, c i * f i x) u =ᵐ[volume] fun a => ∑ i ∈ range n, c i * gd (f i) u a
  filter_upwards [ae_all_iff.2 fun i => (hf i).ae_differentiableAt] with x hx
  --> x : Space;  hx : ∀ (i : ℕ), DifferentiableAt ℝ (f i) x
  --> ⊢ gd (fun x => ∑ i ∈ range n, c i * f i x) u x = ∑ i ∈ range n, c i * gd (f i) u x
  simp (disch := fun_prop) only [gd, pd_sum, pd_const_mul, sum_mul, mul_sum, mul_assoc]; /-> ⊢ ∑ x_1, ∑ x_2 ∈ range n, c x_2 * (pd (unit x_1) (f x_2) x * pd (unit x_1) u x) = ∑ i ∈ range n, ∑ i_1, c i * (pd (unit i_1) (f i) x * pd (unit i_1) u x) -/ exact sum_comm
namespace P3
def ev (p : P3) : Space → ℝ := sep p.x.ev p.y.ev p.z.ev
def mul (p q : P3) : P3 := ⟨p.x.mul q.x, p.y.mul q.y, p.z.mul q.z⟩
def I (p : P3) : ℝ := p.x.I * p.y.I * p.z.I
def J (p q : P3) (g : ℝ) : ℝ := p.x.J q.x g * p.y.J q.y g * p.z.J q.z g
def Gt (p : P3) (a : ℝ) : Prop := a < p.x.A ∧ a < p.y.A ∧ a < p.z.A
variable {p q : P3} {a b g : ℝ}
theorem Gt.mono (h : p.Gt a) (k : b ≤ a) : p.Gt b := ⟨k.trans_lt h.1, k.trans_lt h.2.1, k.trans_lt h.2.2⟩
theorem Gt.mul (h : p.Gt a) (k : q.Gt b) : (p.mul q).Gt (a + b) :=
  ⟨add_lt_add h.1 k.1, add_lt_add h.2.1 k.2.1, add_lt_add h.2.2 k.2.2⟩
theorem Gt.m0 (h : p.Gt 0) (k : q.Gt 0) : (p.mul q).Gt 0 := (h.mul k).mono (by simp)
theorem Gt.mg (h : p.Gt a) (b R) : (p.mul (gau b R)).Gt (a + b) := by
  simpa [Gt, P3.mul, P1.mul, gau, ga1] using h
theorem gt_gau (h : a < b) (R) : (gau b R).Gt a := ⟨h, h, h⟩
theorem ev_mul (p q : P3) (x) : (p.mul q).ev x = p.ev x * q.ev x := by
  simp only [ev, sep, mul, P1.ev_mul]; /-> ⊢ p.x.ev (x.ofLp 0) * q.x.ev (x.ofLp 0) * (p.y.ev (x.ofLp 1) * q.y.ev (x.ofLp 1)) * (p.z.ev (x.ofLp 2) * q.z.ev (x.ofLp 2)) = p.x.ev (x.ofLp 0) * p.y.ev (x.ofLp 1) * p.z.ev (x.ofLp 2) * (q.x.ev (x.ofLp 0) * q.y.ev (x.ofLp 1) * q.z.ev (x.ofLp 2)) -/ ring
theorem ev_gau (a R x) : (gau a R).ev x = gs a x R := by
  simp only [gs_eq, ev, sep, gau, ga1, P1.ev, pow_zero, one_mul, ← Real.exp_add]; congr 1; /-> ⊢ -a * x.ofLp 0 ^ 2 + 2 * (a * R.ofLp 0) * x.ofLp 0 - a * R.ofLp 0 * R.ofLp 0 + (-a * x.ofLp 1 ^ 2 + 2 * (a * R.ofLp 1) * x.ofLp 1 - a * R.ofLp 1 * R.ofLp 1) + (-a * x.ofLp 2 ^ 2 + 2 * (a * R.ofLp 2) * x.ofLp 2 - a * R.ofLp 2 * R.ofLp 2) = -a * (x.ofLp 0 - R.ofLp 0) ^ 2 + -a * (x.ofLp 1 - R.ofLp 1) ^ 2 + -a * (x.ofLp 2 - R.ofLp 2) ^ 2 -/ ring
theorem Gt.trial (h : p.Gt 0) : Trial p.ev := trial_sep (P1.trial _ h.1) (P1.trial _ h.2.1) (P1.trial _ h.2.2)
theorem Gt.hi (h : p.Gt 0) : HI p.ev p.I := .sep (P1.hi _ h.1) (P1.hi _ h.2.1) (P1.hi _ h.2.2)
@[fun_prop] theorem cont (p : P3) : Continuous p.ev := by unfold ev sep P1.ev; /-> ⊢ Continuous fun x => x.ofLp 0 ^ p.x.n * Real.exp (-p.x.A * x.ofLp 0 ^ 2 + 2 * p.x.B * x.ofLp 0 - p.x.C) * (x.ofLp 1 ^ p.y.n * Real.exp (-p.y.A * x.ofLp 1 ^ 2 + 2 * p.y.B * x.ofLp 1 - p.y.C)) * (x.ofLp 2 ^ p.z.n * Real.exp (-p.z.A * x.ofLp 2 ^ 2 + 2 * p.z.B * x.ofLp 2 - p.z.C)) -/ fun_prop
def cv (q : P3) (g : ℝ) : Space → ℝ :=
  sep (fun t => q.x.cv g (·.ev t)) (fun t => q.y.cv g (·.ev t)) (fun t => q.z.cv g (·.ev t))
theorem hcv (h : q.Gt (-g)) (x : Space) : HI (fun y => q.ev y * gs g x y) (q.cv g x) := by
  obtain ⟨a, b, c⟩ := h
  --> a : -g < q.x.A;  b : -g < q.y.A;  c : -g < q.z.A
  exact (HI.sep (q.x.hcv (g := g) (by linarith) (x 0)) (q.y.hcv (g := g) (by linarith) (x 1)) (q.z.hcv (g := g) (by linarith) (x 2))).cg
    fun y => by simp only [ev, sep, gs_eq]; /-> y : Space  ⊢ q.x.ev (y.ofLp 0) * q.y.ev (y.ofLp 1) * q.z.ev (y.ofLp 2) * (Real.exp (-g * (x.ofLp 0 - y.ofLp 0) ^ 2) * Real.exp (-g * (x.ofLp 1 - y.ofLp 1) ^ 2) * Real.exp (-g * (x.ofLp 2 - y.ofLp 2) ^ 2)) = q.x.ev (y.ofLp 0) * Real.exp (-g * (x.ofLp 0 - y.ofLp 0) ^ 2) * (q.y.ev (y.ofLp 1) * Real.exp (-g * (x.ofLp 1 - y.ofLp 1) ^ 2)) * (q.z.ev (y.ofLp 2) * Real.exp (-g * (x.ofLp 2 - y.ofLp 2) ^ 2)) -/ ring
theorem hj (hp : p.Gt a) (hq : q.Gt a) (h0 : 0 ≤ a) (h : 0 ≤ a + 2 * g) :
    HI (fun z : Space × Space => p.ev z.1 * (q.ev z.2 * gs g z.1 z.2)) (p.J q g) := by
  have i : Integrable (fun z : Space × Space => p.ev z.1 * (q.ev z.2 * gs g z.1 z.2)) := by
    refine (((hp.mg (-a) 0).mono (b := 0) (by simp)).hi.1.mul_prod ((hq.mg (-a) 0).mono (b := 0) (by simp)).hi.1).mono
      (Continuous.aestronglyMeasurable (by unfold gs; fun_prop)) (.of_forall fun z => ?_)
    --> z : Space × Space
    --> ⊢ ‖p.ev z.1 * (q.ev z.2 * gs g z.1 z.2)‖ ≤ ‖(p.mul (gau (-a) 0)).ev z.1 * (q.mul (gau (-a) 0)).ev z.2‖
    have : gs g z.1 z.2 ≤ gs (-a) z.1 0 * gs (-a) z.2 0 := by
      simp only [gs, ← Real.exp_add, Real.exp_le_exp, sub_zero]
      --> ⊢ -g * ‖z.1 - z.2‖ ^ 2 ≤ - -a * ‖z.1‖ ^ 2 + - -a * ‖z.2‖ ^ 2
      have := norm_add_sq_real z.1 z.2; have := norm_sub_sq_real z.1 z.2
      --> this✝ : ‖z.1 + z.2‖ ^ 2 = ‖z.1‖ ^ 2 + 2 * inner ℝ z.1 z.2 + ‖z.2‖ ^ 2
      --> this : ‖z.1 - z.2‖ ^ 2 = ‖z.1‖ ^ 2 - 2 * inner ℝ z.1 z.2 + ‖z.2‖ ^ 2
      nlinarith [mul_nonneg h (sq_nonneg ‖z.1 - z.2‖), mul_nonneg h0 (sq_nonneg ‖z.1 + z.2‖)]
    simp only [ev_mul, ev_gau, norm_mul, Real.norm_of_nonneg (gs_pos _ _ _).le]; grw [this]; /-> ⊢ ‖p.ev z.1‖ * (‖q.ev z.2‖ * (gs (-a) z.1 0 * gs (-a) z.2 0)) ≤ ‖p.ev z.1‖ * gs (-a) z.1 0 * (‖q.ev z.2‖ * gs (-a) z.2 0) -/ exact le_of_eq (by ring)
  refine ⟨i, (integral_prod _ i).trans ?_⟩
  --> ⊢ ∫ (x : Space) (y : Space), p.ev (x, y).1 * (q.ev (x, y).2 * gs g (x, y).1 (x, y).2) = p.J q g
  have o : ∀ r : P1, a < r.A → r.Ok g := fun r k => ⟨by linarith, by linarith⟩
  refine (HI.sep (P1.hj _ _ (o _ hp.1) (o _ hq.1)) (P1.hj _ _ (o _ hp.2.1) (o _ hq.2.1)) (P1.hj _ _ (o _ hp.2.2) (o _ hq.2.2))).eq fun x => ?_
  --> x : Space
  --> ⊢ ∫ (y : Space), … = sep (fun x => p.x.ev x * q.x.cv g fun x_1 => x_1.ev x) (fun x => p.y.ev x * q.y.cv g fun x_1 => x_1.ev x) (fun x => p.z.ev x * q.z.cv g fun x_1 => x_1.ev x) x
  dsimp only; rw [integral_const_mul, (hcv (hq.mono (by linarith)) x).2]; simp only [ev, cv, sep]; /-> ⊢ p.x.ev (x.ofLp 0) * p.y.ev (x.ofLp 1) * p.z.ev (x.ofLp 2) * (((q.x.cv g fun x_1 => x_1.ev (x.ofLp 0)) * q.y.cv g fun x_1 => x_1.ev (x.ofLp 1)) * q.z.cv g fun x_1 => x_1.ev (x.ofLp 2)) = (p.x.ev (x.ofLp 0) * q.x.cv g fun x_1 => x_1.ev (x.ofLp 0)) * (p.y.ev (x.ofLp 1) * q.y.cv g fun x_1 => x_1.ev (x.ofLp 1)) * (p.z.ev (x.ofLp 2) * q.z.cv g fun x_1 => x_1.ev (x.ofLp 2)) -/ ring
def lp (p : P3) (x : Space) : ℝ := sep p.x.d2 p.y.ev p.z.ev x + sep p.x.ev p.y.d2 p.z.ev x + sep p.x.ev p.y.ev p.z.d2 x
theorem pd_sep {u v w u' v' w' : ℝ → ℝ} (hu : ∀ t, HasDerivAt u (u' t) t) (hv : ∀ t, HasDerivAt v (v' t) t)
    (hw : ∀ t, HasDerivAt w (w' t) t) (k : Fin 3) (x) : pd (unit k) (sep u v w) x = ![sep u' v w x, sep u v' w x, sep u v w' x] k := by
  have c := fun k : Fin 3 => (EuclideanSpace.proj k : Space →L[ℝ] ℝ).hasFDerivAt (x := x)
  --> c : ∀ (k : Fin 3), HasFDerivAt (⇑(EuclideanSpace.proj k)) (EuclideanSpace.proj k) x
  have : HasFDerivAt (sep u v w) _ x := (((hu _).comp_hasFDerivAt x (c 0)).mul ((hv _).comp_hasFDerivAt x (c 1))).mul ((hw _).comp_hasFDerivAt x (c 2))
  --> this : HasFDerivAt (sep u v w) ((u ∘ ⇑(EuclideanSpace.proj 0) * v ∘ ⇑(EuclideanSpace.proj 1)) x • w' (x.ofLp 2) • EuclideanSpace.proj 2 + w (x.ofLp 2) • ((u ∘ ⇑(EuclideanSpace.proj 0)) x • v' ((EuclideanSpace.proj 1) x) • EuclideanSpace.proj 1 + (v ∘ ⇑(EuclideanSpace.proj 1)) x • u' ((EuclideanSpace.proj 0) x) • EuclideanSpace.proj 0)) x
  rw [pd, this.fderiv]; /-> ⊢ ((u ∘ ⇑(EuclideanSpace.proj 0) * v ∘ ⇑(EuclideanSpace.proj 1)) x • w' (x.ofLp 2) • EuclideanSpace.proj 2 + w (x.ofLp 2) • ((u ∘ ⇑(EuclideanSpace.proj 0)) x • v' ((EuclideanSpace.proj 1) x) • EuclideanSpace.proj 1 + (v ∘ ⇑(EuclideanSpace.proj 1)) x • u' ((EuclideanSpace.proj 0) x) • EuclideanSpace.proj 0)) (unit k) = … -/ fin_cases k <;> simp [unit, sep] <;> ring
theorem Gt.wl (h : p.Gt 0) : WL p.ev p.lp := by
  obtain ⟨a, b, c⟩ := id h
  --> a : 0 < p.x.A;  b : 0 < p.y.A;  c : 0 < p.z.A
  have x := P1.trial _ a; have y := P1.trial _ b; have z := P1.trial _ c
  --> x : Trial p.x.ev;  y : Trial p.y.ev;  z : Trial p.z.ev
  have X := trial_sep (P1.trial2 _ a) y z; have Y := trial_sep x (P1.trial2 _ b) z; have Z := trial_sep x y (P1.trial2 _ c)
  --> X : Trial (sep p.x.d2 p.y.ev p.z.ev);  Y : Trial (sep p.x.ev p.y.d2 p.z.ev)
  --> Z : Trial (sep p.x.ev p.y.ev p.z.d2)
  refine ⟨h.trial, by unfold lp; fun_prop, fun u hu => ?_⟩
  --> u : Space → ℝ;  hu : Trial u  ⊢ HI (gd p.ev u) (-ip p.lp u)
  have k : ∀ k, ∀ f : Space → ℝ, Trial f → HI (fun x => f x * pd (unit k) u x) (-∫ x, pd (unit k) f x * u x) :=
    fun k f hf => ⟨by fun_prop, by_parts (by fun_prop) hu _⟩
  refine (((k 0 _ (trial_sep (P1.trial1 _ a) y z)).add (k 1 _ (trial_sep x (P1.trial1 _ b) z))).add (k 2 _ (trial_sep x y (P1.trial1 _ c)))).cg (fun x => ?_) ?_
  --> x : Space
  --> ⊢ gd p.ev u x = sep p.x.d1 p.y.ev p.z.ev x * pd (unit 0) u x + sep p.x.ev p.y.d1 p.z.ev x * pd (unit 1) u x + sep p.x.ev p.y.ev p.z.d1 x * pd (unit 2) u x
  · simp [gd, Fin.sum_univ_three, ev, pd_sep p.x.hd1 p.y.hd1 p.z.hd1]
  --> ⊢ -ip p.lp u = ((-∫ (x : Space), pd (unit 0) (sep p.x.d1 p.y.ev p.z.ev) x * u x) + -∫ (x : Space), pd (unit 1) (sep p.x.ev p.y.d1 p.z.ev) x * u x) + -∫ (x : Space), pd (unit 2) (sep p.x.ev p.y.ev p.z.d1) x * u x
  · rw [ip, (((hip X hu).add (hip Y hu)).add (hip Z hu)).eq fun x => by simp only [lp]; /-> x : Space  ⊢ (sep p.x.d2 p.y.ev p.z.ev x + sep p.x.ev p.y.d2 p.z.ev x + sep p.x.ev p.y.ev p.z.d2 x) * u x = sep p.x.d2 p.y.ev p.z.ev x * u x + sep p.x.ev p.y.d2 p.z.ev x * u x + sep p.x.ev p.y.ev p.z.d2 x * u x -/ ring]
    --> ⊢ -(ip (sep p.x.d2 p.y.ev p.z.ev) u + ip (sep p.x.ev p.y.d2 p.z.ev) u + ip (sep p.x.ev p.y.ev p.z.d2) u) = …
    simp [pd_sep p.x.hd2 p.y.hd1 p.z.hd1, pd_sep p.x.hd1 p.y.hd2 p.z.hd1, pd_sep p.x.hd1 p.y.hd1 p.z.hd2, ip]; /-> ⊢ (-∫ (x : Space), sep p.x.ev p.y.ev p.z.d2 x * u x) + ((-∫ (x : Space), sep p.x.ev p.y.d2 p.z.ev x * u x) + -∫ (x : Space), sep p.x.d2 p.y.ev p.z.ev x * u x) = ((-∫ (x : Space), sep p.x.d2 p.y.ev p.z.ev x * u x) + -∫ (x : Space), sep p.x.ev p.y.d2 p.z.ev x * u x) + -∫ (x : Space), sep p.x.ev p.y.ev p.z.d2 x * u x -/ ring
def L (p q : P3) : ℝ := (p.x.L q.x * (p.y.mul q.y).I + (p.x.mul q.x).I * p.y.L q.y) * (p.z.mul q.z).I + (p.x.mul q.x).I * (p.y.mul q.y).I * p.z.L q.z
def LL (p q : P3) : ℝ :=
  p.x.LL q.x * (p.y.mul q.y).I * (p.z.mul q.z).I + (p.x.mul q.x).I * p.y.LL q.y * (p.z.mul q.z).I + (p.x.mul q.x).I * (p.y.mul q.y).I * p.z.LL q.z +
  p.x.L q.x * q.y.L p.y * (p.z.mul q.z).I + q.x.L p.x * p.y.L q.y * (p.z.mul q.z).I + p.x.L q.x * (p.y.mul q.y).I * q.z.L p.z +
  q.x.L p.x * (p.y.mul q.y).I * p.z.L q.z + (p.x.mul q.x).I * p.y.L q.y * q.z.L p.z + (p.x.mul q.x).I * q.y.L p.y * p.z.L q.z
open P1 in
theorem hL (hp : p.Gt 0) (hq : q.Gt 0) : HI (fun x => p.lp x * q.ev x) (p.L q) := by
  obtain ⟨a, b, c⟩ := hp; obtain ⟨d, e, f⟩ := hq
  --> a : 0 < p.x.A;  b : 0 < p.y.A;  c : 0 < p.z.A;  d : 0 < q.x.A;  e : 0 < q.y.A;  f : 0 < q.z.A
  exact (((HI.sep (hl a d) (hm b e) (hm c f)).add (.sep (hm a d) (hl b e) (hm c f))).add (.sep (hm a d) (hm b e) (hl c f))).cg
    (fun x => by simp only [lp, P3.ev, sep]; ring) (by rw [P3.L]; /-> ⊢ (p.x.L q.x * (p.y.mul q.y).I + (p.x.mul q.x).I * p.y.L q.y) * (p.z.mul q.z).I + (p.x.mul q.x).I * (p.y.mul q.y).I * p.z.L q.z = p.x.L q.x * (p.y.mul q.y).I * (p.z.mul q.z).I + (p.x.mul q.x).I * p.y.L q.y * (p.z.mul q.z).I + (p.x.mul q.x).I * (p.y.mul q.y).I * p.z.L q.z -/ ring)
open P1 in
theorem hLL (hp : p.Gt 0) (hq : q.Gt 0) : HI (fun x => p.lp x * q.lp x) (p.LL q) := by
  obtain ⟨a, b, c⟩ := hp; obtain ⟨d, e, f⟩ := hq
  --> a : 0 < p.x.A;  b : 0 < p.y.A;  c : 0 < p.z.A;  d : 0 < q.x.A;  e : 0 < q.y.A;  f : 0 < q.z.A
  have x := hm a d; have y := hm b e; have z := hm c f
  --> x : HI (fun t => p.x.ev t * q.x.ev t) (p.x.mul q.x).I
  --> y : HI (fun t => p.y.ev t * q.y.ev t) (p.y.mul q.y).I
  --> z : HI (fun t => p.z.ev t * q.z.ev t) (p.z.mul q.z).I
  exact ((HI.sep (hll a d) y z).add (.sep x (hll b e) z) |>.add (.sep x y (hll c f)) |>.add (.sep (hl a d) (hl e b) z)
    |>.add (.sep (hl d a) (hl b e) z) |>.add (.sep (hl a d) y (hl f c)) |>.add (.sep (hl d a) y (hl c f))
    |>.add (.sep x (hl b e) (hl f c)) |>.add (.sep x (hl e b) (hl c f))).cg fun x => by simp only [lp, sep]; /-> x : Space  ⊢ (long) -/ ring
end P3

structure Comb where
  (n : ℕ) (c : ℕ → ℝ) (p : ℕ → P3)
namespace Comb
def ap (f : Comb) (L : P3 → ℝ) : ℝ := ∑ s ∈ range f.n, f.c s * L (f.p s)
def ev (f : Comb) (x : Space) : ℝ := f.ap (·.ev x)
def lp (f : Comb) (x : Space) : ℝ := f.ap (·.lp x)
def Gt (f : Comb) (a : ℝ) : Prop := ∀ s, (f.p s).Gt a
variable {f g k l : Comb} {a : ℝ}
theorem ap_l (f : Comb) (L : P3 → ℝ) (c : ℝ) : (f.ap fun p => c * L p) = c * f.ap L := by
  simp only [ap, mul_sum, mul_left_comm]
theorem ap_r (f : Comb) (L : P3 → ℝ) (c : ℝ) : (f.ap fun p => L p * c) = f.ap L * c := by
  simp only [ap, sum_mul, mul_assoc]
theorem Gt.mono {b} (h : f.Gt a) (k : b ≤ a) : f.Gt b := fun s => (h s).mono k
theorem Gt.hi {α} [MeasureSpace α] (h : f.Gt a) {F : P3 → α → ℝ} {v : P3 → ℝ} (k : ∀ p, p.Gt a → HI (F p) (v p)) :
    HI (fun x => f.ap (F · x)) (f.ap v) := HI.lin _ _ fun s => k _ (h s)
theorem Gt.wl (h : f.Gt 0) : WL f.ev f.lp := WL.lin _ _ fun s => (h s).wl
theorem Gt.trial (h : f.Gt 0) : Trial f.ev := h.wl.1
def a2 (f g : Comb) (L : P3 → ℝ) : ℝ := f.ap fun p => g.ap fun q => L (p.mul q)
theorem a2_ev (f g : Comb) (x) : f.a2 g (·.ev x) = f.ev x * g.ev x := by simp only [a2, P3.ev_mul, ap_l, ap_r, ev]
theorem h2 {α} [MeasureSpace α] {b c} (hf : f.Gt a) (hg : g.Gt b) (e : c ≤ a + b) {X : α → Space} {F : α → ℝ} {v : P3 → ℝ}
    (k : ∀ p : P3, p.Gt c → HI (fun z => p.ev (X z) * F z) (v p)) :
    HI (fun z => f.ev (X z) * g.ev (X z) * F z) (f.a2 g v) :=
  (hf.hi fun p hp => hg.hi fun q hq => k _ ((hp.mul hq).mono e)).cg fun z => by simp only [P3.ev_mul, ap_l, ap_r, ev]
theorem hS (hf : f.Gt 0) (hg : g.Gt 0) : HI (fun x => f.ev x * g.ev x) (f.a2 g P3.I) :=
  (hf.hi fun p hp => hg.hi fun q hq => (hp.m0 hq).hi).cg fun x => (a2_ev ..).symm
def pot (k : Comb) (p : P3) : ℝ := k.ap fun q => (p.mul q).I
theorem hpot (hk : k.Gt 0) (p : P3) (hp : p.Gt 0) : HI (fun x => p.ev x * k.ev x) (k.pot p) :=
  (hk.hi fun q hq => (hp.m0 hq).hi).cg fun x => by simp only [P3.ev_mul, ap_l, ev]
theorem hV (hf : f.Gt 0) (hg : g.Gt 0) (hk : k.Gt 0) : HI (fun x => f.ev x * g.ev x * k.ev x) (f.a2 g k.pot) :=
  h2 (X := id) hf hg (by simp) (hpot hk)
def lS (f g : Comb) : ℝ := f.ap fun p => g.ap fun q => p.L q
def lV (f g k : Comb) : ℝ := f.ap fun p => g.ap fun q => k.ap fun r => p.L (q.mul r)
def lL (f g : Comb) : ℝ := f.ap fun p => g.ap fun q => p.LL q
theorem hlS (hf : f.Gt 0) (hg : g.Gt 0) : HI (fun x => f.lp x * g.ev x) (f.lS g) :=
  (hf.hi fun p hp => hg.hi fun q hq => P3.hL hp hq).cg fun x => by simp only [ap_l, ap_r, ev, lp]
theorem hlL (hf : f.Gt 0) (hg : g.Gt 0) : HI (fun x => f.lp x * g.lp x) (f.lL g) :=
  (hf.hi fun p hp => hg.hi fun q hq => P3.hLL hp hq).cg fun x => by simp only [ap_l, ap_r, lp]
theorem hlV (hf : f.Gt 0) (hg : g.Gt 0) (hk : k.Gt 0) : HI (fun x => f.lp x * (g.ev x * k.ev x)) (f.lV g k) :=
  (hf.hi fun p hp => hg.hi fun q hq => hk.hi fun r hr => P3.hL hp (hq.m0 hr)).cg fun x => by simp only [P3.ev_mul, ap_l, ap_r, ev, lp]
end Comb
structure GS where
  (n : ℕ) (c a : ℕ → ℝ)
def GS.ev (K : GS) (x y : Space) : ℝ := ∑ t ∈ range K.n, K.c t * gs (K.a t) x y
def GS.r (K : GS) (s : ℝ) : ℝ := ∑ t ∈ range K.n, K.c t * Real.exp (-K.a t * s)
def GS.J (K : GS) (p q : P3) : ℝ := ∑ t ∈ range K.n, K.c t * p.J q (K.a t)
theorem GS.hj (K : GS) (h : ∀ t, 0 ≤ K.a t) {p q : P3} (hp : p.Gt 0) (hq : q.Gt 0) :
    HI (fun z : Space × Space => p.ev z.1 * (q.ev z.2 * K.ev z.1 z.2)) (K.J p q) :=
  (HI.lin K.n K.c fun t => P3.hj (g := K.a t) hp hq le_rfl (by linarith [h t])).cg fun z => by
    --> ⊢ p.ev z.1 * (q.ev z.2 * K.ev z.1 z.2) = ∑ i ∈ range K.n, K.c i * (p.ev z.1 * (q.ev z.2 * gs (K.a i) z.1 z.2))
    simp only [GS.ev, mul_sum]; /-> ⊢ ∑ i ∈ range K.n, p.ev z.1 * (q.ev z.2 * (K.c i * gs (K.a i) z.1 z.2)) = … -/ exact sum_congr rfl fun _ _ => by ring
end
end

-- Module Four
section
noncomputable section
open QM Numerics Finset
notation "Fn" => Space → ℝ
@[fun_prop] lemma gs_ct {α} [TopologicalSpace α] (a) {f g : α → Space} (h : Continuous f) (k : Continuous g) : Continuous fun z => gs a (f z) (g z) := by
  unfold gs; /-> ⊢ Continuous fun z => Real.exp (-a * ‖f z - g z‖ ^ 2) -/ fun_prop
lemma int_gs {α} [MeasurableSpace α] {μ : Measure α} {F : α → ℝ} (h : Integrable F μ) {a} (ha : 0 ≤ a) {f g : α → Space} (hf : Measurable f) (hg : Measurable g) :
    Integrable (fun z => F z * gs a (f z) (g z)) μ :=
  h.mul_bdd (c := 1) (Measurable.aestronglyMeasurable (by unfold gs; fun_prop)) (.of_forall fun z => by
    --> ⊢ ‖gs a (f z) (g z)‖ ≤ 1
    rw [Real.norm_of_nonneg (gs_pos _ _ _).le]; /-> ⊢ gs a (f z) (g z) ≤ 1 -/ exact gs_le ha _ _)
def Kf (a : ℝ) (f g : Fn) := ∫ z : Space × Space, f z.1 * (g z.2 * gs a z.1 z.2)
lemma hKf {a} {f g : Fn} (ha : 0 ≤ a) (hf : Rapid f) (hg : Rapid g) : HI (fun z : Space × Space => f z.1 * (g z.2 * gs a z.1 z.2)) (Kf a f g) := by
  refine .of ?_
  --> ⊢ Integrable (fun z => f z.1 * (g z.2 * gs a z.1 z.2)) volume
  simp only [← mul_assoc]
  --> ⊢ Integrable (fun z => f z.1 * g z.2 * gs a z.1 z.2) volume
  exact int_gs (hf.integrable.mul_prod hg.integrable) ha measurable_fst measurable_snd
lemma Kf_eq {a} {f g : Fn} (ha : 0 ≤ a) (hf : Rapid f) (hg : Rapid g) {u : Fn} (h : ∀ x, HI (fun y => g y * gs a x y) (u x)) : Kf a f g = ip f u :=
  (integral_prod _ (hKf ha hf hg).1).trans (by simp only [integral_const_mul, (h _).2, ip])
lemma hipr {f g : Fn} (hf : Rapid f) (hg : Rapid g) : HI (fun x => f x * g x) (ip f g) := .of (by fun_prop)
structure Bf (B : Fn → Fn → ℝ) : Prop where
  sym : ∀ f g, B f g = B g f
  add : ∀ {f g u}, Rapid f → Rapid g → Rapid u → B (fun x => f x + g x) u = B f u + B g u
  mul : ∀ c f u, B (fun x => c * f x) u = c * B f u
def lc (n : ℕ) (c : ℕ → ℝ) (f : ℕ → Fn) : Fn := fun x => ∑ i ∈ range n, c i * f i x
lemma lc_r (n c) {f : ℕ → Fn} (h : ∀ i, Rapid (f i)) : Rapid (lc n c f) := by unfold lc; fun_prop
lemma lc_t (n c) {f : ℕ → Fn} (h : ∀ i, Trial (f i)) : Trial (lc n c f) := by unfold lc; fun_prop
lemma bf_ip : Bf ip := ⟨ip_comm, fun f g u => ((hipr f u).add (hipr g u)).eq fun _ => add_mul _ _ _,
  fun c f u => by simp only [ip, mul_assoc, integral_const_mul]⟩
lemma bf_K {a} (h : 0 ≤ a) : Bf (Kf a) := ⟨fun f g => (integral_prod_swap _).symm.trans (by
    --> ⊢ ∫ (z : Space × Space), f z.swap.1 * (g z.swap.2 * gs a z.swap.1 z.swap.2) ∂volume.prod volume = Kf a g f
    unfold Kf; congr 1; ext z; simp only [Prod.swap]; rw [gs_comm]; /-> z : Space × Space  ⊢ f z.2 * (g z.1 * gs a z.1 z.2) = g z.1 * (f z.2 * gs a z.1 z.2) -/ ring),
  fun f g u => ((hKf h f u).add (hKf h g u)).eq fun _ => add_mul _ _ _, fun c f u => by simp only [Kf, mul_assoc, integral_const_mul]⟩
namespace Bf
variable {B C : Fn → Fn → ℝ} (h : Bf B) {f g : ℕ → Fn} {u v : Fn}
lemma sum (n) (c : ℕ → ℝ) {B : ℕ → Fn → Fn → ℝ} (h : ∀ i, Bf (B i)) : Bf fun f g => ∑ i ∈ range n, c i * B i f g :=
  ⟨fun f g => by simp only [(h _).sym f g], fun f g u => by simp only [(h _).add f g u, mul_add, sum_add_distrib],
    fun c f u => by simp only [(h _).mul, mul_sum, mul_left_comm]⟩
include h
lemma plus (k : Bf C) : Bf fun f g => B f g + C f g :=
  ⟨fun f g => by rw [h.sym, k.sym], fun f g u => by rw [h.add f g u, k.add f g u]; ring, fun c f u => by rw [h.mul, k.mul]; /-> ⊢ c * B f u + c * C f u = c * (B f u + C f u) -/ ring⟩
lemma lin (n c) (hf : ∀ i, Rapid (f i)) (hu : Rapid u) : B (lc n c f) u = ∑ i ∈ range n, c i * B (f i) u := by
  induction n with
  --> ⊢ B (lc 0 c f) u = ∑ i ∈ range 0, c i * B (f i) u
  | zero => unfold lc; /-> ⊢ B (fun x => ∑ i ∈ range 0, c i * f i x) u = ∑ i ∈ range 0, c i * B (f i) u -/ simpa using h.mul 0 u u
  | succ n k =>
    --> k : B (lc n c f) u = ∑ i ∈ range n, c i * B (f i) u
    --> ⊢ B (lc (n + 1) c f) u = ∑ i ∈ range (n + 1), c i * B (f i) u
    rw [sum_range_succ, ← k, ← h.mul, ← h.add (lc_r _ _ hf) (by fun_prop) hu]; unfold lc; /-> ⊢ B (fun x => ∑ i ∈ range (n + 1), c i * f i x) u = B (fun x => ∑ i ∈ range n, c i * f i x + c n * f n x) u -/ simp only [sum_range_succ]
lemma rin (n c) (hf : ∀ i, Rapid (f i)) (hu : Rapid u) : B u (lc n c f) = ∑ i ∈ range n, c i * B u (f i) := by
  simp only [h.sym u, h.lin n c hf hu]
lemma sq (hu : Rapid u) (hv : Rapid v) : B (fun x => u x + v x) (fun x => u x + v x) = B u u + 2 * B u v + B v v := by
  rw [h.add hu hv (by fun_prop), h.sym u, h.sym v, h.add hu hv hu, h.add hu hv hv, h.sym v u]; /-> ⊢ B u u + B u v + (B u v + B v v) = B u u + 2 * B u v + B v v -/ ring
lemma sm (c) (u : Fn) : B (fun x => c * u x) (fun x => c * u x) = c * c * B u u := by rw [h.mul, h.sym, h.mul, mul_assoc]
lemma q1 (n c) (hf : ∀ i, Rapid (f i)) (hu : Rapid u) : B (fun x => u x + lc n c f x) (fun x => u x + lc n c f x) =
    B u u + ∑ k ∈ range n, c k * (2 * B u (f k) + ∑ l ∈ range n, c l * B (f k) (f l)) := by
  rw [h.sq hu (lc_r _ _ hf), h.rin _ _ hf hu, h.lin _ _ hf (lc_r _ _ hf), add_assoc, mul_sum]
  --> ⊢ B u u + (∑ i ∈ range n, 2 * (c i * B u (f i)) + ∑ i ∈ range n, c i * B (f i) (lc n c f)) = …
  simp only [h.rin _ _ hf (hf _), mul_add, sum_add_distrib, mul_left_comm]
lemma qd (n c) (hf : ∀ i, Rapid (f i)) (hg : ∀ i, Rapid (g i)) : B (lc n c f) (lc n c g) = quad n (fun a b => B (f a) (g b)) c := by
  simp only [h.lin _ _ hf (lc_r _ _ hg), h.rin _ _ hg (hf _), quad, mul_sum]
  --> ⊢ ∑ x ∈ range n, ∑ i ∈ range n, c x * (c i * B (f x) (g i)) = ∑ x ∈ range n, ∑ x_1 ∈ range n, c x * B (f x) (g x_1) * c x_1
  exact sum_congr rfl fun _ _ => sum_congr rfl fun _ _ => by ring
lemma defl (n m x) (d : ℕ → ℕ → ℝ) (hg : ∀ i, Rapid (g i)) (hf : ∀ i, Rapid (f i)) (hu : Rapid u) (o : ∀ k < m, ip (f k) u = 0) :
    ∃ r, Rapid r ∧ ip r u = ∑ a ∈ range n, x a * ip (g a) u ∧ B r r = quad n (fun a b => B (g a) (g b) +
      ∑ k ∈ range m, d a k * (2 * B (g b) (f k) + ∑ l ∈ range m, d b l * B (f k) (f l))) x := by
  have r1 := fun a => lc_r m (d a) hf
  --> r1 : ∀ (a : ℕ), Rapid (lc m (d a) f)
  have r2 := lc_r n x r1
  --> r2 : Rapid (lc n x fun i => lc m (d i) f)
  have r3 := lc_r n x hg
  --> r3 : Rapid (lc n x g)
  refine ⟨fun y => lc n x g y + lc n x (fun a => lc m (d a) f) y, by fun_prop, ?_, ?_⟩
  --> ⊢ ip (fun y => lc n x g y + lc n x (fun a => lc m (d a) f) y) u = ∑ a ∈ range n, x a * ip (g a) u
  · have : ∀ a, ip (lc m (d a) f) u = 0 := fun a => by
      --> a : ℕ  ⊢ ip (lc m (d a) f) u = 0
      rw [bf_ip.lin _ _ hf hu]; /-> ⊢ ∑ i ∈ range m, d a i * ip (f i) u = 0 -/ exact sum_eq_zero fun k hk => by simp [o k (mem_range.1 hk)]
    simp [bf_ip.add r3 r2 hu, bf_ip.lin _ _ r1 hu, bf_ip.lin _ _ hg hu, this]
  --> ⊢ (B (fun y => lc n x g y + lc n x (fun a => lc m (d a) f) y) fun y => lc n x g y + lc n x (fun a => lc m (d a) f) y) = …
  · rw [h.sq r3 r2, h.qd _ _ hg hg, h.sym (lc n x g), h.qd _ _ r1 hg, h.qd _ _ r1 r1]
    --> ⊢ quad n (fun a b => B (g a) (g b)) x + 2 * quad n (fun a b => B (lc m (d a) f) (g b)) x + quad n (fun a b => B (lc m (d a) f) (lc m (d b) f)) x = …
    have : ∀ a b, ∑ k ∈ range m, d a k * (2 * B (g b) (f k) + ∑ l ∈ range m, d b l * B (f k) (f l)) =
        2 * B (lc m (d a) f) (g b) + B (lc m (d a) f) (lc m (d b) f) := fun a b => by
      --> a b : ℕ  ⊢ … = 2 * B (lc m (d a) f) (g b) + B (lc m (d a) f) (lc m (d b) f)
      rw [h.sym _ (g b), h.rin _ _ hf (hg b), h.lin _ _ hf (r1 b), mul_sum]
      --> ⊢ … = ∑ i ∈ range m, 2 * (d a i * B (g b) (f i)) + ∑ i ∈ range m, d a i * B (f i) (lc m (d b) f)
      simp only [h.rin _ _ hf (hf _), mul_add, sum_add_distrib, mul_left_comm]
    simp only [this, quad_add, quad_mul, add_assoc]
lemma cl {F : Comb} (hF : F.Gt 0) (hu : Rapid u) : B F.ev u = F.ap fun p => B p.ev u := h.lin _ _ (fun s => (hF s).trial.rapid) hu
lemma cr {F : Comb} (hF : F.Gt 0) (hu : Rapid u) {v : P3 → ℝ} (k : ∀ p : P3, p.Gt 0 → B u p.ev = v p) : B u F.ev = F.ap v := by
  rw [h.sym, h.cl hF hu]; /-> ⊢ (F.ap fun p => B p.ev u) = F.ap v -/ simp only [Comb.ap, h.sym _ u, k _ (hF _)]
lemma cc {F G : Comb} (hF : F.Gt 0) (hG : G.Gt 0) {v : P3 → P3 → ℝ} (k : ∀ p q : P3, p.Gt 0 → q.Gt 0 → B p.ev q.ev = v p q) :
    B F.ev G.ev = F.ap fun p => G.ap (v p) := by
  rw [h.cl hF hG.trial.rapid]
  --> ⊢ (F.ap fun p => B p.ev G.ev) = F.ap fun p => G.ap (v p)
  exact sum_congr rfl fun s _ => congrArg _ (h.cr hG (hF s).trial.rapid fun q => k _ q (hF s))
end Bf
def GS.B (K : GS) (d : ℝ) (f g : Fn) := ∑ t ∈ range K.n, K.c t * Kf (K.a t) f g + d * ip f g
def GS.P (K : GS) (d : ℝ) (p q : P3) := ∑ t ∈ range K.n, K.c t * p.J q (K.a t) + d * (p.mul q).I
def GS.sy (K : GS) (d s : ℝ) := ∑ t ∈ range K.n, K.c t * √(Real.pi / K.a t) ^ 3 * Real.exp (-(1 / (4 * K.a t)) * s) + d
lemma GS.bf (K : GS) (d) (h : ∀ t, 0 < K.a t) : Bf (K.B d) :=
  (Bf.sum _ _ fun t => bf_K (h t).le).plus (by simpa using Bf.sum 1 (fun _ => d) fun _ => bf_ip)
lemma ip_pp {p q : P3} (hp : p.Gt 0) (hq : q.Gt 0) : ip p.ev q.ev = (p.mul q).I := (hp.m0 hq).hi.eq fun _ => (P3.ev_mul _ _ _).symm
lemma GS.cc (K : GS) (d) (h : ∀ t, 0 < K.a t) {F G : Comb} (hF : F.Gt 0) (hG : G.Gt 0) : K.B d F.ev G.ev = F.ap fun p => G.ap (K.P d p) :=
  (K.bf d h).cc hF hG fun p q hp hq => by
    --> ⊢ K.B d p.ev q.ev = K.P d p q
    simp only [GS.B, GS.P, ip_pp hp hq, Kf, fun t => (P3.hj hp hq le_rfl (g := K.a t) (by linarith [h t])).2]
section
open FourierTransform
def FT (f : Fn) : Space → ℂ := 𝓕 fun x => (f x : ℂ)
lemma FT_eq (f : Fn) (w) : FT f w = ∫ x, Complex.exp (↑(-2 * Real.pi * inner ℝ x w) * Complex.I) * f x := Real.fourier_eq' _ _
lemma ft_sq {f : Fn} (h : Rapid f) : HI (fun w => ‖FT f w‖ ^ 2) (ip f f) := by
  have h1 : Integrable fun x => (f x : ℂ) := h.integrable.ofReal
  have h2 : MemLp (fun x => (f x : ℂ)) 2 := (memLp_two_iff_integrable_sq_norm h1.1).2 (by simp; /-> ⊢ Integrable (fun x => f x ^ 2) volume -/ fun_prop)
  have e : (𝓕 (h2.toLp _) : Lp ℂ 2 (volume : Measure Space)) =ᵐ[volume] FT f := by
    refine ae_eq_of_integral_contDiff_smul_eq ((Lp.memLp _).locallyIntegrable (by norm_num))
      (VectorFourier.fourierIntegral_continuous Real.continuous_fourierChar continuous_inner h1).locallyIntegrable fun g hg hc => ?_
    --> g : Space → ℝ;  hg : ContDiff ℝ (↑⊤) g;  hc : HasCompactSupport g
    --> ⊢ ∫ (x : Space), g x • ↑↑(𝓕 (MemLp.toLp (fun x => ↑(f x)) h2)) x = ∫ (x : Space), g x • FT f x
    let φ : SchwartzMap Space ℂ := (hc.comp_left (g := Complex.ofReal) rfl).toSchwartzMap (Complex.ofRealCLM.contDiff.comp hg)
    have a := congrArg (· φ) (Lp.fourier_toTemperedDistribution_eq (h2.toLp _))
    --> a : (𝓕 (Lp.toTemperedDistribution (MemLp.toLp (fun x => ↑(f x)) h2))) φ = (Lp.toTemperedDistribution (𝓕 (MemLp.toLp (fun x => ↑(f x)) h2))) φ
    simp only [TemperedDistribution.fourier_apply, Lp.toTemperedDistribution_apply] at a
    --> a : ∫ (x : Space), (𝓕 φ) x • ↑↑(MemLp.toLp (fun x => ↑(f x)) h2) x = ∫ (x : Space), φ x • ↑↑… x
    have b := VectorFourier.integral_fourierIntegral_smul_eq_flip (L := innerₗ Space) Real.continuous_fourierChar continuous_inner (φ.integrable (μ := volume)) h1
    --> b : ∫ (ξ : Space), VectorFourier.fourierIntegral 𝐞 volume (innerₗ Space) (⇑φ) ξ • ↑(f ξ) ∂volume = ∫ (x : Space), φ x • VectorFourier.fourierIntegral 𝐞 volume (innerₗ Space).flip (fun x => ↑(f x)) x ∂volume
    rw [flip_innerₗ] at b
    --> b : … = ∫ (x : Space), φ x • VectorFourier.fourierIntegral 𝐞 volume (innerₗ Space) (fun x => ↑(f x)) x ∂volume
    simp only [Complex.real_smul]
    --> ⊢ ∫ (x : Space), ↑(g x) * ↑↑(𝓕 (MemLp.toLp (fun x => ↑(f x)) h2)) x = ∫ (x : Space), ↑(g x) * FT f x
    refine a.symm.trans (.trans (integral_congr_ae ?_) b)
    --> ⊢ (fun x => (𝓕 φ) x • ↑↑(MemLp.toLp (fun x => ↑(f x)) h2) x) =ᵐ[volume] fun a => VectorFourier.fourierIntegral 𝐞 volume (innerₗ Space) (⇑φ) a • ↑(f a)
    filter_upwards [h2.coeFn_toLp] with x hx
    --> x : Space;  hx : ↑↑(MemLp.toLp (fun x => ↑(f x)) h2) x = ↑(f x)
    --> ⊢ … = VectorFourier.fourierIntegral 𝐞 volume (innerₗ Space) (⇑φ) x • ↑(f x)
    rw [hx]; /-> ⊢ (𝓕 φ) x • ↑(f x) = VectorFourier.fourierIntegral 𝐞 volume (innerₗ Space) (⇑φ) x • ↑(f x) -/ rfl
  --> e : ↑↑(𝓕 (MemLp.toLp (fun x => ↑(f x)) h2)) =ᵐ[volume] FT f
  refine ⟨((Lp.memLp _).ae_eq e).norm.integrable_sq, ?_⟩
  --> ⊢ ∫ (x : Space), (fun w => ‖FT f w‖ ^ 2) x = ip f f
  have n : ∀ (F : Lp ℂ 2 (volume : Measure Space)) (G : Space → ℂ), F =ᵐ[volume] G → ∫ x, ‖G x‖ ^ 2 = ‖F‖ ^ 2 := fun F G e => by
    --> F : ↥(Lp ℂ 2 volume);  G : Space → ℂ;  e : ↑↑F =ᵐ[volume] G  ⊢ ∫ (x : Space), ‖G x‖ ^ 2 = ‖F‖ ^ 2
    rw [← real_inner_self_eq_norm_sq F, L2.inner_def]
    --> ⊢ ∫ (x : Space), ‖G x‖ ^ 2 = ∫ (a : Space), inner ℝ (↑↑F a) (↑↑F a)
    exact integral_congr_ae (e.mono fun x hx => by simp only [hx, real_inner_self_eq_norm_sq])
  rw [n _ _ e, Lp.norm_fourier_eq, ← n _ _ h2.coeFn_toLp]; /-> ⊢ ∫ (x : Space), ‖↑(f x)‖ ^ 2 = ip f f -/ simp [ip, sq]
lemma ft_ip {f g : Fn} (h : Rapid f) (k : Rapid g) : HI (fun w => 2 * inner ℝ (FT f w) (FT g w)) (2 * ip f g) := by
  have e : FT (fun x => f x + g x) = FT f + FT g := by
    unfold FT; push_cast
    --> ⊢ (𝓕 fun x => ↑(f x) + ↑(g x)) = (𝓕 fun x => ↑(f x)) + 𝓕 fun x => ↑(g x)
    exact VectorFourier.fourierIntegral_add Real.continuous_fourierChar continuous_inner h.integrable.ofReal k.integrable.ofReal
  exact (((ft_sq (f := fun x => f x + g x) (by fun_prop)).sub (ft_sq h)).sub (ft_sq k)).cg
    (fun w => by rw [e, Pi.add_apply, norm_add_sq_real]; ring) (by rw [bf_ip.sq h k]; /-> ⊢ 2 * ip f g = ip f f + 2 * ip f g + ip g g - ip f f - ip g g -/ ring)
lemma ft_K {f : Fn} (h : Rapid f) {a} (ha : 0 < a) :
    HI (fun w => √(Real.pi / a) ^ 3 * Real.exp (-(1 / (4 * a)) * (2 * Real.pi * ‖w‖) ^ 2) * ‖FT f w‖ ^ 2) (Kf a f f) := by
  obtain ⟨b, eb⟩ : ∃ b, b = Real.pi ^ 2 / a := ⟨_, rfl⟩
  have hb : 0 < b := by rw [eb]; /-> ⊢ 0 < Real.pi ^ 2 / a -/ positivity
  have g : Integrable fun w : Space => gs b w 0 := ((P3.gt_gau hb 0).hi.cg fun x => (P3.ev_gau _ _ _).symm).1
  have i := int_gs (ft_sq h).1 hb.le measurable_id (measurable_const (a := 0))
  --> i : Integrable (fun z => ‖FT f z‖ ^ 2 * gs b (id z) 0) volume
  refine ((HI.of i).mul (√(Real.pi / a) ^ 3)).cg (fun w => by simp only [gs, eb, id, sub_zero]; ring_nf) ?_
  --> ⊢ Kf a f f = √(Real.pi / a) ^ 3 * ∫ (x : Space), ‖FT f x‖ ^ 2 * gs b (id x) 0
  have s := integral_integral_swap (μ := volume) (ν := volume) (f := fun (w : Space) (z : Space × Space) =>
    Complex.exp (↑(-2 * Real.pi * inner ℝ w (z.1 - z.2)) * Complex.I) * ((gs b w 0 * (f z.1 * f z.2) : ℝ) : ℂ))
    ((g.mul_prod (h.integrable.mul_prod h.integrable)).ofReal.bdd_mul (c := 1) (Continuous.aestronglyMeasurable (by fun_prop))
      (.of_forall fun z => (Complex.norm_exp_ofReal_mul_I _).le))
  --> s : ∫ (x : Space) (y : Space × Space), Complex.exp (↑(-2 * Real.pi * inner ℝ x (y.1 - y.2)) * Complex.I) * ↑(gs b x 0 * (f y.1 * f y.2)) = ∫ (y : Space × Space) (x : Space), Complex.exp (↑(-2 * Real.pi * inner ℝ x (y.1 - y.2)) * Complex.I) * ↑(gs b x 0 * (f y.1 * f y.2))
  have e : ((∫ w, ‖FT f w‖ ^ 2 * gs b w 0 : ℝ) : ℂ) = ((√(Real.pi / b) ^ 3 * Kf a f f : ℝ) : ℂ) := by
    rw [Kf, ← integral_const_mul, ← integral_complex_ofReal, ← integral_complex_ofReal]
    --> ⊢ ∫ (x : Space), ↑(‖FT f x‖ ^ 2 * gs b x 0) = ∫ (x : Space × Space), ↑(√(Real.pi / b) ^ 3 * (f x.1 * (f x.2 * gs a x.1 x.2)))
    refine .trans ?_ (s.trans ?_) <;> refine integral_congr_ae (.of_forall fun w => ?_) <;> dsimp only
    --> w : Space
    --> ⊢ ↑(‖FT f w‖ ^ 2 * gs b w 0) = ∫ (y : Space × Space), Complex.exp (↑(-2 * Real.pi * inner ℝ w (y.1 - y.2)) * Complex.I) * ↑(gs b w 0 * (f y.1 * f y.2))
    · rw [Complex.ofReal_mul, Complex.ofReal_pow, ← Complex.mul_conj', FT_eq, ← integral_conj, ← integral_prod_mul, ← integral_mul_const]
      --> ⊢ ∫ (a : Space × Space), Complex.exp (↑(-2 * Real.pi * inner ℝ a.1 w) * Complex.I) * ↑(f a.1) * (starRingEnd ℂ) (Complex.exp (↑(-2 * Real.pi * inner ℝ a.2 w) * Complex.I) * ↑(f a.2)) * ↑(gs b w 0) ∂volume.prod volume = …
      refine integral_congr_ae (.of_forall fun z => ?_)
      --> z : Space × Space  ⊢ (fun a => …) z = (fun y => …) z
      simp only [map_mul, ← Complex.exp_conj, Complex.conj_ofReal, Complex.conj_I]
      --> ⊢ Complex.exp (↑(-2 * Real.pi * inner ℝ z.1 w) * Complex.I) * ↑(f z.1) * (Complex.exp (↑(-2 * Real.pi * inner ℝ z.2 w) * -Complex.I) * ↑(f z.2)) * ↑(gs b w 0) = Complex.exp (↑(-2 * Real.pi * inner ℝ w (z.1 - z.2)) * Complex.I) * ↑(gs b w 0 * (f z.1 * f z.2))
      rw [mul_mul_mul_comm, ← Complex.exp_add, inner_sub_right, real_inner_comm w, real_inner_comm w]; push_cast; /-> ⊢ Complex.exp (-2 * ↑Real.pi * ↑(inner ℝ w z.1) * Complex.I + -2 * ↑Real.pi * ↑(inner ℝ w z.2) * -Complex.I) * (↑(f z.1) * ↑(f z.2)) * ↑(gs b w 0) = Complex.exp (-2 * ↑Real.pi * (↑(inner ℝ w z.1) - ↑(inner ℝ w z.2)) * Complex.I) * (↑(gs b w 0) * (↑(f z.1) * ↑(f z.2))) -/ ring_nf
    --> w : Space × Space
    --> ⊢ ∫ (x : Space), Complex.exp (↑(-2 * Real.pi * inner ℝ x (w.1 - w.2)) * Complex.I) * ↑(gs b x 0 * (f w.1 * f w.2)) = ↑(√(Real.pi / b) ^ 3 * (f w.1 * (f w.2 * gs a w.1 w.2)))
    · have := fourier_gaussian_innerProductSpace (b := (b : ℂ)) (by simpa) (w.1 - w.2)
      --> this : 𝓕 (fun v => Complex.exp (-↑b * ↑‖v‖ ^ 2)) (w.1 - w.2) = (↑Real.pi / ↑b) ^ (↑(Module.finrank ℝ Space) / 2) * Complex.exp (-↑Real.pi ^ 2 * ↑‖w.1 - w.2‖ ^ 2 / ↑b)
      rw [Real.fourier_eq'] at this
      --> this : ∫ (v : Space), Complex.exp (↑(-2 * Real.pi * inner ℝ v (w.1 - w.2)) * Complex.I) • Complex.exp (-↑b * ↑‖v‖ ^ 2) = …
      have p : ((Real.pi : ℂ) / b) ^ ((Module.finrank ℝ Space : ℂ) / 2) = ((√(Real.pi / b) ^ 3 : ℝ) : ℂ) := by
        rw [Real.sqrt_eq_rpow, ← Real.rpow_mul_natCast (by positivity), Complex.ofReal_cpow (by positivity)]; simp; /-> ⊢ (↑Real.pi / ↑b) ^ (3 / 2) = (↑Real.pi / ↑b) ^ (2⁻¹ * 3) -/ ring_nf
      have q : -(Real.pi : ℂ) ^ 2 * ‖w.1 - w.2‖ ^ 2 / b = -a * ‖w.1 - w.2‖ ^ 2 := by
        have := Complex.ofReal_ne_zero.2 Real.pi_ne_zero
        --> this : ↑Real.pi ≠ 0
        rw [eb]; push_cast; /-> ⊢ -↑Real.pi ^ 2 * ↑‖w.1 - w.2‖ ^ 2 / (↑Real.pi ^ 2 / ↑a) = -↑a * ↑‖w.1 - w.2‖ ^ 2 -/ field_simp
      rw [p, q] at this
      --> this : … = ↑(√(Real.pi / b) ^ 3) * Complex.exp (-↑a * ↑‖w.1 - w.2‖ ^ 2)
      refine .trans ?_ ((congrArg (· * (f w.1 * f w.2 : ℂ)) this).trans (by simp only [gs]; push_cast; /-> ⊢ ↑√(Real.pi / b) ^ 3 * Complex.exp (-↑a * ↑‖w.1 - w.2‖ ^ 2) * (↑(f w.1) * ↑(f w.2)) = ↑√(Real.pi / b) ^ 3 * (↑(f w.1) * (↑(f w.2) * Complex.exp (-↑a * ↑‖w.1 - w.2‖ ^ 2))) -/ ring))
      --> ⊢ … = (∫ (v : Space), Complex.exp (↑(-2 * Real.pi * inner ℝ v (w.1 - w.2)) * Complex.I) • Complex.exp (-↑b * ↑‖v‖ ^ 2)) * (↑(f w.1) * ↑(f w.2))
      simp only [← integral_mul_const]; congr 1; ext x; simp only [gs, sub_zero, smul_eq_mul]; push_cast; /-> x : Space  ⊢ Complex.exp (-2 * ↑Real.pi * ↑(inner ℝ x (w.1 - w.2)) * Complex.I) * (Complex.exp (-↑b * ↑‖x‖ ^ 2) * (↑(f w.1) * ↑(f w.2))) = Complex.exp (-2 * ↑Real.pi * ↑(inner ℝ x (w.1 - w.2)) * Complex.I) * Complex.exp (-↑b * ↑‖x‖ ^ 2) * (↑(f w.1) * ↑(f w.2)) -/ ring
  simp only [id]
  --> ⊢ Kf a f f = √(Real.pi / a) ^ 3 * ∫ (x : Space), ‖FT f x‖ ^ 2 * gs b x 0
  rw [Complex.ofReal_injective e, ← mul_assoc, ← mul_pow, ← Real.sqrt_mul (by positivity), show Real.pi / a * (Real.pi / b) = 1 by rw [eb]; field_simp]; /-> ⊢ Kf a f f = √1 ^ 3 * Kf a f f -/ simp
lemma ft_B (K : GS) (d) (h : ∀ t, 0 < K.a t) {f : Fn} (hf : Rapid f) : HI (fun w => K.sy d ((2 * Real.pi * ‖w‖) ^ 2) * ‖FT f w‖ ^ 2) (K.B d f f) :=
  ((HI.lin K.n K.c fun t => ft_K hf (h t)).add ((ft_sq hf).mul d)).cg fun w => by simp only [GS.sy, add_mul, sum_mul, mul_assoc]
lemma ft_gr {f : Fn} (h : Test f) : HI (fun w => (2 * Real.pi * ‖w‖) ^ 2 * ‖FT f w‖ ^ 2) (∫ x, gradSq f x) := by
  let φ : SchwartzMap Space ℂ := (h.compact.comp_left (g := Complex.ofReal) rfl).toSchwartzMap (Complex.ofRealCLM.contDiff.comp h.smooth)
  have e : ∀ v w, FT (pd v f) w = 2 * Real.pi * Complex.I * (inner ℝ w v * FT f w) := fun v w => by
    --> v w : Space  ⊢ FT (pd v f) w = 2 * ↑Real.pi * Complex.I * (↑(inner ℝ w v) * FT f w)
    have := congrArg (· w) (SchwartzMap.fourier_lineDerivOp_eq φ v)
    --> this : (𝓕 (LineDeriv.lineDerivOp v φ)) w = ((2 * ↑Real.pi * Complex.I) • (SchwartzMap.smulLeftCLM ℂ fun x => inner ℝ x v) (𝓕 φ)) w
    have t : (fun w : Space => inner ℝ w v).HasTemperateGrowth := by fun_prop
    simp only [SchwartzMap.smul_apply, SchwartzMap.smulLeftCLM_apply_apply t, SchwartzMap.fourier_coe, Complex.real_smul] at this
    --> this : 𝓕 (⇑(LineDeriv.lineDerivOp v φ)) w = (2 * ↑Real.pi * Complex.I) • (↑(inner ℝ w v) * 𝓕 (⇑φ) w)
    refine .trans ?_ this
    --> ⊢ FT (pd v f) w = 𝓕 (⇑(LineDeriv.lineDerivOp v φ)) w
    unfold FT; refine congrFun (congrArg _ (funext fun x => ?_)) _
    --> x : Space  ⊢ ↑(pd v f x) = (LineDeriv.lineDerivOp v φ) x
    rw [SchwartzMap.lineDerivOp_apply_eq_fderiv]
    --> ⊢ ↑(pd v f x) = (fderiv ℝ (⇑φ) x) v
    exact (congrArg (· v) (Complex.ofRealCLM.hasFDerivAt.comp x (h.smooth.differentiable (by simp) x).hasFDerivAt).fderiv).symm
  have r := fun k => (h.pd (unit k)).trial.rapid
  --> r : ∀ (k : Fin 3), Rapid (pd (unit k) f)
  refine (HI.sum (s := univ) fun k _ => ft_sq (r k)).cg (fun w => ?_) ((HI.sum (s := univ) fun k _ => hipr (r k) (r k)).eq fun x => by simp [gradSq, sq])
  --> w : Space  ⊢ (2 * Real.pi * ‖w‖) ^ 2 * ‖FT f w‖ ^ 2 = ∑ i, ‖FT (pd (unit i) f) w‖ ^ 2
  simp [e, mul_pow, EuclideanSpace.norm_sq_eq w, unit, EuclideanSpace.inner_single_right, Fin.sum_univ_three]; /-> ⊢ 2 ^ 2 * Real.pi ^ 2 * (w.ofLp 0 ^ 2 + w.ofLp 1 ^ 2 + w.ofLp 2 ^ 2) * ‖FT f w‖ ^ 2 = 2 ^ 2 * Real.pi ^ 2 * (w.ofLp 0 ^ 2 * ‖FT f w‖ ^ 2) + 2 ^ 2 * Real.pi ^ 2 * (w.ofLp 1 ^ 2 * ‖FT f w‖ ^ 2) + 2 ^ 2 * Real.pi ^ 2 * (w.ofLp 2 ^ 2 * ‖FT f w‖ ^ 2) -/ ring
end
lemma dens_le {q : Fn} (hq : Trial q) {a b c : Fn} (ha : Weight a) (hb : Weight b) (hc : Weight c) (P : ℝ → ℝ → ℝ → ℝ)
    (hP : Continuous fun z : ℝ × ℝ × ℝ => P z.1 z.2.1 z.2.2)
    (h : ∀ q, Test q → 0 ≤ P (∫ x, a x * gradSq q x) (∫ x, b x * q x ^ 2) (ip c q)) : 0 ≤ P (∫ x, a x * gradSq q x) (∫ x, b x * q x ^ 2) (ip c q) := by
  obtain ⟨F, k⟩ := hq.exists_approximates
  --> F : ℕ → Space → ℝ;  k : Approximates F q
  exact ge_of_tendsto' ((hP.tendsto _).comp ((k.gradSq.integral_mul ha).prodMk_nhds ((k.value.sq.integral_mul hb).prodMk_nhds (k.value.integral_mul hc)))) fun n => h _ (k.test n)
theorem four (K L : GS) (d e θ κ : ℝ) (hK : ∀ t, 0 < K.a t) (hL : ∀ t, 0 < L.a t) (pK : ∀ s, 0 < K.sy d s) (pL : ∀ s, 0 < L.sy e s)
    (H : ∀ r : ℝ, 0 < r → K.sy d (r ^ 2) + L.sy e (r ^ 2) ≤ K.sy d (r ^ 2) * L.sy e (r ^ 2) * (θ * r ^ 2 + κ))
    {g h q : Fn} (hg : Rapid g) (hh : Rapid h) (hq : Trial q) :
    0 ≤ θ * (∫ x, gradSq q x) + κ * ip q q + 2 * (ip g q + ip h q) + K.B d g g + L.B e h h := by
  have := dens_le hq (a := fun _ => 1) (b := fun _ => 1) (c := fun x => g x + h x) (by fun_prop) (by fun_prop) (by fun_prop)
    (fun x y z => θ * x + κ * y + 2 * z + K.B d g g + L.B e h h) (by fun_prop) fun q hq => ?_
  --> this : 0 ≤ ((θ * ∫ (x : Space), 1 * gradSq q x) + κ * ∫ (x : Space), 1 * q x ^ 2) + 2 * ip (fun x => g x + h x) q + K.B d g g + L.B e h h
  · rw [bf_ip.add hg hh hq.rapid] at this; /-> this : 0 ≤ … + 2 * (ip g q + ip h q) + K.B d g g + L.B e h h -/ simpa only [one_mul, sq, ip] using this
  --> hq✝ : Trial q✝;  hq : Test q
  --> ⊢ 0 ≤ ((θ * ∫ (x : Space), 1 * gradSq q x) + κ * ∫ (x : Space), 1 * q x ^ 2) + 2 * ip (fun x => g x + h x) q + K.B d g g + L.B e h h
  have r := hq.trial.rapid
  --> r : Rapid q
  have i := (((((ft_gr hq).mul θ).add ((ft_sq r).mul κ)).add ((ft_ip hg r).add (ft_ip hh r))).add (ft_B K d hK hg)).add (ft_B L e hL hh)
  --> i : HI (fun x => θ * ((2 * Real.pi * ‖x‖) ^ 2 * ‖FT q x‖ ^ 2) + κ * ‖FT q x‖ ^ 2 + (2 * inner ℝ (FT g x) (FT q x) + 2 * inner ℝ (FT h x) (FT q x)) + K.sy d ((2 * Real.pi * ‖x‖) ^ 2) * ‖FT g x‖ ^ 2 + L.sy e ((2 * Real.pi * ‖x‖) ^ 2) * ‖FT h x‖ ^ 2) ((θ * ∫ (x : Space), gradSq q x) + κ * ip q q + (2 * ip g q + 2 * ip h q) + K.B d g g + L.B e h h)
  have := (i.mul 0).le_ae i ?_
  --> this : 0 * ((θ * ∫ (x : Space), gradSq q x) + κ * ip q q + (2 * ip g q + 2 * ip h q) + K.B d g g + L.B e h h) ≤ (θ * ∫ (x : Space), gradSq q x) + κ * ip q q + (2 * ip g q + 2 * ip h q) + K.B d g g + L.B e h h
  · rw [bf_ip.add hg hh r, mul_add 2]; /-> ⊢ 0 ≤ … + (2 * ip g q + 2 * ip h q) + K.B d g g + L.B e h h -/ simpa only [one_mul, sq, ip, zero_mul] using this
  filter_upwards [volume.ae_ne (0 : Space)] with w hw
  --> w : Space;  hw : w ≠ 0  ⊢ (long)
  have H := H (2 * Real.pi * ‖w‖) (by positivity)
  --> H : K.sy d ((2 * Real.pi * ‖w‖) ^ 2) + L.sy e ((2 * Real.pi * ‖w‖) ^ 2) ≤ K.sy d ((2 * Real.pi * ‖w‖) ^ 2) * L.sy e ((2 * Real.pi * ‖w‖) ^ 2) * (θ * (2 * Real.pi * ‖w‖) ^ 2 + κ)
  --> ⊢ (long)
  generalize (2 * Real.pi * ‖w‖) ^ 2 = s at *
  --> s : ℝ;  H : K.sy d s + L.sy e s ≤ K.sy d s * L.sy e s * (θ * s + κ)
  --> ⊢ 0 * (θ * (s * ‖FT q w‖ ^ 2) + κ * ‖FT q w‖ ^ 2 + (2 * inner ℝ (FT g w) (FT q w) + 2 * inner ℝ (FT h w) (FT q w)) + K.sy d s * ‖FT g w‖ ^ 2 + L.sy e s * ‖FT h w‖ ^ 2) ≤ θ * (s * ‖FT q w‖ ^ 2) + κ * ‖FT q w‖ ^ 2 + (2 * inner ℝ (FT g w) (FT q w) + 2 * inner ℝ (FT h w) (FT q w)) + K.sy d s * ‖FT g w‖ ^ 2 + L.sy e s * ‖FT h w‖ ^ 2
  have c : ∀ (x y : ℂ) (G : ℝ), 0 < G → 0 ≤ 1 / G * ‖y‖ ^ 2 + 2 * inner ℝ x y + G * ‖x‖ ^ 2 := fun x y G p => by
    --> x y : ℂ;  G : ℝ;  p : 0 < G  ⊢ 0 ≤ 1 / G * ‖y‖ ^ 2 + 2 * inner ℝ x y + G * ‖x‖ ^ 2
    have : 0 ≤ ‖G • x + y‖ ^ 2 / G := by positivity
    rw [norm_add_sq_real, real_inner_smul_left, norm_smul, Real.norm_of_nonneg p.le] at this
    --> this : 0 ≤ ((G * ‖x‖) ^ 2 + 2 * (G * inner ℝ x y) + ‖y‖ ^ 2) / G
    refine this.trans_eq ?_; field_simp; /-> ⊢ G * (G * ‖x‖ ^ 2 + 2 * inner ℝ x y) + ‖y‖ ^ 2 = ‖y‖ ^ 2 + G * 2 * inner ℝ x y + G ^ 2 * ‖x‖ ^ 2 -/ ring
  have u : 1 / K.sy d s + 1 / L.sy e s ≤ θ * s + κ := by
    rw [div_add_div _ _ (pK s).ne' (pL s).ne', div_le_iff₀ (mul_pos (pK s) (pL s))]; /-> ⊢ 1 * L.sy e s + K.sy d s * 1 ≤ (θ * s + κ) * (K.sy d s * L.sy e s) -/ linarith
  linarith [c (FT g w) (FT q w) _ (pK s), c (FT h w) (FT q w) _ (pL s), mul_le_mul_of_nonneg_right u (sq_nonneg ‖FT q w‖)]
end
end

-- Module Sys
section
noncomputable section
open QM Numerics Finset Function
def nR (c : ℕ) : Space := !₂[nX c 0, nX c 1, nX c 2]
lemma nZ_p (c) : 0 < nZ c := by unfold nZ; split_ifs <;> norm_num
lemma nuc_eq : nuclei = nucleiOf 6 nZ nX := by
  simp [nuclei, nucleiOf, List.range_succ, nZ, nX]
def vn (y : Space) := ∑ c ∈ range 6, nZ c / ‖y - nR c‖
lemma mass_eq (i) : particles.mass i = 1 := by fin_cases i <;> rfl
lemma pot_eq : particles.potential = fun x => (∑ i, ∑ j ∈ univ.erase i, 1 / ‖x i - x j‖) / 2 - ∑ i, vn (x i) + enuc := by
  ext x
  --> x : Fin 19 → Space
  --> ⊢ particles.potential x = (∑ i, ∑ j ∈ univ.erase i, 1 / ‖x i - x j‖) / 2 - ∑ i, vn (x i) + enuc
  have c : (![-1, -1, -1, -1, -1, -1, -1, -1, -1, -1, -1, -1, -1, -1, -1, -1, -1, -1, -1] : Fin 19 → ℝ) = fun _ => -1 := by
    ext i; /-> i : Fin (Nat.succ 18)  ⊢ ![-1, -1, -1, -1, -1, -1, -1, -1, -1, -1, -1, -1, -1, -1, -1, -1, -1, -1, -1] i = -1 -/ fin_cases i <;> rfl
  --> c : ![-1, -1, -1, -1, -1, -1, -1, -1, -1, -1, -1, -1, -1, -1, -1, -1, -1, -1, -1] = fun x => -1
  have e : ∑ i, ∑ j ∈ univ.erase i, 1 / ‖x i - x j‖ = ∑ i, ∑ j ∈ Iio i, 1 / ‖x i - x j‖ + ∑ i, ∑ j ∈ Ioi i, 1 / ‖x j - x i‖ := by
    rw [← sum_add_distrib]
    --> ⊢ … = ∑ x_1, (∑ j < x_1, 1 / ‖x x_1 - x j‖ + ∑ j > x_1, 1 / ‖x j - x x_1‖)
    refine sum_congr rfl fun i _ => ?_
    --> i : Fin 19;  x✝ : i ∈ univ
    --> ⊢ ∑ j ∈ univ.erase i, 1 / ‖x i - x j‖ = ∑ j < i, 1 / ‖x i - x j‖ + ∑ j > i, 1 / ‖x j - x i‖
    simp only [norm_sub_rev _ (x i)]
    --> ⊢ ∑ j ∈ univ.erase i, 1 / ‖x i - x j‖ = ∑ j < i, 1 / ‖x i - x j‖ + ∑ x_1 > i, 1 / ‖x i - x x_1‖
    rw [← sum_union (disjoint_Ioi_Iio i).symm]; congr 1; ext j; /-> j : Fin 19  ⊢ j ∈ univ.erase i ↔ j ∈ Iio i ∪ Ioi i -/ simp
  rw [e, sum_comm' (t := fun i => Ioi i) (t' := univ) (s' := fun i => Iio i) (by simp)]
  --> ⊢ particles.potential x = (∑ i, ∑ j < i, 1 / ‖x i - x j‖ + ∑ y, ∑ x_1 < y, 1 / ‖x y - x x_1‖) / 2 - ∑ i, vn (x i) + enuc
  simp only [particles, moving, c, nuc_eq, sum_nucleiOf, nuclearRepulsion_nucleiOf, sum_add_distrib, neg_mul, one_mul, neg_neg, neg_div, sum_neg_distrib, vn, nR, enuc]
  ring
lemma mild : Mild particles.potential := by
  unfold particles moving; fun_prop
lemma reg : Regular particles := mild.regular (by simp [mass_eq]) (sector_labels _ _)
lemma allowed (ψ) : particles.Allowed ψ ↔ ∀ i j, i ≠ j → ∀ x, ψ (x ∘ Equiv.swap i j) = ψ x := by
  have c : (![0, 0, 0, 0, 0, 0, 0, 0, 0, 0, 0, 0, 0, 0, 0, 0, 0, 0, 0] : Fin 19 → ℕ) = fun _ => 0 := by
    ext i; fin_cases i <;> rfl
  simp only [particles, moving, c]; simp
lemma ae_gen : ∀ᵐ x : Config 19, (∀ i c, x i ≠ nR c) ∧ ∀ i j, i ≠ j → x i ≠ x j := by
  filter_upwards [ae_distinct (N := 19), ae_all_iff.2 fun c : ℕ => ae_all_iff.2 (ae_particle (N := 19) (volume.ae_ne (nR c)))] with x a b
  --> x : Config 19;  a : ∀ (i j : Fin 19), i ≠ j → x i ≠ x j;  b : ∀ (i : ℕ) (i_1 : Fin 19), x i_1 ≠ nR i
  exact ⟨fun i c => b c i, fun i j h => by first | exact a i j h | exact a.ne h⟩
lemma en_eq {ψ : Config 19 → ℝ} (h : Trial ψ) : HI (fun x => particles.potential x * ψ x ^ 2)
    (particles.energy ψ - (∑ i, ∫ x, gradSqOf i ψ x) / 2) := by
  have := mild.weight
  --> this : Weight particles.potential
  refine ⟨by fun_prop, ?_⟩
  --> ⊢ ∫ (x : Fin 19 → Space), … x = particles.energy ψ - …
  rw [energy_eq this h]; /-> ⊢ … = (∑ i, (∫ (x : Config 19), gradSqOf i ψ x) / (2 * particles.mass i) + ∫ (x : Fin 19 → Space), particles.potential x * ψ x ^ 2) - … -/ simp [mass_eq, sum_div]
end
end

-- Module Fam
def Fam.Facts : Prop :=
  (∀ «F» : ℕ, «F» < (7 : ℕ) → (((0 : ℕ) < (Numerics.«f_np» «F»)) ∧ (∀ «i» : ℕ, «i» < (Numerics.«f_np» «F») → (∀ «j» : ℕ, «j» < (Numerics.«f_np» «F») → (∀ «k» : ℕ, «k» < (3 : ℕ) → ((Numerics.«f_ok» «F» «k» (Numerics.«f_pe» «F» «k» «i») (Numerics.«f_pe» «F» «k» «j») … (the rest restates the numerics in Lean)
section
noncomputable section
open QM Numerics Finset
lemma pz_p (x) : 0 < pz x := lt_max_of_lt_right (by norm_num)
lemma sA_p (s) : 0 < sA s := lt_max_of_lt_right (by norm_num)
def pr1 (F k e : ℕ) : P1 := ⟨f_en F k e, eA F k e, eB F k e, eC F k e⟩
def pr (F i : ℕ) : P3 := ⟨pr1 F 0 (f_pe F 0 i), pr1 F 1 (f_pe F 1 i), pr1 F 2 (f_pe F 2 i)⟩
def qr1 (F k e : ℕ) : P1 := ⟨f_qn F k e, qA F k e, qB F k e, qC F k e⟩
def qr (F i : ℕ) : P3 := ⟨qr1 F 0 (f_qe F 0 i), qr1 F 1 (f_qe F 1 i), qr1 F 2 (f_qe F 2 i)⟩
def fm (F a : ℕ) : Comb := ⟨f_n F a, f_c F a, fun s => pr F (fi F a s)⟩
lemma fm_g (F a) : (fm F a).Gt 0 := fun _ => ⟨sA_p _, sA_p _, sA_p _⟩
def ff (a : ℕ) : Fn := (fm 0 a).ev
@[fun_prop] lemma ff_t (a) : Trial (ff a) := (fm_g _ _).trial
lemma ff_r (a) : Rapid (ff a) := (ff_t a).rapid
lemma gS_eq (a b) : ip (ff a) (ff b) = gS a b := (Comb.hS (fm_g 0 a) (fm_g 0 b)).2
lemma gS_sy (a b) : gS a b = gS b a := by rw [← gS_eq, ip_comm, gS_eq]
lemma ite10 {p : Prop} [Decidable p] (h : (if p then 1 else 0) = 1) : p := by by_contra k; simp [k] at h
lemma fm_mul (h : Fam.Facts) {F} (hF : F < 7) (a s b t) : (pr F (fi F a s)).mul (pr F (fi F b t)) = qr F (f_qi F (fi F a s) (fi F b t)) := by
  obtain ⟨p, q⟩ := h.1 F hF
  --> p : 0 < f_np F
  --> q : ∀ i < f_np F, ∀ j < f_np F, ∀ k < 3, f_ok F k (f_pe F k i) (f_pe F k j) (f_qe F k (f_qi F i j)) = 1
  have q := q (fi F a s) (Nat.mod_lt _ p) (fi F b t) (Nat.mod_lt _ p)
  --> q : ∀ k < 3, f_ok F k (f_pe F k (fi F a s)) (f_pe F k (fi F b t)) (f_qe F k (f_qi F (fi F a s) (fi F b t))) = 1
  have e {k e f q} (h : f_ok F k e f q = 1) : (pr1 F k e).mul (pr1 F k f) = qr1 F k q := by
    obtain ⟨a, ⟨b, c⟩ | ⟨b, c⟩⟩ := ite10 h <;> simp only [P1.mul, pr1, qr1, qA, qB, qC, eA, eB, eC, a, b, c, add_comm]
  simp only [P3.mul, pr, qr, e (q 0 (by omega)), e (q 1 (by omega)), e (q 2 (by omega))]
lemma fm_a2 (h : Fam.Facts) {F} (hF : F < 7) (a b L) : (fm F a).a2 (fm F b) L =
    ∑ s ∈ range (f_n F a), f_c F a s * ∑ t ∈ range (f_n F b), f_c F b t * L (qr F (f_qi F (fi F a s) (fi F b t))) := by
  simp only [Comb.a2, Comb.ap, fm, fm_mul h hF]
def ll (A a : ℕ) : Comb := fm (A + 1) (a % 30)
lemma ll_p (h : Fam.Facts) {A} (hA : A < 3) (a) : (ll A a).Gt 1.21 ∧ (ll A a).ev = ff (42 * A + a % 30) := by
  obtain ⟨n, c, q⟩ := h.2.1 A hA (a % 30) (by omega)
  --> n : f_n (A + 1) (a % 30) = f_n 0 (42 * A + a % 30)
  --> c : ∀ s < f_n 0 (42 * A + a % 30), f_c (A + 1) (a % 30) s = f_c 0 (42 * A + a % 30) s
  --> q : ∀ s < 512, ∀ k < 3, f_eq (A + 1) k (fi (A + 1) (a % 30) s) (fi 0 (42 * A + a % 30) s) = 1
  have e (s k) (hk : k < 3) := ite10 (q (s % 512) (by omega) k hk)
  --> e : ∀ (s k : ℕ), k < 3 → f_en (A + 1) k (f_pe (A + 1) k (fi (A + 1) (a % 30) (s % 512))) = f_en 0 k (f_pe 0 k (fi 0 (42 * A + a % 30) (s % 512))) ∧ f_es (A + 1) k (f_pe (A + 1) k (fi (A + 1) (a % 30) (s % 512))) = f_es 0 k (f_pe 0 k (fi 0 (42 * A + a % 30) (s % 512))) ∧ 1.21 < eA (A + 1) k (f_pe (A + 1) k (fi (A + 1) (a % 30) (s % 512)))
  have m (F a s) : fi F a (s % 512) = fi F a s := by simp only [fi, Nat.mod_mod]
  simp only [m] at e
  --> e : ∀ (s k : ℕ), k < 3 → f_en (A + 1) k (f_pe (A + 1) k (fi (A + 1) (a % 30) s)) = f_en 0 k (f_pe 0 k (fi 0 (42 * A + a % 30) s)) ∧ f_es (A + 1) k (f_pe (A + 1) k (fi (A + 1) (a % 30) s)) = f_es 0 k (f_pe 0 k (fi 0 (42 * A + a % 30) s)) ∧ 1.21 < eA (A + 1) k (f_pe (A + 1) k (fi (A + 1) (a % 30) s))
  refine ⟨fun s => ⟨(e s 0 (by omega)).2.2, (e s 1 (by omega)).2.2, (e s 2 (by omega)).2.2⟩, funext fun x => ?_⟩
  --> x : Space  ⊢ (ll A a).ev x = ff (42 * A + a % 30) x
  simp only [ff, Comb.ev, Comb.ap]
  --> ⊢ ∑ x_1 ∈ range (ll A a).n, (ll A a).c x_1 * ((ll A a).p x_1).ev x = ∑ x_1 ∈ range (fm 0 (42 * A + a % 30)).n, (fm 0 (42 * A + a % 30)).c x_1 * ((fm 0 (42 * A + a % 30)).p x_1).ev x
  refine sum_congr (congrArg range n) fun s hs => ?_
  --> s : ℕ;  hs : s ∈ range (fm 0 (42 * A + a % 30)).n
  --> ⊢ (ll A a).c s * ((ll A a).p s).ev x = (fm 0 (42 * A + a % 30)).c s * ((fm 0 (42 * A + a % 30)).p s).ev x
  simp only [ll, fm, c s (mem_range.1 hs), pr, pr1, eA, eB, eC, e s 0 (by omega), e s 1 (by omega), e s 2 (by omega)]
def vv (j : ℕ) : Comb := ⟨v_n j, vC j, fun t => gau (vA j t) (nR (v_r j t % 6))⟩
lemma vv_g (j) : (vv j).Gt 0 := fun _ => P3.gt_gau (pz_p _) _
@[fun_prop] lemma vv_t (j) : Trial (vv j).ev := (vv_g j).trial
lemma vv_p (x) : 0 ≤ (vv 1).ev x := by simp only [Comb.ev, Comb.ap, vv, P3.ev_gau]; /-> ⊢ 0 ≤ ∑ s ∈ range (v_n 1), vC 1 s * gs (vA 1 s) x (nR (v_r 1 s % 6)) -/ exact sum_nonneg fun t _ => mul_nonneg (pz_p _).le (gs_pos ..).le
def KK (j : ℕ) : GS := ⟨k_n j, kC j, kA j⟩
lemma KK_p (j t) : 0 < (KK j).a t := pz_p _
lemma KK_s (j s) : 0 < (KK j).sy (pp j) s :=
  add_pos_of_nonneg_of_pos (sum_nonneg fun t _ => by have : 0 < (KK j).c t := pz_p _; positivity) (pz_p _)
def GG (j : ℕ) := (KK j).B (pp j)
lemma GG_b (j) : Bf (GG j) := GS.bf _ _ (KK_p j)
def GT (f g : Fn) : ℝ := GG 0 f g + ∑ k ∈ range 190, 1 / pz (z_z k) * (ip (ff (190 + k)) f * ip (ff (190 + k)) g)
def EE (A : ℕ) (x y : Space) : ℝ := ∑ e ∈ range 24, e_c A e * (gs (xA A e) x (nR A) * gs (xA A e) y (nR A) * gs (xG A e) x y)
def zt (A P : ℕ) (x y : Space) : ℝ := (ll A (pU P)).ev x * (ll A (pV P)).ev y + (ll A (pV P)).ev x * (ll A (pU P)).ev y
def XX (A : ℕ) (x y : Space) : ℝ := EE A x y + ∑ P ∈ range 465, e_C A P * zt A P x y
lemma quad_tr (n m) (h M : ℕ → ℕ → ℝ) (x) : quad n h (fun a => ∑ k ∈ range m, x k * M a k) =
    quad m (fun k l => ∑ a ∈ range n, M a k * ∑ b ∈ range n, h a b * M b l) x := by
  rw [quad_conj]; /-> ⊢ ∑ a ∈ range m, ∑ b ∈ range m, (x a * ∑ i ∈ range n, ∑ j ∈ range n, M i a * h i j * M j b) * x b = … -/ simp only [quad, mul_sum, mul_assoc]
lemma quad_cg {n} (h : ℕ → ℕ → ℝ) {x y : ℕ → ℝ} (e : ∀ a < n, x a = y a) : quad n h x = quad n h y :=
  sum_congr rfl fun a ha => sum_congr rfl fun b hb => by rw [e a (mem_range.1 ha), e b (mem_range.1 hb)]
end
end

-- Module One
def One.Facts : Prop :=
  (∀ «t» : ℕ, «t» < (Numerics.«v_n» (0 : ℕ)) → (∀ «s» : ℕ, «s» < («t» + (1 : ℕ)) → (((Numerics.«o_s» (Numerics.«o_i» «s» «t»)) = «s») ∧ ((Numerics.«o_t» (Numerics.«o_i» «s» «t»)) = «t»)))) ∧
  (Numerics.psd (190 : ℕ) fun «a» «b» : ℕ => ((∑ «k» ∈ Finset.range (190 : ℕ), ((Numerics.«gS» «k» ((190 : ℕ) + «a»)) * (Numerics.«gS» «k» ((190 : ℕ) + «b»)))) - (if («a» = «b») then (0.000000000000000001 : ℝ) else (0 : ℝ)))) ∧
  True
section
noncomputable section
open QM Numerics Finset
lemma sym_sq (n) (c : ℕ → ℝ) (M : ℕ → ℕ → ℝ) (h : ∀ s t, M s t = M t s) : ∑ s ∈ range n, c s * ∑ t ∈ range n, c t * M s t =
    ∑ t ∈ range n, c t * (2 * ∑ s ∈ range t, c s * M s t + c t * M t t) := by
  induction n with
  --> ⊢ ∑ s ∈ range 0, c s * ∑ t ∈ range 0, c t * M s t = ∑ t ∈ range 0, …
  | zero => rfl
  --> ih : ∑ s ∈ range n, c s * ∑ t ∈ range n, c t * M s t = ∑ t ∈ range n, c t * (2 * ∑ s ∈ range t, c s * M s t + c t * M t t)
  --> ⊢ ∑ s ∈ range (n + 1), c s * ∑ t ∈ range (n + 1), c t * M s t = ∑ t ∈ range (n + 1), …
  | succ n ih => rw [sum_range_succ _ n, sum_range_succ (fun t => c t * (2 * _ + _)) n, ← ih]; simp only [sum_range_succ, mul_add, sum_add_distrib, h n, mul_left_comm (c _) (c n), ← mul_sum]; /-> ⊢ ∑ x ∈ range n, c x * ∑ t ∈ range n, c t * M x t + c n * ∑ i ∈ range n, c i * M i n + (c n * ∑ x ∈ range n, c x * M x n + c n * (c n * M n n)) = ∑ x ∈ range n, c x * ∑ t ∈ range n, c t * M x t + (c n * (2 * ∑ x ∈ range n, c x * M x n) + c n * (c n * M n n)) -/ ring
lemma P3.mul_cm (p q : P3) : p.mul q = q.mul p := by simp only [P3.mul, P1.mul, add_comm]
lemma Comb.h4 {f g k l : Comb} (hf : f.Gt 0) (hg : g.Gt 0) (hk : k.Gt 0) (hl : l.Gt 0) :
    HI (fun x => f.ev x * g.ev x * (k.ev x * l.ev x)) (f.a2 g fun p => k.a2 l fun q => (p.mul q).I) :=
  (hf.hi fun p hp => hg.hi fun q hq => hk.hi fun r hr => hl.hi fun s hs => ((hp.m0 hq).m0 (hr.m0 hs)).hi).cg fun x => by
    --> ⊢ f.ev x * g.ev x * (k.ev x * l.ev x) = f.ap fun x_1 => g.ap fun x_2 => k.ap fun x_3 => l.ap fun x_4 => ((x_1.mul x_2).mul (x_3.mul x_4)).ev x
    simp only [P3.ev_mul, Comb.ap_l, Comb.ap_r, Comb.ev]
def rr (a : ℕ) : Fn := fun x => ff (190 + a) x * (vv 0).ev x - par 2 * (fm 0 (190 + a)).lp x + par 3 * ff (190 + a) x
lemma rr_t (a) : Trial (rr a) := by have := (fm_g 0 (190 + a)).wl.2; unfold rr; /-> this : Trial (fm 0 (190 + a)).lp  ⊢ Trial fun x => ff (190 + a) x * (vv 0).ev x - par 2 * (fm 0 (190 + a)).lp x + par 3 * ff (190 + a) x -/ fun_prop
variable (hF : Fam.Facts) (h : One.Facts)
include h in
lemma oVV_eq (Q) : ((vv 0).a2 (vv 0) fun q => ((qr 0 Q).mul q).I) = oVV Q := by
  refine (sym_sq _ _ _ fun s t => by beta_reduce; rw [P3.mul_cm ((vv 0).p s)]).trans (sum_congr rfl fun t ht => ?_)
  --> t : ℕ;  ht : t ∈ range (v_n 0)
  --> ⊢ (vv 0).c t * (2 * ∑ s ∈ range t, (vv 0).c s * (fun q => (fun q => ((qr 0 Q).mul q).I) (((vv 0).p s).mul q)) ((vv 0).p t) + (vv 0).c t * (fun q => (fun q => ((qr 0 Q).mul q).I) (((vv 0).p t).mul q)) ((vv 0).p t)) = v_c 0 t * (2 * ∑ s ∈ range t, v_c 0 s * oUU (f_qe 0 0 Q) (f_qe 0 1 Q) (f_qe 0 2 Q) (o_i s t) + v_c 0 t * oUU (f_qe 0 0 Q) (f_qe 0 1 Q) (f_qe 0 2 Q) (o_i t t))
  have e (s) (hs : s < t + 1) : ((qr 0 Q).mul (((vv 0).p s).mul ((vv 0).p t))).I = oUU (f_qe 0 0 Q) (f_qe 0 1 Q) (f_qe 0 2 Q) (o_i s t) := by
    simp only [oUU, oU0, oU1, oU2, h.1 t (mem_range.1 ht) s hs]; /-> ⊢ … = oU 0 (f_qe 0 0 Q) s t * oU 1 (f_qe 0 1 Q) s t * oU 2 (f_qe 0 2 Q) s t -/ rfl
  beta_reduce
  --> ⊢ (vv 0).c t * (2 * ∑ s ∈ range t, (vv 0).c s * ((qr 0 Q).mul (((vv 0).p s).mul ((vv 0).p t))).I + (vv 0).c t * ((qr 0 Q).mul (((vv 0).p t).mul ((vv 0).p t))).I) = …
  rw [e t (by omega), sum_congr rfl fun s hs => by rw [e s (Nat.lt_succ_of_lt (mem_range.1 hs))]]; /-> ⊢ (vv 0).c t * (2 * ∑ s ∈ range t, (vv 0).c s * … + (vv 0).c t * …) = v_c 0 t * (2 * ∑ s ∈ range t, v_c 0 s * oUU (f_qe 0 0 Q) (f_qe 0 1 Q) (f_qe 0 2 Q) (o_i s t) + v_c 0 t * oUU (f_qe 0 0 Q) (f_qe 0 1 Q) (f_qe 0 2 Q) (o_i t t)) -/ rfl
include hF in
lemma oHH_eq (a b) : HI (fun x => rr a x * ff b x) (oHH a b) := by
  have i := Comb.hV (fm_g 0 (190 + a)) (fm_g 0 b) (vv_g 0)
  --> i : HI (fun x => (fm 0 (190 + a)).ev x * (fm 0 b).ev x * (vv 0).ev x) ((fm 0 (190 + a)).a2 (fm 0 b) (vv 0).pot)
  rw [fm_a2 hF (by omega)] at i
  --> i : HI … (∑ s ∈ range (f_n 0 (190 + a)), f_c 0 (190 + a) s * ∑ t ∈ range (f_n 0 b), f_c 0 b t * (vv 0).pot (qr 0 (f_qi 0 (fi 0 (190 + a) s) (fi 0 b t))))
  exact ((i.sub ((Comb.hlS (fm_g 0 (190 + a)) (fm_g 0 b)).mul (par 2))).add ((Comb.hS (fm_g 0 (190 + a)) (fm_g 0 b)).mul (par 3))).cg fun x => by
    --> x : Space
    --> ⊢ rr a x * ff b x = (fm 0 (190 + a)).ev x * (fm 0 b).ev x * (vv 0).ev x - par 2 * ((fm 0 (190 + a)).lp x * (fm 0 b).ev x) + par 3 * ((fm 0 (190 + a)).ev x * (fm 0 b).ev x)
    simp only [rr, ff]; /-> ⊢ ((fm 0 (190 + a)).ev x * (vv 0).ev x - par 2 * (fm 0 (190 + a)).lp x + par 3 * (fm 0 (190 + a)).ev x) * (fm 0 b).ev x = … -/ ring
include hF h in
lemma oRR_eq (a b) : ip (rr a) (rr b) = oRR a b := by
  have A := fm_g 0 (190 + a); have B := fm_g 0 (190 + b)
  --> A : (fm 0 (190 + a)).Gt 0;  B : (fm 0 (190 + b)).Gt 0
  have i := Comb.h4 A B (vv_g 0) (vv_g 0)
  --> i : HI (fun x => (fm 0 (190 + a)).ev x * (fm 0 (190 + b)).ev x * ((vv 0).ev x * (vv 0).ev x)) ((fm 0 (190 + a)).a2 (fm 0 (190 + b)) fun p => (vv 0).a2 (vv 0) fun q => (p.mul q).I)
  simp only [fm_a2 hF (by omega : 0 < 7), oVV_eq h] at i
  --> i : HI … (∑ x ∈ range (f_n 0 (190 + a)), f_c 0 (190 + a) x * ∑ x_1 ∈ range (f_n 0 (190 + b)), f_c 0 (190 + b) x_1 * oVV (f_qi 0 (fi 0 (190 + a) x) (fi 0 (190 + b) x_1)))
  refine (HI.cg (((((Comb.hlL A B).mul (par 2 * par 2)).sub (((Comb.hlV A B (vv_g 0)).add (Comb.hlV B A (vv_g 0))).mul (par 2))).add i).add
    ((((oHH_eq hF a (190 + b)).add (oHH_eq hF b (190 + a))).sub ((Comb.hS A B).mul (par 3))).mul (par 3))) fun x => ?_).2
  --> x : Space
  --> ⊢ rr a x * rr b x = par 2 * par 2 * ((fm 0 (190 + a)).lp x * (fm 0 (190 + b)).lp x) - par 2 * ((fm 0 (190 + a)).lp x * ((fm 0 (190 + b)).ev x * (vv 0).ev x) + (fm 0 (190 + b)).lp x * ((fm 0 (190 + a)).ev x * (vv 0).ev x)) + (fm 0 (190 + a)).ev x * (fm 0 (190 + b)).ev x * ((vv 0).ev x * (vv 0).ev x) + par 3 * (rr a x * ff (190 + b) x + rr b x * ff (190 + a) x - par 3 * ((fm 0 (190 + a)).ev x * (fm 0 (190 + b)).ev x))
  simp only [rr, ff]; ring
include h in
lemma o_sur (y : ℕ → ℝ) : ∃ x : ℕ → ℝ, ∀ a < 190, y a = ∑ k ∈ range 190, x k * gS a (190 + k) := by
  have p := quad_le h.2.1
  --> p : ∀ (x : ℕ → ℝ), quad 190 (fun i j => if i = j then 1e-18 else 0) x ≤ quad 190 (fun i j => ∑ k ∈ range 190, gS k (190 + i) * gS k (190 + j)) x
  generalize hn : 190 = n at *
  --> n : ℕ;  hn : 190 = n
  --> p : ∀ (x : ℕ → ℝ), quad n … x ≤ quad n (fun i j => ∑ k ∈ range n, gS k (n + i) * gS k (n + j)) x
  --> ⊢ ∃ x, ∀ a < n, y a = ∑ k ∈ range n, x k * gS a (n + k)
  let M : Matrix (Fin n) (Fin n) ℝ := fun a k => gS a (n + k)
  let E (x : Fin n → ℝ) (k : ℕ) : ℝ := if h : k < n then x ⟨k, h⟩ else 0
  have e (x) (a : Fin n) : ∑ k ∈ range n, gS a (n + k) * E x k = M.mulVecLin x a := by simp [sum_range, E]; /-> ⊢ ∑ x_1, gS (↑a) (n + ↑x_1) * x x_1 = M.mulVec x a -/ rfl
  have : Function.Injective M.mulVecLin := (injective_iff_map_eq_zero _).2 fun x hx => by
    --> x : Fin n → ℝ;  hx : M.mulVecLin x = 0  ⊢ x = 0
    have := p (E x)
    --> this : quad n (fun i j => if i = j then 1e-18 else 0) (E x) ≤ quad n (fun i j => ∑ k ∈ range n, gS k (n + i) * gS k (n + j)) (E x)
    rw [quad_diagonal, quad_sum] at this
    --> this : ∑ i ∈ range n, 1e-18 * E x i ^ 2 ≤ ∑ a ∈ range n, quad n (fun i j => gS a (n + i) * gS a (n + j)) (E x)
    simp only [quad_outer] at this
    --> this : ∑ i ∈ range n, 1e-18 * E x i ^ 2 ≤ ∑ x_1 ∈ range n, (∑ i ∈ range n, gS x_1 (n + i) * E x i) * ∑ i ∈ range n, gS x_1 (n + i) * E x i
    rw [sum_range, sum_range] at this
    --> this : ∑ i, 1e-18 * E x ↑i ^ 2 ≤ ∑ i, (∑ i_1 ∈ range n, gS (↑i) (n + i_1) * E x i_1) * ∑ i_1 ∈ range n, gS (↑i) (n + i_1) * E x i_1
    simp only [e, hx, Pi.zero_apply, mul_zero, sum_const_zero] at this
    --> this : ∑ i, 1e-18 * E x ↑i ^ 2 ≤ 0
    funext k
    --> k : Fin n  ⊢ x k = 0 k
    have := (single_le_sum (fun _ _ => by positivity) (mem_univ k)).trans this
    --> this : 1e-18 * E x ↑k ^ 2 ≤ 0
    have : E x k ^ 2 ≤ 0 := by linarith
    simpa [E] using this
  obtain ⟨x, hx⟩ := LinearMap.surjective_of_injective this fun a => y a
  --> x : Fin n → ℝ;  hx : M.mulVecLin x = fun a => y ↑a
  exact ⟨E x, fun a ha => by have := e x ⟨a, ha⟩; rw [hx] at this; /-> a : ℕ;  ha : a < n;  this : ∑ k ∈ range n, gS (↑⟨a, ha⟩) (n + k) * E x k = (fun a => y ↑a) ⟨a, ha⟩  ⊢ y a = ∑ k ∈ range n, E x k * gS a (n + k) -/ simpa only [mul_comm] using this.symm⟩
lemma gr_add {p l q : Fn} (w : WL p l) (hq : Trial q) : ∫ x, gradSq (fun x => p x + q x) x = (∫ x, gradSq q x) + -ip l p + 2 * -ip l q := by
  have hp := w.1
  --> hp : Trial p
  have i : HI (fun x => gradSq q x) _ := ⟨Decays.integrable (by fun_prop), rfl⟩
  --> i : HI (fun x => gradSq q x) (∫ (x : Space), (fun x => gradSq q x) x)
  refine (integral_congr_ae ?_).trans ((i.add (w.h p hp)).add ((w.h q hq).mul 2)).2
  --> ⊢ (gradSq fun x => p x + q x) =ᵐ[volume] fun x => gradSq q x + gd p p x + 2 * gd p q x
  filter_upwards [hp.ae_differentiableAt, hq.ae_differentiableAt] with x a b
  --> x : Space;  a : DifferentiableAt ℝ p x;  b : DifferentiableAt ℝ q x
  --> ⊢ gradSq (fun x => p x + q x) x = gradSq q x + gd p p x + 2 * gd p q x
  simp only [gradSq, gd, pd_add a b, Fin.sum_univ_three]; /-> ⊢ (pd (unit 0) p x + pd (unit 0) q x) ^ 2 + (pd (unit 1) p x + pd (unit 1) q x) ^ 2 + (pd (unit 2) p x + pd (unit 2) q x) ^ 2 = pd (unit 0) q x ^ 2 + pd (unit 1) q x ^ 2 + pd (unit 2) q x ^ 2 + (pd (unit 0) p x * pd (unit 0) p x + pd (unit 1) p x * pd (unit 1) p x + pd (unit 2) p x * pd (unit 2) p x) + 2 * (pd (unit 0) p x * pd (unit 0) q x + pd (unit 1) p x * pd (unit 1) q x + pd (unit 2) p x * pd (unit 2) q x) -/ ring
def QQ (c : ℝ) (u g : Fn) : ℝ := par 2 * (∫ x, gradSq u x) + (∫ x, ((vv 0).ev x - c * (vv 1).ev x + par 3) * u x ^ 2) + 2 * ip g u + GG 0 g g
lemma hQQ (c d : ℝ) {u : Fn} (hu : Trial u) : HI (fun x => ((vv 0).ev x - c * (vv 1).ev x + d) * u x ^ 2) (∫ x, ((vv 0).ev x - c * (vv 1).ev x + d) * u x ^ 2) :=
  ⟨((hip (f := fun x => (vv 0).ev x * u x - c * ((vv 1).ev x * u x) + d * u x) (by fun_prop) hu).cg (fun x => by ring) rfl).1, rfl⟩
include hF h in
theorem one_body (C : ∀ q g : Fn, Trial q → Rapid g → (∀ a < 190, ip (ff a) q = 0) → pp 4 * ip q q ≤ QQ 2 q g) {u g : Fn} (hu : Trial u) (hg : Rapid g) :
    ∃ x : ℕ → ℝ, (∀ a < 190, ip (ff a) u = ∑ k ∈ range 190, x k * gS a (190 + k)) ∧ quad 190 oY x ≤ QQ 1 u g - GG 0 g g + GT g g := by
  obtain ⟨x, hx⟩ := o_sur h fun a => ip (ff a) u
  --> x : ℕ → ℝ;  hx : ∀ a < 190, ip (ff a) u = ∑ k ∈ range 190, x k * gS a (190 + k)
  refine ⟨x, hx, ?_⟩
  --> ⊢ quad 190 oY x ≤ QQ 1 u g - GG 0 g g + GT g g
  have P k := ff_r (190 + k)
  --> P : ∀ (k : ℕ), Rapid (ff (190 + k))
  have R k := (rr_t k).rapid
  --> R : ∀ (k : ℕ), Rapid (rr k)
  have w : WL (lc 190 x fun k => ff (190 + k)) (lc 190 x fun k => (fm 0 (190 + k)).lp) := WL.lin _ _ fun k => (fm_g _ _).wl
  have H a b : ip (rr a) (ff b) = oHH a b := (oHH_eq hF a b).2
  have e1 := bf_ip.qd 190 x R P
  --> e1 : ip (lc 190 x rr) (lc 190 x fun i => ff (190 + i)) = quad 190 (fun a b => ip (rr a) (ff (190 + b))) x
  have e2 := bf_ip.rin 190 x P hg
  --> e2 : ip g (lc 190 x fun i => ff (190 + i)) = ∑ i ∈ range 190, x i * ip g (ff (190 + i))
  have e3 a := bf_ip.rin 190 x P (ff_r a)
  --> e3 : ∀ (a : ℕ), ip (ff a) (lc 190 x fun i => ff (190 + i)) = ∑ i ∈ range 190, x i * ip (ff a) (ff (190 + i))
  have i4 : HI (fun y => (vv 1).ev y * lc 190 x (fun k => ff (190 + k)) y ^ 2) (quad 190 (fun a b => oM4 a (190 + b)) x) := by
    have i a b : HI (fun y => ff (190 + a) y * ff (190 + b) y * (vv 1).ev y) (oM4 a (190 + b)) := by
      have i := Comb.hV (fm_g 0 (190 + a)) (fm_g 0 (190 + b)) (vv_g 1)
      --> i : HI (fun x => (fm 0 (190 + a)).ev x * (fm 0 (190 + b)).ev x * (vv 1).ev x) ((fm 0 (190 + a)).a2 (fm 0 (190 + b)) (vv 1).pot)
      rw [fm_a2 hF (by omega)] at i; /-> i : HI … (∑ s ∈ range (f_n 0 (190 + a)), f_c 0 (190 + a) s * ∑ t ∈ range (f_n 0 (190 + b)), f_c 0 (190 + b) t * (vv 1).pot (qr 0 (f_qi 0 (fi 0 (190 + a) s) (fi 0 (190 + b) t)))) -/ exact i
    refine (HI.lin 190 x fun a => HI.lin 190 x (i a)).cg (fun y => ?_) ?_
    --> y : Space
    --> ⊢ … = ∑ i ∈ range 190, x i * ∑ i_1 ∈ range 190, x i_1 * (ff (190 + i) y * ff (190 + i_1) y * (vv 1).ev y)
    · rw [lc, sq, sum_mul_sum]; simp only [mul_sum]; /-> ⊢ ∑ x_1 ∈ range 190, ∑ i ∈ range 190, (vv 1).ev y * (x x_1 * ff (190 + x_1) y * (x i * ff (190 + i) y)) = ∑ x_1 ∈ range 190, ∑ i ∈ range 190, x x_1 * (x i * (ff (190 + x_1) y * ff (190 + i) y * (vv 1).ev y)) -/ exact sum_congr rfl fun _ _ => sum_congr rfl fun _ _ => by ring
    --> ⊢ quad 190 (fun a b => oM4 a (190 + b)) x = ∑ i ∈ range 190, x i * ∑ i_1 ∈ range 190, x i_1 * oM4 i (190 + i_1)
    · simp only [mul_sum]; /-> ⊢ … = ∑ x_1 ∈ range 190, ∑ i ∈ range 190, x x_1 * (x i * oM4 x_1 (190 + i)) -/ exact sum_congr rfl fun _ _ => sum_congr rfl fun _ _ => by ring
  have er y : lc 190 x rr y = lc 190 x (fun k => ff (190 + k)) y * ((vv 0).ev y + par 3) - par 2 * lc 190 x (fun k => (fm 0 (190 + k)).lp) y := by
    simp only [lc, sum_mul, mul_sum, ← sum_sub_distrib, rr]; /-> ⊢ ∑ i ∈ range 190, x i * (ff (190 + i) y * (vv 0).ev y - par 2 * (fm 0 (190 + i)).lp y + par 3 * ff (190 + i) y) = ∑ x_1 ∈ range 190, (x x_1 * ff (190 + x_1) y * ((vv 0).ev y + par 3) - par 2 * (x x_1 * (fm 0 (190 + x_1)).lp y)) -/ exact sum_congr rfl fun _ _ => by ring
  generalize (lc 190 x fun k => ff (190 + k)) = p at *
  --> p : Space → ℝ;  w : WL p (lc 190 x fun k => (fm 0 (190 + k)).lp)
  --> e1 : ip (lc 190 x rr) p = quad 190 (fun a b => ip (rr a) (ff (190 + b))) x
  --> e2 : ip g p = ∑ i ∈ range 190, x i * ip g (ff (190 + i))
  --> e3 : ∀ (a : ℕ), ip (ff a) p = ∑ i ∈ range 190, x i * ip (ff a) (ff (190 + i))
  --> i4 : HI (fun y => (vv 1).ev y * p y ^ 2) (quad 190 (fun a b => oM4 a (190 + b)) x)
  --> er : ∀ (y : Space), lc 190 x rr y = p y * ((vv 0).ev y + par 3) - par 2 * lc 190 x (fun k => (fm 0 (190 + k)).lp) y
  generalize (lc 190 x fun k => (fm 0 (190 + k)).lp) = l at *
  --> l : Space → ℝ;  w : WL p l
  --> er : ∀ (y : Space), lc 190 x rr y = p y * ((vv 0).ev y + par 3) - par 2 * l y
  have hp := w.1
  --> hp : Trial p
  obtain ⟨q, hq, rfl⟩ : ∃ q : Fn, Trial q ∧ u = fun y => p y + q y := ⟨fun y => u y - p y, by fun_prop, by simp⟩
  --> ⊢ quad 190 oY x ≤ QQ 1 (fun y => p y + q y) g - GG 0 g g + GT g g
  have o a (ha : a < 190) : ip (ff a) q = 0 := by
    have := hx a ha
    --> this : (ip (ff a) fun y => p y + q y) = ∑ k ∈ range 190, x k * gS a (190 + k)
    rw [ip_comm, bf_ip.add hp.rapid hq.rapid (ff_r a), ip_comm p, e3, ip_comm q] at this
    --> this : ∑ i ∈ range 190, x i * ip (ff a) (ff (190 + i)) + ip (ff a) q = ∑ k ∈ range 190, x k * gS a (190 + k)
    simpa only [gS_eq, add_eq_left] using this
  obtain ⟨r, hr, r1, r2⟩ := bf_ip.defl 190 190 x od1 R ff_r hq.rapid o
  --> r : Space → ℝ;  hr : Rapid r;  r1 : ip r q = ∑ a ∈ range 190, x a * ip (rr a) q
  --> r2 : ip r r = quad 190 (fun a b => ip (rr a) (rr b) + ∑ k ∈ range 190, od1 a k * (2 * ip (rr b) (ff k) + ∑ l ∈ range 190, od1 b l * ip (ff k) (ff l))) x
  rw [← bf_ip.lin 190 x R hq.rapid] at r1
  --> r1 : ip r q = ip (lc 190 x rr) q
  simp only [H, oRR_eq hF h, gS_eq] at r2 e1
  --> r2 : ip r r = quad 190 (fun a b => oRR a b + ∑ x ∈ range 190, od1 a x * (2 * oHH b x + ∑ x_1 ∈ range 190, od1 b x_1 * gS x x_1)) x
  --> e1 : ip (lc 190 x rr) p = quad 190 (fun a b => oHH a (190 + b)) x
  have c := C q g hq hg o
  --> c : pp 4 * ip q q ≤ QQ 2 q g
  have W : 0 < pp 4 := pz_p _
  have a1 := ((((hipr hr hr).mul (1 / pp 4)).add ((hipr hr hq.rapid).mul 2)).add ((hip hq hq).mul (pp 4))).nonneg fun y =>
    (by positivity : 0 ≤ (r y + pp 4 * q y) ^ 2 / pp 4).trans_eq (by field_simp; /-> y : Space  ⊢ (r y + pp 4 * q y) ^ 2 = r y * (r y + pp 4 * q y * 2) + pp 4 ^ 2 * q y ^ 2 -/ ring)
  --> a1 : 0 ≤ 1 / pp 4 * ip r r + 2 * ip r q + pp 4 * ip q q
  have T := lc_t 190 x rr_t
  --> T : Trial (lc 190 x rr)
  have a2 := (((((hQQ 2 (par 3) hq).add (hip T hp)).add ((hip T hq).mul 2)).add (((hip w.2 hp).add ((hip w.2 hq).mul 2)).mul (par 2))).sub (i4.mul 2)).le (hQQ 1 (par 3) hu) fun y => by
    --> y : Space
    --> ⊢ ((vv 0).ev y - 2 * (vv 1).ev y + par 3) * q y ^ 2 + lc 190 x rr y * p y + 2 * (lc 190 x rr y * q y) + par 2 * (l y * p y + 2 * (l y * q y)) - 2 * ((vv 1).ev y * p y ^ 2) ≤ ((vv 0).ev y - 1 * (vv 1).ev y + par 3) * (p y + q y) ^ 2
    simp only [er]; /-> ⊢ … + (p y * ((vv 0).ev y + par 3) - par 2 * l y) * p y + 2 * ((p y * ((vv 0).ev y + par 3) - par 2 * l y) * q y) + … - 2 * ((vv 1).ev y * p y ^ 2) ≤ … -/ nlinarith [mul_nonneg (vv_p y) (sq_nonneg (p y - q y))]
  --> a2 : (∫ (x : Space), ((vv 0).ev x - 2 * (vv 1).ev x + par 3) * q x ^ 2) + ip (lc 190 x rr) p + 2 * ip (lc 190 x rr) q + par 2 * (ip l p + 2 * ip l q) - 2 * quad 190 (fun a b => oM4 a (190 + b)) x ≤ ∫ (x : Space), ((vv 0).ev x - 1 * (vv 1).ev x + par 3) * (p x + q x) ^ 2
  have a3 : 0 ≤ ∑ k ∈ range 190, (pz (z_z k) * x k ^ 2 + 2 * (x k * ip g (ff (190 + k))) + 1 / pz (z_z k) * (ip (ff (190 + k)) g * ip (ff (190 + k)) g)) :=
    sum_nonneg fun k _ => by
      --> k : ℕ;  x✝ : k ∈ range 190
      --> ⊢ 0 ≤ pz (z_z k) * x k ^ 2 + 2 * (x k * ip g (ff (190 + k))) + 1 / pz (z_z k) * (ip (ff (190 + k)) g * ip (ff (190 + k)) g)
      have := pz_p (z_z k); rw [ip_comm g]
      --> this : 0 < pz (z_z k)  ⊢ 0 ≤ pz (z_z k) * x k ^ 2 + 2 * (x k * ip (ff (190 + k)) g) + …
      exact (by positivity : 0 ≤ (ip (ff (190 + k)) g + pz (z_z k) * x k) ^ 2 / pz (z_z k)).trans_eq (by field_simp; /-> ⊢ (ip (ff (190 + k)) g + pz (z_z k) * x k) ^ 2 = pz (z_z k) * x k * (pz (z_z k) * x k + ip (ff (190 + k)) g * 2) + ip (ff (190 + k)) g ^ 2 -/ ring)
  rw [sum_add_distrib, sum_add_distrib, ← mul_sum, ← e2] at a3
  --> a3 : 0 ≤ ∑ x_1 ∈ range 190, pz (z_z x_1) * x x_1 ^ 2 + 2 * ip g p + ∑ x ∈ range 190, 1 / pz (z_z x) * (ip (ff (190 + x)) g * ip (ff (190 + x)) g)
  unfold oY od2
  --> ⊢ quad 190 (fun a b => oHH a (190 + b) - 2 * oM4 a (190 + b) - 1 / pp 4 * (oRR a b + ∑ k ∈ range 190, od1 a k * (2 * oHH b k + ∑ l ∈ range 190, od1 b l * gS k l)) - if a = b then pz (z_z a) else 0) x ≤ …
  rw [quad_sub, quad_sub, quad_sub, quad_mul, quad_mul, quad_diagonal, ← r2, ← e1]
  --> ⊢ ip (lc 190 x rr) p - 2 * quad 190 (fun a b => oM4 a (190 + b)) x - 1 / pp 4 * ip r r - ∑ i ∈ range 190, pz (z_z i) * x i ^ 2 ≤ …
  unfold QQ GT at *
  --> C : ∀ (q g : Space → ℝ), Trial q → Rapid g → (∀ a < 190, ip (ff a) q = 0) → pp 4 * ip q q ≤ ((par 2 * ∫ (x : Space), gradSq q x) + ∫ (x : Space), ((vv 0).ev x - 2 * (vv 1).ev x + par 3) * q x ^ 2) + 2 * ip g q + GG 0 g g
  --> c : pp 4 * ip q q ≤ ((par 2 * ∫ (x : Space), gradSq q x) + ∫ (x : Space), ((vv 0).ev x - 2 * (vv 1).ev x + par 3) * q x ^ 2) + 2 * ip g q + GG 0 g g
  --> ⊢ … ≤ (((par 2 * ∫ (x : Space), gradSq (fun y => p y + q y) x) + ∫ (x : Space), ((vv 0).ev x - 1 * (vv 1).ev x + par 3) * (fun y => p y + q y) x ^ 2) + 2 * ip g fun y => p y + q y) + GG 0 g g - GG 0 g g + (GG 0 g g + ∑ k ∈ range 190, 1 / pz (z_z k) * (ip (ff (190 + k)) g * ip (ff (190 + k)) g))
  rw [gr_add w hq, ip_comm g, bf_ip.add hp.rapid hq.rapid hg, ip_comm p g, ip_comm q g]
  --> ⊢ … ≤ (par 2 * ((∫ (x : Space), gradSq q x) + -ip l p + 2 * -ip l q) + …) + 2 * (ip g p + ip g q) + GG 0 g g - GG 0 g g + …
  linarith
end
end

-- Module Chk
section
noncomputable section
open QM Numerics Finset
abbrev TF := ℝ → ℝ → ℕ → ℝ
def TL (Λ : TF → ℝ) : Prop := ∃ (ι : Type) (_ : Fintype ι) (c a : ι → ℝ) (m : ι → ℕ), ∀ F, Λ F = ∑ i, F (c i) (a i) (m i)
lemma TL.one (c a m) : TL fun F => F c a m := ⟨Unit, inferInstance, fun _ => c, fun _ => a, fun _ => m, by simp⟩
lemma TL.add {A B : TF → ℝ} (h : TL A) (k : TL B) : TL fun F => A F + B F := by
  obtain ⟨ι, _, c, a, m, h⟩ := h
  --> ι : Type;  w✝ : Fintype ι;  c a : ι → ℝ;  m : ι → ℕ;  h : ∀ (F : TF), A F = ∑ i, F (c i) (a i) (m i)
  obtain ⟨κ, _, d, b, n, k⟩ := k
  --> κ : Type;  w✝ : Fintype κ;  d b : κ → ℝ;  n : κ → ℕ;  k : ∀ (F : TF), B F = ∑ i, F (d i) (b i) (n i)
  exact ⟨ι ⊕ κ, inferInstance, Sum.elim c d, Sum.elim a b, Sum.elim m n, by simp [h, k]⟩
lemma TL.sum {n} {A : ℕ → TF → ℝ} (h : ∀ i, TL (A i)) : TL fun F => ∑ i ∈ range n, A i F := by
  induction n with
  --> ⊢ TL fun F => ∑ i ∈ range 0, A i F
  | zero => exact ⟨Empty, inferInstance, 0, 0, 0, by simp⟩
  --> k : TL fun F => ∑ i ∈ range n, A i F  ⊢ TL fun F => ∑ i ∈ range (n + 1), A i F
  | succ n k => simp only [sum_range_succ]; /-> ⊢ TL fun F => ∑ i ∈ range n, A i F + A n F -/ exact k.add (h n)
macro "tl" : tactic => `(tactic| repeat' first | with_reducible exact TL.one _ _ _ | with_reducible apply TL.add | (with_reducible apply TL.sum; intro _))
lemma grid_ex (g : ℕ → ℝ) {s} (h : g 0 ≤ s) (N) (k : s < g N) : ∃ i < N, g i ≤ s ∧ s < g (i + 1) := by
  induction N with
  | zero => linarith
  | succ n ih =>
    rcases lt_or_ge s (g n) with e | e
    · obtain ⟨i, a, b⟩ := ih e; exact ⟨i, by omega, b⟩
    · exact ⟨n, by omega, e, k⟩
lemma tmv_n (a m s) : 0 ≤ tmv a m s := by unfold tmv; /-> ⊢ 0 ≤ Real.exp (-a * s) / √s ^ m -/ positivity
lemma tmv_tan (a) (m : ℕ) {u s : ℝ} (hu : 0 < u) (hs : 0 < s) : tmv a m u * (1 - (a + m / (2 * u)) * (s - u)) ≤ tmv a m s := by
  have e : ∀ s, 0 < s → tmv a m s = Real.exp (-a * s - m * (Real.log s / 2)) := fun s h => by
    --> hs : 0 < s✝;  h : 0 < s  ⊢ tmv a m s = Real.exp (-a * s - ↑m * (Real.log s / 2))
    rw [Real.exp_sub, Real.exp_nat_mul, ← Real.log_sqrt h.le, Real.exp_log (by positivity)]; /-> ⊢ tmv a m s = Real.exp (-a * s) / √s ^ m -/ rfl
  have l := Real.log_le_sub_one_of_pos (div_pos hs hu)
  --> l : Real.log (s / u) ≤ s / u - 1
  rw [Real.log_div hs.ne' hu.ne'] at l
  --> l : Real.log s - Real.log u ≤ s / u - 1
  refine (mul_le_mul_of_nonneg_left (Real.one_sub_le_exp_neg _) (tmv_n _ _ _)).trans ?_
  --> ⊢ tmv a m u * Real.exp (-((a + ↑m / (2 * u)) * (s - u))) ≤ tmv a m s
  rw [e u hu, e s hs, ← Real.exp_add, Real.exp_le_exp]
  --> ⊢ -a * u - ↑m * (Real.log u / 2) + -((a + ↑m / (2 * u)) * (s - u)) ≤ -a * s - ↑m * (Real.log s / 2)
  have : m / (2 * u) * (s - u) = m * (s / u - 1) / 2 := by field_simp
  linarith [mul_le_mul_of_nonneg_left l (Nat.cast_nonneg m)]
lemma tml_le (c a) (m : ℕ) {l h s u : ℝ} (hu : 0 < u) (hl : 0 < l) (p : l ≤ s) (q : s ≤ h) :
    (h - s) * tml u l c a m + (s - l) * tml u h c a m ≤ (h - l) * (c * tmv a m s) := by
  have hs := hl.trans_le p
  --> hs : 0 < s
  have p' := sub_nonneg.2 p
  --> p' : 0 ≤ s - l
  have q' := sub_nonneg.2 q
  --> q' : 0 ≤ h - s
  unfold tml
  --> ⊢ (h - s) * min (c * tmv a m l) (c * (tmv a m u * (1 - (a + ↑m / (2 * u)) * (l - u)))) + (s - l) * min (c * tmv a m h) (c * (tmv a m u * (1 - (a + ↑m / (2 * u)) * (h - u)))) ≤ (h - l) * (c * tmv a m s)
  rcases le_total 0 c with e | e
  --> e : 0 ≤ c
  · refine (add_le_add (mul_le_mul_of_nonneg_left (min_le_right _ _) q') (mul_le_mul_of_nonneg_left (min_le_right _ _) p')).trans ?_
    --> ⊢ (h - s) * … + (s - l) * … ≤ (h - l) * (c * tmv a m s)
    linarith [mul_le_mul_of_nonneg_left (tmv_tan a m hu hs) (mul_nonneg e (add_nonneg p' q'))]
  --> e : c ≤ 0
  · refine (add_le_add (mul_le_mul_of_nonneg_left (min_le_left _ _) q') (mul_le_mul_of_nonneg_left (min_le_left _ _) p')).trans ?_
    --> ⊢ (h - s) * (c * tmv a m l) + (s - l) * (c * tmv a m h) ≤ (h - l) * (c * tmv a m s)
    linarith [mul_le_mul_of_nonneg_left (tmv_tan a m hs hl) (mul_nonneg (neg_nonneg.2 e) q'),
      mul_le_mul_of_nonneg_left (tmv_tan a m hs (hs.trans_le q)) (mul_nonneg (neg_nonneg.2 e) p')]
lemma min0_le (c) {x y : ℝ} (h : 0 ≤ x) (k : x ≤ y) : min c 0 * y ≤ c * x :=
  (mul_le_mul_of_nonpos_left k (min_le_right _ _)).trans (mul_le_mul_of_nonneg_right (min_le_left _ _) h)
theorem chk (Λ : TF → ℝ) {M N : ℕ} (g : ℕ → ℝ)
    (h : Λ (tmb M) < 1 ∧ 0 ≤ Λ (tm0 M (g 0)) ∧ 0 < g N ∧ 0 ≤ Λ (tm1 (g N)))
    (k : ∀ i < N, 0 < g i ∧ 0 ≤ Λ (tml ((g i + g (i + 1)) / 2) (g i)) ∧ 0 ≤ Λ (tml ((g i + g (i + 1)) / 2) (g (i + 1))))
    (t : TL Λ) {r : ℝ} (hr : 0 < r) : 0 ≤ Λ fun c a m => c * Real.exp (-a * r ^ 2) / r ^ m := by
  obtain ⟨s, hs, rfl⟩ : ∃ s, 0 < s ∧ r = √s := ⟨r ^ 2, by positivity, (Real.sqrt_sq hr.le).symm⟩
  --> ⊢ 0 ≤ Λ fun c a m => c * Real.exp (-a * √s ^ 2) / √s ^ m
  obtain ⟨ι, _, c, a, m, e⟩ := t
  --> ι : Type;  w✝ : Fintype ι;  c a : ι → ℝ;  m : ι → ℕ;  e : ∀ (F : TF), Λ F = ∑ i, F (c i) (a i) (m i)
  simp only [e, Real.sq_sqrt hs.le, mul_div_assoc] at h k ⊢
  --> h : ∑ i, tmb M (c i) (a i) (m i) < 1 ∧ 0 ≤ ∑ i, tm0 M (g 0) (c i) (a i) (m i) ∧ 0 < g N ∧ 0 ≤ ∑ i, tm1 (g N) (c i) (a i) (m i)
  --> k : ∀ i < N, 0 < g i ∧ 0 ≤ ∑ i_1, tml ((g i + g (i + 1)) / 2) (g i) (c i_1) (a i_1) (m i_1) ∧ 0 ≤ ∑ i_1, tml ((g i + g (i + 1)) / 2) (g (i + 1)) (c i_1) (a i_1) (m i_1)
  --> ⊢ 0 ≤ ∑ i, c i * (Real.exp (-a i * s) / √s ^ m i)
  obtain ⟨h1, h2, h3, h4⟩ := h
  --> h1 : ∑ i, tmb M (c i) (a i) (m i) < 1;  h2 : 0 ≤ ∑ i, tm0 M (g 0) (c i) (a i) (m i);  h3 : 0 < g N
  --> h4 : 0 ≤ ∑ i, tm1 (g N) (c i) (a i) (m i)
  have b : ∀ i, 0 ≤ a i ∧ m i ≤ M := fun i => by
    --> i : ι  ⊢ 0 ≤ a i ∧ m i ≤ M
    have := (single_le_sum (f := fun i => tmb M (c i) (a i) (m i)) (fun i _ => by unfold tmb; split_ifs <;> norm_num) (mem_univ i)).trans_lt h1
    --> this : tmb M (c i) (a i) (m i) < 1
    by_contra n; /-> n : ¬(0 ≤ a i ∧ m i ≤ M)  ⊢ False -/ simp [tmb, n] at this
  change 0 ≤ ∑ i, c i * tmv (a i) (m i) s
  rcases le_total s (g 0) with l | l
  --> l : s ≤ g 0
  · refine nonneg_of_mul_nonneg_left (h2.trans ?_) (pow_pos hr M)
    --> ⊢ ∑ i, tm0 M (g 0) (c i) (a i) (m i) ≤ (∑ i, c i * tmv (a i) (m i) s) * √s ^ M
    rw [sum_mul]; refine sum_le_sum fun i _ => ?_
    --> i : ι;  x✝ : i ∈ univ  ⊢ tm0 M (g 0) (c i) (a i) (m i) ≤ c i * tmv (a i) (m i) s * √s ^ M
    have x1 : Real.exp (-a i * s) ≤ 1 := Real.exp_le_one_iff.2 (by nlinarith [(b i).1])
    rw [show c i * tmv (a i) (m i) s * √s ^ M = c i * (Real.exp (-a i * s) * √s ^ (M - m i)) by
      rw [pow_sub₀ _ hr.ne' (b i).2, tmv]; ring, tm0]
    --> ⊢ (if m i = M then min (c i) (c i * Real.exp (-a i * g 0)) else min (c i) 0 * √(g 0) ^ (M - m i)) ≤ c i * (Real.exp (-a i * s) * √s ^ (M - m i))
    split_ifs with q
    --> q : m i = M  ⊢ min (c i) (c i * Real.exp (-a i * g 0)) ≤ c i * (Real.exp (-a i * s) * √s ^ (M - m i))
    · have x2 : Real.exp (-a i * g 0) ≤ Real.exp (-a i * s) := Real.exp_le_exp.2 (by nlinarith [(b i).1])
      rw [q, Nat.sub_self, pow_zero, mul_one]
      --> ⊢ min (c i) (c i * Real.exp (-a i * g 0)) ≤ c i * Real.exp (-a i * s)
      rcases le_total 0 (c i) with z | z
      --> z : 0 ≤ c i
      · exact min_le_of_right_le (by gcongr c i * ?_)
      --> z : c i ≤ 0
      · exact min_le_of_left_le (by nlinarith)
    --> q : ¬m i = M  ⊢ min (c i) 0 * √(g 0) ^ (M - m i) ≤ c i * (Real.exp (-a i * s) * √s ^ (M - m i))
    · exact min0_le _ (by positivity) ((mul_le_of_le_one_left (by positivity) x1).trans (by gcongr))
  --> l : g 0 ≤ s
  rcases lt_or_ge s (g N) with u | u
  --> u : s < g N
  · obtain ⟨i, hi, p, q⟩ := grid_ex g l N u
    --> i : ℕ;  hi : i < N;  p : g i ≤ s;  q : s < g (i + 1)
    obtain ⟨k1, k2, k3⟩ := k i hi
    --> k1 : 0 < g i;  k2 : 0 ≤ ∑ i_1, tml ((g i + g (i + 1)) / 2) (g i) (c i_1) (a i_1) (m i_1)
    --> k3 : 0 ≤ ∑ i_1, tml ((g i + g (i + 1)) / 2) (g (i + 1)) (c i_1) (a i_1) (m i_1)
    have := sum_le_sum fun j (_ : j ∈ univ) => tml_le (c j) (a j) (m j) (u := (g i + g (i + 1)) / 2) (by linarith) k1 p q.le
    --> this : ∑ i_1, ((g (i + 1) - s) * tml ((g i + g (i + 1)) / 2) (g i) (c i_1) (a i_1) (m i_1) + (s - g i) * tml ((g i + g (i + 1)) / 2) (g (i + 1)) (c i_1) (a i_1) (m i_1)) ≤ ∑ i_1, (g (i + 1) - g i) * (c i_1 * tmv (a i_1) (m i_1) s)
    simp only [sum_add_distrib, ← mul_sum] at this
    --> this : (g (i + 1) - s) * ∑ i_1, … + (s - g i) * ∑ i_1, … ≤ (g (i + 1) - g i) * ∑ i, c i * tmv (a i) (m i) s
    exact nonneg_of_mul_nonneg_right ((add_nonneg (mul_nonneg (by linarith) k2) (mul_nonneg (by linarith) k3)).trans this) (by linarith)
  --> u : g N ≤ s
  · refine h4.trans (sum_le_sum fun i _ => ?_)
    --> i : ι;  x✝ : i ∈ univ  ⊢ tm1 (g N) (c i) (a i) (m i) ≤ c i * tmv (a i) (m i) s
    unfold tm1; split_ifs with q
    --> q : m i = 0 ∧ a i = 0  ⊢ c i ≤ c i * tmv (a i) (m i) s
    · simp [tmv, q.1, q.2]
    --> q : ¬(m i = 0 ∧ a i = 0)  ⊢ min (c i) 0 * tmv (a i) (m i) (g N) ≤ c i * tmv (a i) (m i) s
    · refine min0_le _ (tmv_n _ _ _) ?_
      --> ⊢ tmv (a i) (m i) s ≤ tmv (a i) (m i) (g N)
      have : -a i * s ≤ -a i * g N := by nlinarith [(b i).1]
      unfold tmv; /-> ⊢ Real.exp (-a i * s) / √s ^ m i ≤ Real.exp (-a i * g N) / √(g N) ^ m i -/ gcongr Real.exp ?_ / √?_ ^ _
end
end

-- Module Up0
section
noncomputable section
open QM Numerics Finset
lemma tr_hyp {f g : Config 19 → ℝ} (hf : Trial f) (hg : Trial g) : Trial fun x => √(f x ^ 2 + g x ^ 2) := ⟨fun n => by
  --> ⊢ ∃ K, LipschitzWith K fun x => (1 + ‖x‖) ^ n * √(f x ^ 2 + g x ^ 2)
  obtain ⟨K, a⟩ := hf.weighted n
  --> K : NNReal;  a : LipschitzWith K fun x => (1 + ‖x‖) ^ n * f x
  obtain ⟨L, b⟩ := hg.weighted n
  --> L : NNReal;  b : LipschitzWith L fun x => (1 + ‖x‖) ^ n * g x
  have e (x : Config 19) : (1 + ‖x‖) ^ n * √(f x ^ 2 + g x ^ 2) = ‖Complex.equivRealProdCLM.symm ((1 + ‖x‖) ^ n * f x, (1 + ‖x‖) ^ n * g x)‖ := by
    rw [Complex.norm_eq_sqrt_sq_add_sq]
    --> ⊢ … = √((Complex.equivRealProdCLM.symm …).re ^ 2 + (Complex.equivRealProdCLM.symm ((1 + ‖x‖) ^ n * f x, (1 + ‖x‖) ^ n * g x)).im ^ 2)
    change _ = √(((1 + ‖x‖) ^ n * f x) ^ 2 + ((1 + ‖x‖) ^ n * g x) ^ 2)
    --> ⊢ (1 + ‖x‖) ^ n * √(f x ^ 2 + g x ^ 2) = √(((1 + ‖x‖) ^ n * f x) ^ 2 + ((1 + ‖x‖) ^ n * g x) ^ 2)
    rw [mul_pow, mul_pow, ← mul_add, Real.sqrt_mul (sq_nonneg _), Real.sqrt_sq (by positivity)]
  simp only [e]
  --> ⊢ ∃ K, LipschitzWith K fun x => ‖Complex.equivRealProdCLM.symm ((1 + ‖x‖) ^ n * f x, (1 + ‖x‖) ^ n * g x)‖
  exact ⟨_, lipschitzWith_one_norm.comp (Complex.equivRealProdCLM.symm.lipschitz.comp (a.prodMk b))⟩⟩
lemma tr_nrm {ι} (s : Finset ι) {f : ι → Config 19 → ℝ} (h : ∀ i, Trial (f i)) : Trial fun x => √(∑ i ∈ s, f i x ^ 2) := by
  classical
  induction s using Finset.induction_on with
  --> ⊢ Trial fun x => √(∑ i ∈ ∅, f i x ^ 2)
  | empty => simpa using Trial.zero
  --> a : ι;  n : a ∉ s;  ih : Trial fun x => √(∑ i ∈ s, f i x ^ 2)
  --> ⊢ Trial fun x => √(∑ i ∈ insert a s, f i x ^ 2)
  | insert a s n ih => simpa only [sum_insert n, Real.sq_sqrt (sum_nonneg fun _ _ => sq_nonneg _)] using tr_hyp (h a) ih
variable {ψ : Config 19 → ℝ}
def edn (ψ : Config 19 → ℝ) (x : Config 19) := 1 / 2 * (∑ i, gradSqOf i ψ x) + (particles.potential x - quantity) * ψ x ^ 2
lemma hgrs (h : Trial ψ) : HI (fun x => ∑ i, gradSqOf i ψ x) (∑ i, ∫ x, gradSqOf i ψ x) := HI.sum fun i _ => ⟨Decays.integrable (by fun_prop), rfl⟩
lemma hed (h : Trial ψ) : HI (edn ψ) (particles.energy ψ - quantity * ∫ x, ψ x ^ 2) :=
  ((((hgrs h).mul (1 / 2)).add (en_eq h)).sub (HI.mul (f := fun x => ψ x ^ 2) ⟨(h.pow 2).integrable, rfl⟩ quantity)).cg (fun x => by unfold edn; ring) (by ring)
theorem unsym (h : Trial ψ) : 0 ≤ particles.energy ψ - quantity * ∫ x, ψ x ^ 2 := by
  obtain ⟨I⟩ := nonempty_fintype (Equiv.Perm (Fin 19))
  --> I : Fintype (Equiv.Perm (Fin 19))
  have t (σ : Equiv.Perm (Fin 19)) : Trial fun x => ψ (x ∘ σ) := h.comp (Proper.perm σ)
  obtain ⟨φ, T, p, e, al⟩ : ∃ φ : Config 19 → ℝ, Trial φ ∧ (∀ x, 0 ≤ φ x) ∧ (∀ x, φ x ^ 2 = ∑ σ : Equiv.Perm (Fin 19), ψ (x ∘ σ) ^ 2) ∧ particles.Allowed φ :=
    ⟨_, tr_nrm univ t, fun _ => Real.sqrt_nonneg _, fun _ => Real.sq_sqrt (sum_nonneg fun _ _ => sq_nonneg _),
      (allowed _).2 fun i j _ x => congrArg _ (Equiv.sum_comp (Equiv.mulLeft (Equiv.swap i j)) fun σ : Equiv.Perm (Fin 19) => ψ (x ∘ σ) ^ 2)⟩
  have A : quantity * _ ≤ _ := reg.atLeast.admits reg.weight (Smoothable.admits (P := particles.Allowed) (smoothable_labels _ _) T al)
  --> A : quantity * ∫ (x : Config 19), φ x ^ 2 ≤ particles.energy φ
  have g : ∀ᵐ x, ∀ v, pd v φ x ^ 2 ≤ ∑ σ : Equiv.Perm (Fin 19), pd v (fun x => ψ (x ∘ σ)) x ^ 2 := by
    filter_upwards [T.ae_differentiableAt, ae_all_iff.2 fun σ => (t σ).ae_differentiableAt] with x a b v
    --> x : Config 19;  a : DifferentiableAt ℝ φ x
    --> b : ∀ (i : Equiv.Perm (Fin 19)), DifferentiableAt ℝ (fun x => ψ (x ∘ ⇑i)) x;  v : Config 19
    rcases (p x).eq_or_lt with z | z
    --> z : 0 = φ x
    · have : IsLocalMin φ x := Filter.Eventually.of_forall fun y => z ▸ p y
      refine le_trans ?_ (sum_nonneg fun _ _ => sq_nonneg _)
      --> ⊢ pd v φ x ^ 2 ≤ 0
      simp [pd, this.fderiv_eq_zero]
    --> z : 0 < φ x
    · have D {f : Config 19 → ℝ} (a : DifferentiableAt ℝ f x) : HasDerivAt (fun t : ℝ => f (x + t • v) ^ 2) (2 * (f x * pd v f x)) 0 :=
        (HasDerivAt.fun_pow (a.hasFDerivAt.hasLineDerivAt v) 2).congr_deriv (by simp [pd, mul_assoc])
      have d := D a
      --> d : HasDerivAt (fun t => φ (x + t • v) ^ 2) (2 * (φ x * pd v φ x)) 0
      simp only [e] at d
      --> d : HasDerivAt (fun t => ∑ σ, ψ ((x + t • v) ∘ ⇑σ) ^ 2) (2 * (φ x * pd v φ x)) 0
      have d := d.unique (HasDerivAt.fun_sum fun σ _ => D (b σ))
      --> d : 2 * (φ x * pd v φ x) = ∑ i, 2 * (ψ (x ∘ ⇑i) * pd v (fun x => ψ (x ∘ ⇑i)) x)
      rw [← mul_sum] at d
      --> d : 2 * (φ x * pd v φ x) = 2 * ∑ i, ψ (x ∘ ⇑i) * pd v (fun x => ψ (x ∘ ⇑i)) x
      refine le_of_mul_le_mul_left ?_ (pow_pos z 2)
      --> ⊢ φ x ^ 2 * pd v φ x ^ 2 ≤ φ x ^ 2 * ∑ σ, pd v (fun x => ψ (x ∘ ⇑σ)) x ^ 2
      rw [← mul_pow, mul_left_cancel₀ two_ne_zero d, e]; /-> ⊢ (∑ i, ψ (x ∘ ⇑i) * pd v (fun x => ψ (x ∘ ⇑i)) x) ^ 2 ≤ (∑ σ, ψ (x ∘ ⇑σ) ^ 2) * … -/ exact sum_mul_sq_le_sq_mul_sq _ _ _
  have i (σ : Equiv.Perm (Fin 19)) : HI (edn fun x => ψ (x ∘ σ)) (particles.energy ψ - quantity * ∫ x, ψ x ^ 2) := by
    have m := (volume_measurePreserving_piCongrLeft (fun _ : Fin 19 => Space) σ).symm
    --> m : MeasurePreserving (⇑(MeasurableEquiv.piCongrLeft (fun x => Space) σ).symm) volume volume
    have : HI (fun x => edn ψ (x ∘ σ)) _ := ⟨(m.integrable_comp_emb (MeasurableEquiv.measurableEmbedding _)).2 (hed h).1, (m.integral_comp' (edn ψ)).trans (hed h).2⟩
    --> this : HI (fun x => edn ψ (x ∘ ⇑σ)) (particles.energy ψ - quantity * ∫ (x : Config 19), ψ x ^ 2)
    refine this.cg fun x => ?_
    --> x : Fin 19 → Space  ⊢ edn (fun x => ψ (x ∘ ⇑σ)) x = edn ψ (x ∘ ⇑σ)
    have a : particles.potential (x ∘ σ) = particles.potential x := by
      have e (x : Config 19) i : ∑ j ∈ univ.erase i, 1 / ‖x i - x j‖ = ∑ j, 1 / ‖x i - x j‖ := sum_erase _ (by simp)
      simp only [pot_eq, e]
      --> ⊢ (∑ x_1, ∑ j, 1 / ‖(x ∘ ⇑σ) x_1 - (x ∘ ⇑σ) j‖) / 2 - ∑ i, vn ((x ∘ ⇑σ) i) + enuc = (∑ x_1, ∑ j, 1 / ‖x x_1 - x j‖) / 2 - ∑ i, vn (x i) + enuc
      exact congrArg₂ (fun a b : ℝ => a / 2 - b + enuc) (Fintype.sum_equiv σ _ _ fun i => Fintype.sum_equiv σ _ _ fun j => rfl) (Fintype.sum_equiv σ _ _ fun i => rfl)
    rw [edn, edn, a, ← Equiv.sum_comp σ]; /-> ⊢ 1 / 2 * ∑ i, gradSqOf (σ i) (fun x => ψ (x ∘ ⇑σ)) x + (particles.potential x - quantity) * ψ (x ∘ ⇑σ) ^ 2 = 1 / 2 * ∑ i, gradSqOf i ψ (x ∘ ⇑σ) + (particles.potential x - quantity) * ψ (x ∘ ⇑σ) ^ 2 -/ simp only [gradSqOf, Antisymmetry.pd_permute]
  have B := (hed T).le_ae (HI.sum (s := univ) fun σ _ => i σ) (g.mono fun x g => by
    --> x : Config 19;  g : ∀ (v : Config 19), pd v φ x ^ 2 ≤ ∑ σ, pd v (fun x => ψ (x ∘ ⇑σ)) x ^ 2
    --> ⊢ edn φ x ≤ ∑ i, edn (fun x => ψ (x ∘ ⇑i)) x
    simp only [edn, sum_add_distrib, ← mul_sum, ← e]
    --> ⊢ 1 / 2 * ∑ i, gradSqOf i φ x + (particles.potential x - quantity) * φ x ^ 2 ≤ 1 / 2 * ∑ i, ∑ i_1, gradSqOf i_1 (fun x => ψ (x ∘ ⇑i)) x + (particles.potential x - quantity) * φ x ^ 2
    refine add_le_add (mul_le_mul_of_nonneg_left ?_ (by norm_num)) le_rfl
    --> ⊢ ∑ i, gradSqOf i φ x ≤ ∑ i, ∑ i_1, gradSqOf i_1 (fun x => ψ (x ∘ ⇑i)) x
    rw [sum_comm]; refine sum_le_sum fun i _ => ?_
    --> i : Fin 19;  x✝ : i ∈ univ  ⊢ gradSqOf i φ x ≤ ∑ x_1, gradSqOf i (fun x => ψ (x ∘ ⇑x_1)) x
    simp only [gradSqOf]; rw [sum_comm]; /-> ⊢ ∑ k, pd (unitOf i k) φ x ^ 2 ≤ ∑ y, ∑ x_1, pd (unitOf i y) (fun x => ψ (x ∘ ⇑x_1)) x ^ 2 -/ exact sum_le_sum fun k _ => g _)
  --> B : particles.energy φ - quantity * ∫ (x : Config 19), φ x ^ 2 ≤ ∑ i, (particles.energy ψ - quantity * ∫ (x : Config 19), ψ x ^ 2)
  by_contra c
  --> c : ¬0 ≤ particles.energy ψ - quantity * ∫ (x : Config 19), ψ x ^ 2  ⊢ False
  linarith [sum_neg (fun (σ : Equiv.Perm (Fin 19)) (_ : σ ∈ univ) => not_le.1 c) ⟨1, mem_univ _⟩]
def upP (W : Space → Space → ℝ) (V : Fn) (c : ℝ) (x : Config 19) := ∑ i, (1 / 2 * ∑ j ∈ univ.erase i, W (x i) (x j) - V (x i)) + c
lemma up1 {W : Space → Space → ℝ} {V : Fn} {d δ T v : ℝ} (hδ : 0 ≤ δ) (hW : ∀ x y, x ≠ y → 1 / ‖x - y‖ ≤ W x y + d + δ * (1 / ‖x - y‖ ^ 2))
    (hV : ∀ y, (∀ c, y ≠ nR c) → V y ≤ vn y + 19e-8) (h : Trial ψ) (hT : HI (fun x => ∑ i, gradSqOf i ψ x) T)
    (hv : HI (fun x => upP W V (enuc + 171 * d + 361e-8 - quantity) x * ψ x ^ 2) v) : 0 ≤ (1 / 2 + 36 * δ) * T + v := by
  have w (i j : Fin 19) : Weight fun x : Config 19 => 1 / ‖x i - x j‖ ^ 2 := by fun_prop
  have H i j (n : j ∈ univ.erase i) : ∫ x, 1 / ‖x i - x j‖ ^ 2 * ψ x ^ 2 ≤ 4 * ∫ x, 1 * gradSqOf i ψ x := by
    obtain ⟨F, k⟩ := h.exists_approximates
    --> F : ℕ → Config 19 → ℝ;  k : Approximates F ψ
    exact le_of_tendsto_of_tendsto' (k.value.sq.integral_mul (w i j)) (((k.gradSqOf i).integral_mul (by fun_prop : Weight fun _ : Config 19 => (1 : ℝ))).const_mul 4)
      fun m => by simpa only [one_mul] using hardy_pair (k.test m) (ne_of_mem_erase n).symm
  have A := sum_le_sum fun i (_ : i ∈ univ) => sum_le_sum (H i)
  --> A : ∑ i, ∑ i_1 ∈ univ.erase i, ∫ (x : Config 19), 1 / ‖x i - x i_1‖ ^ 2 * ψ x ^ 2 ≤ ∑ i, ∑ i_1 ∈ univ.erase i, 4 * ∫ (x : Config 19), 1 * gradSqOf i ψ x
  have c (i : Fin 19) (a : ℝ) : ∑ j ∈ univ.erase i, a = 18 * a := by simp
  have c' (a : ℝ) : ∑ j : Fin 19, a = 19 * a := by simp
  simp only [c, one_mul] at A
  --> A : … ≤ ∑ x, 18 * (4 * ∫ (x_1 : Config 19), gradSqOf x ψ x_1)
  rw [← mul_sum, ← mul_sum, ← (hgrs h).2, hT.2] at A
  --> A : ∑ i, ∑ i_1 ∈ univ.erase i, ∫ (x : Config 19), 1 / ‖x i - x i_1‖ ^ 2 * ψ x ^ 2 ≤ 18 * (4 * T)
  have I := HI.sum (s := univ) fun i _ => HI.sum (s := univ.erase i) fun j _ => (⟨by have := w i j; fun_prop, rfl⟩ : HI (fun x : Config 19 => 1 / ‖x i - x j‖ ^ 2 * ψ x ^ 2) _)
  --> I : HI (fun x => ∑ i, ∑ i_1 ∈ univ.erase i, 1 / ‖x i - x i_1‖ ^ 2 * ψ x ^ 2) (∑ i, ∑ i_1 ∈ univ.erase i, ∫ (x : Config 19), (fun x => 1 / ‖x i - x i_1‖ ^ 2 * ψ x ^ 2) x)
  have B := (hed h).le_ae (((hT.mul (1 / 2)).add hv).add (I.mul (δ / 2))) (ae_gen.mono fun x g => by
    --> x : Config 19;  g : (∀ (i : Fin 19) (c : ℕ), x i ≠ nR c) ∧ ∀ (i j : Fin 19), i ≠ j → x i ≠ x j
    --> ⊢ edn ψ x ≤ 1 / 2 * ∑ i, gradSqOf i ψ x + upP W V (enuc + 171 * d + 361e-8 - quantity) x * ψ x ^ 2 + δ / 2 * ∑ i, ∑ i_1 ∈ univ.erase i, 1 / ‖x i - x i_1‖ ^ 2 * ψ x ^ 2
    have a := sum_le_sum fun i (_ : i ∈ univ) => sum_le_sum fun j (n : j ∈ univ.erase i) => hW _ _ (g.2 i j (ne_of_mem_erase n).symm)
    --> a : ∑ i, ∑ i_1 ∈ univ.erase i, 1 / ‖x i - x i_1‖ ≤ ∑ i, ∑ i_1 ∈ univ.erase i, (W (x i) (x i_1) + d + δ * (1 / ‖x i - x i_1‖ ^ 2))
    have b := sum_le_sum fun i (_ : i ∈ univ) => hV _ (g.1 i)
    --> b : ∑ i, V (x i) ≤ ∑ i, (vn (x i) + 19e-8)
    simp only [sum_add_distrib, c, c'] at a b
    --> a : … ≤ ∑ x_1, ∑ x_2 ∈ univ.erase x_1, W (x x_1) (x x_2) + 19 * (18 * d) + ∑ x_1, ∑ x_2 ∈ univ.erase x_1, δ * (1 / ‖x x_1 - x x_2‖ ^ 2)
    --> b : ∑ i, V (x i) ≤ ∑ x_1, vn (x x_1) + 19 * 19e-8
    simp only [edn, upP, pot_eq, sum_sub_distrib, ← mul_sum, ← sum_mul] at a ⊢
    --> a : … ≤ … + δ * ∑ i, ∑ i_1 ∈ univ.erase i, 1 / ‖x i - x i_1‖ ^ 2
    --> ⊢ 1 / 2 * ∑ i, gradSqOf i ψ x + ((∑ i, ∑ j ∈ univ.erase i, 1 / ‖x i - x j‖) / 2 - ∑ i, vn (x i) + enuc - quantity) * ψ x ^ 2 ≤ 1 / 2 * ∑ i, gradSqOf i ψ x + (1 / 2 * ∑ i, ∑ j ∈ univ.erase i, W (x i) (x j) - ∑ x_1, V (x x_1) + …) * ψ x ^ 2 + δ / 2 * ((∑ i, ∑ i_1 ∈ univ.erase i, 1 / ‖x i - x i_1‖ ^ 2) * ψ x ^ 2)
    linarith [mul_le_mul_of_nonneg_right a (sq_nonneg (ψ x)), mul_le_mul_of_nonneg_right b (sq_nonneg (ψ x))])
  --> B : particles.energy ψ - quantity * ∫ (x : Config 19), ψ x ^ 2 ≤ 1 / 2 * T + v + δ / 2 * ∑ i, ∑ i_1 ∈ univ.erase i, ∫ (x : Config 19), (fun x => 1 / ‖x i - x i_1‖ ^ 2 * ψ x ^ 2) x
  linarith [unsym h, mul_le_mul_of_nonneg_left A hδ]
section
variable {r : Fin 19 → Fn} {S : Fin 19 → ℝ} (h : ∀ i, HI (r i) (S i))
include h
lemma prod0 : HI (fun x : Config 19 => ∏ i, r i (x i)) (∏ i, S i) :=
  ⟨Integrable.fintype_prod fun i => (h i).1, (integral_fintype_prod_volume_eq_prod r).trans (prod_congr rfl fun i _ => (h i).2)⟩
variable (n : ∀ i, S i ≠ 0)
include n
lemma prod1 (i) {f : Fn} {v} (k : HI f v) : HI (fun x : Config 19 => f (x i) * ∏ j ∈ univ.erase i, r j (x j)) ((∏ i, S i) * (v / S i)) := by
  have e (a : ℝ) (b : Fin 19 → ℝ) : ∏ j, (if j = i then a else b j) = a * ∏ j ∈ univ.erase i, b j := by
    rw [← mul_prod_erase _ _ (mem_univ i), if_pos rfl, prod_congr rfl fun j hj => if_neg (ne_of_mem_erase hj)]
  refine (prod0 (r := fun j => if j = i then f else r j) (S := fun j => if j = i then v else S j) fun j => by split_ifs; exacts [k, h j]).cg (fun x => ?_) ?_
  --> x : Config 19
  --> ⊢ f (x i) * ∏ j ∈ univ.erase i, r j (x j) = ∏ i_1, (if i_1 = i then f else r i_1) (x i_1)
  · rw [← e]; /-> ⊢ (∏ j, if j = i then f (x i) else r j (x j)) = ∏ i_1, (if i_1 = i then f else r i_1) (x i_1) -/ exact prod_congr rfl fun j _ => by split_ifs with c <;> simp only [c]
  --> ⊢ (∏ i, S i) * (v / S i) = ∏ i_1, if i_1 = i then v else S i_1
  · rw [e, ← mul_prod_erase _ _ (mem_univ i)]; have := n i; /-> this : S i ≠ 0  ⊢ (S i * ∏ x ∈ univ.erase i, S x) * (v / S i) = v * ∏ j ∈ univ.erase i, S j -/ field_simp
lemma prod1' (i) {f : Fn} {v} (k : HI (fun y => r i y * f y) v) : HI (fun x : Config 19 => f (x i) * ∏ j, r j (x j)) ((∏ i, S i) * (v / S i)) :=
  (prod1 h n i k).cg fun x => by rw [← mul_prod_erase _ _ (mem_univ i)]; /-> ⊢ f (x i) * (r i (x i) * ∏ x_1 ∈ univ.erase i, r x_1 (x x_1)) = r i (x i) * f (x i) * ∏ j ∈ univ.erase i, r j (x j) -/ ring
lemma prod2 {i j} (ij : i ≠ j) (K : GS) (hK : ∀ t, 0 < K.a t) {v} (k : HI (fun z : Space × Space => r i z.1 * (r j z.2 * K.ev z.1 z.2)) v) :
    HI (fun x : Config 19 => K.ev (x i) (x j) * ∏ j, r j (x j)) ((∏ i, S i) * (v / (S i * S j))) := by
  have a : HI (fun x => ∫ y, r i x * (r j y * K.ev x y)) v := ⟨k.1.integral_prod_left, (integral_prod _ k.1).symm.trans k.2⟩
  simp only [integral_const_mul] at a
  --> a : HI (fun x => r i x * ∫ (a : Space), r j a * K.ev x a) v
  have b := (prod1' h n i a).mul (1 / S j)
  --> b : HI (fun x => 1 / S j * ((∫ (a : Space), r j a * K.ev (x i) a) * ∏ j, r j (x j))) (1 / S j * ((∏ i, S i) * (v / S i)))
  have I : Integrable fun x : Config 19 => K.ev (x i) (x j) * ∏ j, r j (x j) :=
    ((HI.lin K.n K.c fun t => ⟨int_gs (prod0 h).1 (hK t).le (measurable_pi_apply i) (measurable_pi_apply j), rfl⟩).cg (fun x => by
      --> x : Config 19
      --> ⊢ K.ev (x i) (x j) * ∏ j, r j (x j) = ∑ i_1 ∈ range K.n, K.c i_1 * ((∏ i, r i (x i)) * gs (K.a i_1) (x i) (x j))
      rw [GS.ev, sum_mul]; exact sum_congr rfl fun _ _ => by ring) rfl).1
  refine ⟨I, Eq.trans ?_ (b.2.trans (by ring))⟩
  --> ⊢ ∫ (x : Config 19), … x = ∫ (x : Config 19), (fun x => 1 / S j * ((∫ (a : Space), r j a * K.ev (x i) a) * ∏ j, r j (x j))) x
  rw [← ((Slice.one j).fubini I).2, ← ((Slice.one j).fubini b.1).2]
  --> ⊢ ∫ (x : Config 19), ∫ (y : Space), K.ev ((Slice.one j).put x y i) ((Slice.one j).put x y j) * ∏ j_1, r j_1 ((Slice.one j).put x y j_1) ∂(Slice.one j).rest = ∫ (x : Config 19), ∫ (y : Space), 1 / S j * ((∫ (a : Space), r j a * K.ev ((Slice.one j).put x y i) a) * ∏ j_1, r j_1 ((Slice.one j).put x y j_1)) ∂(Slice.one j).rest
  congr 1; funext x
  --> x : Config 19
  --> ⊢ ∫ (y : Space), K.ev ((Slice.one j).put x y i) ((Slice.one j).put x y j) * ∏ j_1, r j_1 ((Slice.one j).put x y j_1) = ∫ (y : Space), 1 / S j * ((∫ (a : Space), r j a * K.ev ((Slice.one j).put x y i) a) * ∏ j_1, r j_1 ((Slice.one j).put x y j_1))
  have e y : ∏ k, r k (Function.update x j y k) = r j y * ∏ k ∈ univ.erase j, r k (x k) := by
    rw [← mul_prod_erase _ _ (mem_univ j), Function.update_self, prod_congr rfl fun k hk => by rw [Function.update_of_ne (ne_of_mem_erase hk)]]
  simp only [Slice.one_put, e, Function.update_of_ne ij, integral_const_mul, integral_mul_const, (h j).2]
  --> ⊢ ∫ (y : Space), K.ev (x i) (Function.update x j y j) * (r j y * ∏ k ∈ univ.erase j, r k (x k)) = 1 / S j * ((∫ (a : Space), r j a * K.ev (x i) a) * (S j * ∏ k ∈ univ.erase j, r k (x k)))
  simp only [← mul_assoc, integral_mul_const, mul_comm (r j _)]
  --> ⊢ ∫ (y : Space), (… * ∏ k ∈ univ.erase j, r k (x k)) * r j y = (1 / S j * ∫ (a : Space), K.ev (x i) a * r j a) * S j * ∏ k ∈ univ.erase j, r k (x k)
  have := n j; field_simp
  --> this : S j ≠ 0  ⊢ … = (∏ k ∈ univ.erase j, r k (x k)) * ∫ (a : Space), K.ev (x i) a * r j a
  simp only [Function.update_self]; rw [← integral_const_mul]; congr 1; ext; /-> x✝ : Space  ⊢ (K.ev (x i) x✝ * ∏ k ∈ univ.erase j, r k (x k)) * r j x✝ = (∏ k ∈ univ.erase j, r k (x k)) * (K.ev (x i) x✝ * r j x✝) -/ ring
end
theorem up2 {ι} (s : Finset ι) (C : ι → ℝ) (U : ι → Fin 19 → Fn) (S T v : ι → ι → Fin 19 → ℝ) (J : ι → ι → Fin 19 → Fin 19 → ℝ) (K : GS) (hK : ∀ t, 0 < K.a t) {V : Fn} {d δ : ℝ}
    (hδ : 0 ≤ δ) (hW : ∀ x y, x ≠ y → 1 / ‖x - y‖ ≤ K.ev x y + d + δ * (1 / ‖x - y‖ ^ 2)) (hV : ∀ y, (∀ c, y ≠ nR c) → V y ≤ vn y + 19e-8)
    (t : ∀ a i, Trial (U a i)) (D : ∀ a i, Differentiable ℝ (U a i)) (n : ∀ a ∈ s, ∀ b ∈ s, ∀ i, S a b i ≠ 0)
    (hS : ∀ a b i, HI (fun y => U a i y * U b i y) (S a b i)) (hT : ∀ a b i, HI (gd (U a i) (U b i)) (T a b i))
    (hv : ∀ a b i, HI (fun y => U a i y * U b i y * V y) (v a b i))
    (hJ : ∀ a b i j, HI (fun z : Space × Space => U a i z.1 * U b i z.1 * (U a j z.2 * U b j z.2 * K.ev z.1 z.2)) (J a b i j)) :
    0 ≤ ∑ a ∈ s, ∑ b ∈ s, C a * C b * (∏ i, S a b i) * (∑ i, ((1 / 2 + 36 * δ) * (T a b i / S a b i) - v a b i / S a b i +
      1 / 2 * ∑ j ∈ univ.erase i, J a b i j / (S a b i * S a b j)) + (enuc + 171 * d + 361e-8 - quantity)) := by
  have e i k (x : Config 19) : pd (unitOf i k) (fun x => ∑ a ∈ s, C a * ∏ i, U a i (x i)) x = ∑ a ∈ s, C a * (pd (unit k) (U a i) (x i) * ∏ j ∈ univ.erase i, U a j (x j)) := by
    refine pd_of_line (DifferentiableAt.fun_sum fun a _ => (HasFDerivAt.finset_prod fun j _ => ((D a j _).comp x (differentiableAt_apply j x)).hasFDerivAt).differentiableAt.const_mul _) ?_
    --> ⊢ HasDerivAt (fun t => ∑ a ∈ s, C a * ∏ i_1, U a i_1 ((x + t • unitOf i k) i_1)) (∑ a ∈ s, …) 0
    have e (t : ℝ) a : ∏ j, U a j ((x + t • unitOf i k) j) = U a i (x i + t • unit k) * ∏ j ∈ univ.erase i, U a j (x j) := by
      rw [← mul_prod_erase _ _ (mem_univ i)]
      --> ⊢ U a i ((x + t • unitOf i k) i) * ∏ x_1 ∈ univ.erase i, U a x_1 ((x + t • unitOf i k) x_1) = …
      exact congrArg₂ _ (by simp [unitOf, unit]) (prod_congr rfl fun j hj => by simp [unitOf, ne_of_mem_erase hj])
    simp only [e]
    --> ⊢ HasDerivAt (fun t => ∑ x_1 ∈ s, C x_1 * (U x_1 i (x i + t • unit k) * ∏ j ∈ univ.erase i, U x_1 j (x j))) … 0
    exact HasDerivAt.fun_sum fun a _ => (HasDerivAt.mul_const ((D a i _).hasFDerivAt.hasLineDerivAt _) _).const_mul _
  have A := HI.sum fun a ha => HI.sum fun b hb => (HI.sum (s := univ) fun i _ => prod1 (hS a b) (n a ha b hb) i (hT a b i)).mul (C a * C b)
  --> A : HI (fun x => ∑ i ∈ s, ∑ i_1 ∈ s, C i * C i_1 * ∑ i_2, gd (U i i_2) (U i_1 i_2) (x i_2) * ∏ j ∈ univ.erase i_2, U i j (x j) * U i_1 j (x j)) (∑ i ∈ s, ∑ i_1 ∈ s, C i * C i_1 * ∑ i_2, (∏ i_3, S i i_1 i_3) * (T i i_1 i_2 / S i i_1 i_2))
  have B := HI.sum fun a ha => HI.sum fun b hb => ((HI.sum (s := univ) fun i _ => ((HI.sum (s := univ.erase i) fun j ij =>
    prod2 (hS a b) (n a ha b hb) (ne_of_mem_erase ij).symm K hK (hJ a b i j)).mul (1 / 2)).sub (prod1' (hS a b) (n a ha b hb) i (hv a b i))).add
    ((prod0 (hS a b)).mul (enuc + 171 * d + 361e-8 - quantity))).mul (C a * C b)
  refine (up1 (ψ := fun x => ∑ a ∈ s, C a * ∏ i, U a i (x i)) hδ hW hV (by have := fun a => Trial.prod (t a); fun_prop) (A.cg (fun x => ?_) rfl) (B.cg (fun x => ?_) rfl)).trans_eq ?_
  --> x : Config 19
  --> ⊢ ∑ i, gradSqOf i (fun x => ∑ a ∈ s, C a * ∏ i, U a i (x i)) x = ∑ i ∈ s, ∑ i_1 ∈ s, C i * C i_1 * ∑ i_2, gd (U i i_2) (U i_1 i_2) (x i_2) * ∏ j ∈ univ.erase i_2, U i j (x j) * U i_1 j (x j)
  · simp only [gradSqOf, e, sq, sum_mul_sum]
    --> ⊢ ∑ i, ∑ x_1, ∑ i_1 ∈ s, ∑ j ∈ s, C i_1 * (pd (unit x_1) (U i_1 i) (x i) * ∏ j ∈ univ.erase i, U i_1 j (x j)) * (C j * (pd (unit x_1) (U j i) (x i) * ∏ j_1 ∈ univ.erase i, U j j_1 (x j_1))) = …
    simp only [gd, sum_mul, mul_sum, sum_comm (s := (univ : Finset (Fin 3))) (t := s), sum_comm (s := (univ : Finset (Fin 19))) (t := s)]
    --> ⊢ ∑ x_1 ∈ s, ∑ y ∈ s, ∑ x_2, ∑ x_3, C x_1 * (pd (unit x_3) (U x_1 x_2) (x x_2) * ∏ j ∈ univ.erase x_2, U x_1 j (x j)) * (C y * (pd (unit x_3) (U y x_2) (x x_2) * ∏ j ∈ univ.erase x_2, U y j (x j))) = ∑ x_1 ∈ s, ∑ x_2 ∈ s, ∑ x_3, ∑ i, C x_1 * C x_2 * (pd (unit i) (U x_1 x_3) (x x_3) * pd (unit i) (U x_2 x_3) (x x_3) * ∏ j ∈ univ.erase x_3, U x_1 j (x j) * U x_2 j (x j))
    exact sum_congr rfl fun _ _ => sum_congr rfl fun _ _ => sum_congr rfl fun _ _ => sum_congr rfl fun _ _ => by simp only [prod_mul_distrib]; ring
  --> x : Config 19
  --> ⊢ upP K.ev V … x * (∑ a ∈ s, C a * ∏ i, U a i (x i)) ^ 2 = ∑ i ∈ s, ∑ i_1 ∈ s, C i * C i_1 * (∑ i_2, (1 / 2 * ∑ i_3 ∈ univ.erase i_2, K.ev (x i_2) (x i_3) * ∏ j, U i j (x j) * U i_1 j (x j) - V (x i_2) * ∏ j, U i j (x j) * U i_1 j (x j)) + (enuc + 171 * d + 361e-8 - quantity) * ∏ i_2, U i i_2 (x i_2) * U i_1 i_2 (x i_2))
  · rw [sq, sum_mul_sum, mul_sum]; refine sum_congr rfl fun _ _ => ?_
    --> x✝¹ : ι;  x✝ : x✝¹ ∈ s
    --> ⊢ … * ∑ j ∈ s, (C x✝¹ * ∏ i, U x✝¹ i (x i)) * (C j * ∏ i, U j i (x i)) = ∑ i ∈ s, C x✝¹ * C i * (∑ i_1, (1 / 2 * ∑ i_2 ∈ univ.erase i_1, K.ev (x i_1) (x i_2) * ∏ j, U x✝¹ j (x j) * U i j (x j) - V (x i_1) * ∏ j, U x✝¹ j (x j) * U i j (x j)) + … * ∏ i_1, U x✝¹ i_1 (x i_1) * U i i_1 (x i_1))
    rw [mul_sum]; refine sum_congr rfl fun _ _ => ?_
    --> x✝² : x✝³ ∈ s
    --> ⊢ … * ((C x✝³ * ∏ i, U x✝³ i (x i)) * (C x✝¹ * ∏ i, U x✝¹ i (x i))) = C x✝³ * C x✝¹ * (∑ i, (1 / 2 * ∑ i_1 ∈ univ.erase i, K.ev (x i) (x i_1) * ∏ j, U x✝³ j (x j) * U x✝¹ j (x j) - V (x i) * ∏ j, U x✝³ j (x j) * U x✝¹ j (x j)) + … * ∏ i, U x✝³ i (x i) * U x✝¹ i (x i))
    simp only [upP, sum_sub_distrib, ← mul_sum, ← sum_mul, prod_mul_distrib]; /-> ⊢ (1 / 2 * ∑ i, ∑ j ∈ univ.erase i, K.ev (x i) (x j) - ∑ x_1, V (x x_1) + …) * … = C x✝³ * C x✝¹ * (1 / 2 * ((∑ i, ∑ i_1 ∈ univ.erase i, K.ev (x i) (x i_1)) * ((∏ i, U x✝³ i (x i)) * ∏ i, U x✝¹ i (x i))) - (∑ x_1, V (x x_1)) * ((∏ i, U x✝³ i (x i)) * ∏ i, U x✝¹ i (x i)) + … * ((∏ i, U x✝³ i (x i)) * ∏ i, U x✝¹ i (x i))) -/ ring
  · rw [mul_sum, ← sum_add_distrib]; refine sum_congr rfl fun _ _ => ?_
    --> x✝¹ : ι;  x✝ : x✝¹ ∈ s  ⊢ (long)
    rw [mul_sum, ← sum_add_distrib]; refine sum_congr rfl fun _ _ => ?_
    --> x✝² : x✝³ ∈ s  ⊢ (long)
    simp only [sum_sub_distrib, sum_add_distrib, ← mul_sum]; ring
end
end

-- Module Upper
def Upper.Facts : Prop :=
  (((((((∑ «t» ∈ Finset.range (Numerics.«k_n» (2 : ℕ)), (Numerics.«tmb» (2 : ℕ) (Numerics.«kC» (2 : ℕ) «t») (Numerics.«kA» (2 : ℕ) «t») (0 : ℕ))) + (Numerics.«tmb» (2 : ℕ) (Numerics.«par» (7 : ℕ)) (0 : ℝ) (0 : ℕ))) + (Numerics.«tmb» (2 : ℕ) (Numerics.«pp» (8 : ℕ)) (0 : ℝ) … (the rest restates the numerics in Lean)
section
noncomputable section
open QM Numerics Finset
lemma hlc {α} [MeasureSpace α] {X : α → Space} {F : α → ℝ} {f g : ℕ → Fn} {v : ℕ → ℕ → ℝ} (n c d) (h : ∀ i j, HI (fun z => f i (X z) * g j (X z) * F z) (v i j)) :
    HI (fun z => lc n c f (X z) * lc n d g (X z) * F z) (∑ i ∈ range n, c i * ∑ j ∈ range n, d j * v i j) :=
  (HI.lin n c fun i => HI.lin n d (h i)).cg fun z => by
    --> ⊢ lc n c f (X z) * lc n d g (X z) * F z = ∑ i ∈ range n, c i * ∑ i_1 ∈ range n, d i_1 * (f i (X z) * g i_1 (X z) * F z)
    rw [lc, lc, sum_mul_sum]; simp only [sum_mul, mul_sum]; /-> ⊢ ∑ x ∈ range n, ∑ i ∈ range n, c x * f x (X z) * (d i * g i (X z)) * F z = ∑ x ∈ range n, ∑ i ∈ range n, c x * (d i * (f x (X z) * g i (X z) * F z)) -/ exact sum_congr rfl fun _ _ => sum_congr rfl fun _ _ => by ring
def uu (A a : ℕ) : Fn := lc (u_n 1) (u_u A a) fun i => (fm (A + 4) i).ev
def ukv (c : ℕ) : Comb := ⟨k_n 3, kC 3, fun t => gau (kA 3 t) (nR c)⟩
def uZ (A B a b c d : ℕ) := ∫ z : Space × Space, uu A a z.1 * uu A b z.1 * (uu B c z.2 * uu B d z.2 * (KK 2).ev z.1 z.2)
def uX (A : ℕ) (f : ℕ → ℕ → ℝ) := ∑ a ∈ range (u_n 0), ∑ b ∈ range (u_n 0), uW A a b * f a b
lemma uX_a (A) (f g : ℕ → ℕ → ℝ) : uX A (fun a b => f a b + g a b) = uX A f + uX A g := by simp only [uX, mul_add, sum_add_distrib]
lemma uX_c (A c) : uX A (fun _ _ => c) = uN A * c := by simp only [uX, uN, sum_mul]
lemma uX_m (A c) (f : ℕ → ℕ → ℝ) : uX A (fun a b => c * f a b) = c * uX A f := by simp only [uX, mul_sum, mul_left_comm]
lemma uhj (B k l) (p : P3) (hp : p.Gt 0) : HI (fun z : Space × Space => p.ev z.1 * ((fm B k).ev z.2 * (fm B l).ev z.2 * (KK 2).ev z.1 z.2)) ((fm B k).a2 (fm B l) ((KK 2).J p)) :=
  (Comb.h2 (X := Prod.snd) (F := fun z : Space × Space => p.ev z.1 * (KK 2).ev z.1 z.2) (fm_g B k) (fm_g B l) (add_zero 0).ge fun q hq =>
    ((KK 2).hj (fun t => (KK_p 2 t).le) hp hq).cg (fun z => by ring) rfl).cg fun z => by ring
lemma uhh (A B a b c d) : HI (fun z : Space × Space => uu A a z.1 * uu A b z.1 * (uu B c z.2 * uu B d z.2 * (KK 2).ev z.1 z.2))
    (∑ i ∈ range (u_n 1), u_u A a i * ∑ j ∈ range (u_n 1), u_u A b j * ∑ k ∈ range (u_n 1), u_u B c k * ∑ l ∈ range (u_n 1), u_u B d l *
      (fm (A + 4) i).a2 (fm (A + 4) j) fun p => (fm (B + 4) k).a2 (fm (B + 4) l) ((KK 2).J p)) :=
  hlc (X := Prod.fst) _ _ _ fun i j => (hlc (X := Prod.snd) (f := fun i => (fm (B + 4) i).ev) (g := fun i => (fm (B + 4) i).ev)
    (F := fun z : Space × Space => (fm (A + 4) i).ev z.1 * (fm (A + 4) j).ev z.1 * (KK 2).ev z.1 z.2) (u_n 1) (u_u B c) (u_u B d) fun k l =>
    (Comb.h2 (X := Prod.fst) (fm_g (A + 4) i) (fm_g (A + 4) j) (add_zero 0).ge (uhj (B + 4) k l)).cg (fun z => by ring) rfl).cg fun z => by unfold uu; /-> ⊢ (fm (A + 4) i).ev z.1 * (fm (A + 4) j).ev z.1 * (lc (u_n 1) (u_u B c) (fun i => (fm (B + 4) i).ev) z.2 * lc (u_n 1) (u_u B d) (fun i => (fm (B + 4) i).ev) z.2 * (KK 2).ev z.1 z.2) = lc (u_n 1) (u_u B c) (fun i => (fm (B + 4) i).ev) z.2 * lc (u_n 1) (u_u B d) (fun i => (fm (B + 4) i).ev) z.2 * ((fm (A + 4) i).ev z.1 * (fm (A + 4) j).ev z.1 * (KK 2).ev z.1 z.2) -/ ring
variable (hF : Fam.Facts)
include hF
lemma uZ_d {A} (hA : A < 3) (a b) : uZ A A a b a b = uJJ A a b := by
  have e (c x : ℝ) : (if c = 0 then 0 else c * x) = c * x := by split_ifs with h <;> simp [h]
  rw [uZ, (uhh ..).2]
  --> ⊢ (∑ i ∈ range (u_n 1), u_u A a i * ∑ j ∈ range (u_n 1), u_u A b j * ∑ k ∈ range (u_n 1), u_u A a k * ∑ l ∈ range (u_n 1), u_u A b l * (fm (A + 4) i).a2 (fm (A + 4) j) fun p => (fm (A + 4) k).a2 (fm (A + 4) l) ((KK 2).J p)) = uJJ A a b
  simp only [fm_a2 hF (by omega : A + 4 < 7), uJJ, e, uE, uEs, uEt, uEr, uH, uHs, uHt, uHr, uJ, uJs, uJ0, uJ1, uJ2, uF, uG, hA, if_true]; rfl
lemma uI_eq (j) {A B} (hA : uF j = A) (hB : uG j = B) : (uX A fun a b => uX B fun c d => uZ A B a b c d / (uS A a b * uS B c d)) = uI j := by
  have e A y (F : ℝ) : ∑ a ∈ range (u_n 0), ∑ b ∈ range (u_n 0), uW A a b / uS A a b * (uu A a y * uu A b y * F) =
      ∑ a ∈ range (u_n 1), ∑ b ∈ range (u_n 1), uD A a b * ((fm (A + 4) a).ev y * (fm (A + 4) b).ev y * F) := by
    have q n (h : ℕ → ℕ → ℝ) (x : ℕ → ℝ) : ∑ a ∈ range n, ∑ b ∈ range n, h a b * (x a * x b * F) = quad n h x * F := by
      simp only [quad, sum_mul]; /-> ⊢ … = ∑ x_1 ∈ range n, ∑ i ∈ range n, x x_1 * h x_1 i * x i * F -/ exact sum_congr rfl fun _ _ => sum_congr rfl fun _ _ => by ring
    rw [q, q]; simp only [uu, lc, mul_comm (u_u _ _ _)]; rw [quad_tr]; /-> ⊢ (quad (u_n 1) (fun k l => ∑ a ∈ range (u_n 0), u_u A a k * ∑ b ∈ range (u_n 0), uW A a b / uS A a b * u_u A b l) fun x => (fm (A + 4) x).ev y) * F = (quad (u_n 1) (uD A) fun a => (fm (A + 4) a).ev y) * F -/ rfl
  have P := HI.sum (s := range (u_n 0)) fun a _ => HI.lin (u_n 0) (fun b => uW A a b / uS A a b) fun b =>
    HI.sum (s := range (u_n 0)) fun c _ => HI.lin (u_n 0) (fun d => uW B c d / uS B c d) fun d => (⟨(uhh A B a b c d).1, rfl⟩ : HI _ (uZ A B a b c d))
  --> P : HI (fun x => ∑ i ∈ range (u_n 0), ∑ i_1 ∈ range (u_n 0), uW A i i_1 / uS A i i_1 * ∑ i_2 ∈ range (u_n 0), ∑ i_3 ∈ range (u_n 0), uW B i_2 i_3 / uS B i_2 i_3 * (uu A i x.1 * uu A i_1 x.1 * (uu B i_2 x.2 * uu B i_3 x.2 * (KK 2).ev x.1 x.2))) (∑ i ∈ range (u_n 0), ∑ i_1 ∈ range (u_n 0), uW A i i_1 / uS A i i_1 * ∑ i_2 ∈ range (u_n 0), ∑ i_3 ∈ range (u_n 0), uW B i_2 i_3 / uS B i_2 i_3 * uZ A B i i_1 i_2 i_3)
  have Q p hp := HI.sum (s := range (u_n 1)) fun c _ => HI.lin (u_n 1) (uD B c) fun d => uhj (B + 4) c d p hp
  --> Q : ∀ (p : P3), p.Gt 0 → HI (fun x => ∑ i ∈ range (u_n 1), ∑ i_1 ∈ range (u_n 1), uD B i i_1 * (p.ev x.1 * ((fm (B + 4) i).ev x.2 * (fm (B + 4) i_1).ev x.2 * (KK 2).ev x.1 x.2))) (∑ i ∈ range (u_n 1), ∑ i_1 ∈ range (u_n 1), uD B i i_1 * (fm (B + 4) i).a2 (fm (B + 4) i_1) ((KK 2).J p))
  simp only [mul_left_comm (uD _ _ _) (P3.ev _ _), ← mul_sum] at Q
  --> Q : ∀ (p : P3), p.Gt 0 → HI (fun x => p.ev x.1 * ∑ i ∈ range (u_n 1), ∑ i_1 ∈ range (u_n 1), uD B i i_1 * …) …
  have R := HI.sum (s := range (u_n 1)) fun a _ => HI.lin (u_n 1) (uD A a) fun b => Comb.h2 (X := Prod.fst) (fm_g (A + 4) a) (fm_g (A + 4) b) (add_zero 0).ge Q
  refine Eq.trans ?_ (P.2.symm.trans ((R.eq fun z => ?_).trans ?_))
  --> ⊢ … = ∑ i ∈ range (u_n 0), ∑ i_1 ∈ range (u_n 0), uW A i i_1 / uS A i i_1 * ∑ i_2 ∈ range (u_n 0), ∑ i_3 ∈ range (u_n 0), uW B i_2 i_3 / uS B i_2 i_3 * uZ A B i i_1 i_2 i_3
  · simp only [uX, mul_sum]; /-> ⊢ ∑ x ∈ range (u_n 0), ∑ x_1 ∈ range (u_n 0), ∑ x_2 ∈ range (u_n 0), ∑ i ∈ range (u_n 0), uW A x x_1 * (uW B x_2 i * (uZ A B x x_1 x_2 i / (uS A x x_1 * uS B x_2 i))) = ∑ x ∈ range (u_n 0), ∑ x_1 ∈ range (u_n 0), ∑ x_2 ∈ range (u_n 0), ∑ i ∈ range (u_n 0), uW A x x_1 / uS A x x_1 * (uW B x_2 i / uS B x_2 i * uZ A B x x_1 x_2 i) -/ exact sum_congr rfl fun _ _ => sum_congr rfl fun _ _ => sum_congr rfl fun _ _ => sum_congr rfl fun _ _ => by ring
  --> z : Space × Space  ⊢ (long)
  · rw [← e, ← e]; simp only [mul_sum]; exact sum_congr rfl fun _ _ => sum_congr rfl fun _ _ => sum_congr rfl fun _ _ => sum_congr rfl fun _ _ => by ring
  --> ⊢ (∑ i ∈ range (u_n 1), ∑ i_1 ∈ range (u_n 1), uD A i i_1 * (fm (A + 4) i).a2 (fm (A + 4) i_1) fun p => ∑ i ∈ range (u_n 1), ∑ i_2 ∈ range (u_n 1), uD B i i_2 * (fm (B + 4) i).a2 (fm (B + 4) i_2) ((KK 2).J p)) = uI j
  · subst hA hB
    --> Q : ∀ (p : P3), p.Gt 0 → HI (fun x => p.ev x.1 * ∑ i ∈ range (u_n 1), ∑ i_1 ∈ range (u_n 1), uD (uG j) i i_1 * ((fm (uG j + 4) i).ev x.2 * (fm (uG j + 4) i_1).ev x.2 * (KK 2).ev x.1 x.2)) (∑ i ∈ range (u_n 1), ∑ i_1 ∈ range (u_n 1), uD (uG j) i i_1 * (fm (uG j + 4) i).a2 (fm (uG j + 4) i_1) ((KK 2).J p))
    --> ⊢ (∑ i ∈ range (u_n 1), ∑ i_1 ∈ range (u_n 1), uD (uF j) i i_1 * (fm (uF j + 4) i).a2 (fm (uF j + 4) i_1) fun p => ∑ i ∈ range (u_n 1), ∑ i_2 ∈ range (u_n 1), uD (uG j) i i_2 * (fm (uG j + 4) i).a2 (fm (uG j + 4) i_2) ((KK 2).J p)) = uI j
    simp only [fm_a2 hF (by unfold uF; split_ifs <;> omega : uF j + 4 < 7), fm_a2 hF (by unfold uG; split_ifs <;> omega : uG j + 4 < 7)]; rfl
theorem upper (h : Upper.Facts) : quantity ≤ uTot := by
  obtain ⟨f, f3, fs, fp⟩ : ∃ f : Fin 19 → ℕ, (∀ i, f i < 3) ∧ (∀ g : ℕ → ℝ, ∑ i, g (f i) = 6 * g 0 + 4 * g 1 + 9 * g 2) ∧ ∀ g : ℕ → ℝ, ∏ i, g (f i) = g 0 ^ 6 * g 1 ^ 4 * g 2 ^ 9 :=
    ⟨![0, 0, 0, 0, 0, 0, 1, 1, 1, 1, 2, 2, 2, 2, 2, 2, 2, 2, 2], by decide, fun g => by simp only [Fin.sum_univ_succ, Matrix.cons_val_zero, Matrix.cons_val_succ, Fin.sum_univ_zero]; /-> g : ℕ → ℝ  ⊢ g 0 + (g 0 + (g 0 + (g 0 + (g 0 + (g 0 + (g 1 + (g 1 + (g 1 + (g 1 + (g 2 + (g 2 + (g 2 + (g 2 + (g 2 + (g 2 + (g 2 + (g 2 + (g 2 + 0)))))))))))))))))) = 6 * g 0 + 4 * g 1 + 9 * g 2 -/ ring,
      fun g => by simp only [Fin.prod_univ_succ, Matrix.cons_val_zero, Matrix.cons_val_succ, Fin.prod_univ_zero]; /-> g : ℕ → ℝ  ⊢ g 0 * (g 0 * (g 0 * (g 0 * (g 0 * (g 0 * (g 1 * (g 1 * (g 1 * (g 1 * (g 2 * (g 2 * (g 2 * (g 2 * (g 2 * (g 2 * (g 2 * (g 2 * (g 2 * 1)))))))))))))))))) = g 0 ^ 6 * g 1 ^ 4 * g 2 ^ 9 -/ ring⟩
  let s (a : ℕ × ℕ × ℕ) (A : ℕ) := if A = 0 then a.1 else if A = 1 then a.2.1 else a.2.2
  have sl a (ha : a ∈ range (u_n 0) ×ˢ range (u_n 0) ×ˢ range (u_n 0)) A : s a A < u_n 0 := by
    simp only [mem_product, mem_range] at ha; simp only [s]; /-> ha : a.1 < u_n 0 ∧ a.2.1 < u_n 0 ∧ a.2.2 < u_n 0  ⊢ (if A = 0 then a.1 else if A = 1 then a.2.1 else a.2.2) < u_n 0 -/ split_ifs <;> omega
  have U := up2 _ (fun a => u_c 0 a.1 * u_c 1 a.2.1 * u_c 2 a.2.2) (fun a i => uu (f i) (s a (f i))) (fun a b i => uS (f i) (s a (f i)) (s b (f i)))
    (fun a b i => -uL (f i) (s a (f i)) (s b (f i))) (fun a b i => uV (f i) (s a (f i)) (s b (f i)))
    (fun a b i j => uZ (f i) (f j) (s a (f i)) (s b (f i)) (s a (f j)) (s b (f j))) (KK 2) (KK_p 2) (V := fun y => ∑ c ∈ range 6, nZ c * (ukv c).ev y) (d := par 7) (δ := pp 8)
    (pz_p _).le ?_ ?_ (fun _ _ => lc_t _ _ fun _ => (fm_g _ _).trial) ?_ (fun a ha b hb i => (h.2.2.1 _ (f3 i) _ (sl a ha _) _ (sl b hb _)).ne') ?_ ?_ ?_ fun _ _ _ _ => ⟨(uhh ..).1, rfl⟩
  · have sy A B a b c d : uZ A B a b c d = uZ B A c d a b := (integral_prod_swap _).symm.trans (integral_congr_ae (ae_of_all _ fun z => by
      --> A B a b c d : ℕ;  z : Space × Space
      --> ⊢ (fun z => uu A a z.swap.1 * uu A b z.swap.1 * (uu B c z.swap.2 * uu B d z.swap.2 * (KK 2).ev z.swap.1 z.swap.2)) z = (fun z => uu B c z.1 * uu B d z.1 * (uu A a z.2 * uu A b z.2 * (KK 2).ev z.1 z.2)) z
      simp only [Prod.fst_swap, Prod.snd_swap, GS.ev, gs_comm _ z.2]; /-> ⊢ uu A a z.2 * uu A b z.2 * (uu B c z.1 * uu B d z.1 * ∑ x ∈ range (KK 2).n, (KK 2).c x * gs ((KK 2).a x) z.1 z.2) = uu B c z.1 * uu B d z.1 * (uu A a z.2 * uu A b z.2 * ∑ x ∈ range (KK 2).n, (KK 2).c x * gs ((KK 2).a x) z.1 z.2) -/ ring))
    have sp {κ : Type} (t : Finset κ) (F : ℕ × κ → ℕ × κ → ℝ) : ∑ a ∈ range (u_n 0) ×ˢ t, ∑ b ∈ range (u_n 0) ×ˢ t, F a b =
        ∑ a ∈ range (u_n 0), ∑ b ∈ range (u_n 0), ∑ c ∈ t, ∑ d ∈ t, F (a, c) (b, d) := by simp only [sum_product]; /-> ⊢ ∑ x ∈ range (u_n 0), ∑ y ∈ t, ∑ x_1 ∈ range (u_n 0), ∑ y_1 ∈ t, F (x, y) (x_1, y_1) = … -/ exact sum_congr rfl fun _ _ => sum_comm
    unfold uTot
    --> ⊢ quantity ≤ uA 0 / uN 0 + uA 1 / uN 1 + uA 2 / uN 2 + 24 * uI 3 / (uN 0 * uN 1) + 36 * uI 4 / (uN 1 * uN 2) + 54 * uI 5 / (uN 0 * uN 2) + (enuc + 171 * par 7 + 361e-8)
    generalize enuc + 171 * par 7 + 361e-8 = c0 at *
    --> c0 : ℝ  ⊢ quantity ≤ … + c0
    have V : 0 ≤ uX 0 fun a b => uX 1 fun c d => uX 2 fun e g => u2 0 a b + u2 1 c d + u2 2 e g + 24 * (uZ 0 1 a b c d / (uS 0 a b * uS 1 c d)) +
        36 * (uZ 1 2 c d e g / (uS 1 c d * uS 2 e g)) + 54 * (uZ 0 2 a b e g / (uS 0 a b * uS 2 e g)) + (c0 - quantity) := by
      refine U.trans_eq ?_
      have p a b := fp fun A => uS A (s a A) (s b A)
      --> p : ∀ (a b : ℕ × ℕ × ℕ), ∏ i, uS (f i) (s a (f i)) (s b (f i)) = uS 0 (s a 0) (s b 0) ^ 6 * uS 1 (s a 1) (s b 1) ^ 4 * uS 2 (s a 2) (s b 2) ^ 9
      --> ⊢ (long)
      have q a b A := fs fun B => uZ A B (s a A) (s b A) (s a B) (s b B) / (uS A (s a A) (s b A) * uS B (s a B) (s b B))
      have r a b := fs fun A => (1 / 2 + 36 * pp 8) * (-uL A (s a A) (s b A) / uS A (s a A) (s b A)) - uV A (s a A) (s b A) / uS A (s a A) (s b A) +
        1 / 2 * (∑ j, uZ A (f j) (s a A) (s b A) (s a (f j)) (s b (f j)) / (uS A (s a A) (s b A) * uS (f j) (s a (f j)) (s b (f j))) -
          uZ A A (s a A) (s b A) (s a A) (s b A) / (uS A (s a A) (s b A) * uS A (s a A) (s b A)))
      simp only [sum_erase_eq_sub (mem_univ _), p, r]
      simp only [q, sp]
      simp only [uX, mul_sum]
      iterate 6 refine sum_congr rfl fun _ _ => ?_
      --> x✝¹¹ : ℕ;  x✝¹⁰ : x✝¹¹ ∈ range (u_n 0);  x✝⁹ : ℕ;  x✝⁸ : x✝⁹ ∈ range (u_n 0);  x✝⁷ : ℕ
      --> x✝⁶ : x✝⁷ ∈ range (u_n 0);  x✝⁵ : ℕ;  x✝⁴ : x✝⁵ ∈ range (u_n 0);  x✝³ : ℕ;  x✝² : x✝³ ∈ range (u_n 0)
      --> x✝¹ : ℕ;  x✝ : x✝¹ ∈ range (u_n 0)  ⊢ (long)
      simp only [s, uW, u2, u1, uP, if_true, one_ne_zero, two_ne_zero, OfNat.ofNat_ne_one, OfNat.ofNat_ne_zero, if_false, Nat.cast_ofNat, sy 1 0, sy 2 0, sy 2 1, uZ_d hF (by omega : 0 < 3), uZ_d hF (by omega : 1 < 3), uZ_d hF (by omega : 2 < 3)]
      ring
    simp only [uX_a, uX_c, uX_m, uI_eq hF 3 (A := 0) (B := 1) rfl rfl, uI_eq hF 4 (A := 1) (B := 2) rfl rfl, uI_eq hF 5 (A := 0) (B := 2) rfl rfl, show ∀ A, uX A (u2 A) = uA A from fun _ => rfl] at V
    --> V : 0 ≤ uN 1 * (uN 2 * uA 0) + uN 0 * (uN 2 * uA 1) + uN 0 * (uN 1 * uA 2) + uN 2 * (24 * uI 3) + uN 0 * (36 * uI 4) + uN 1 * (54 * uI 5) + uN 0 * (uN 1 * (uN 2 * (c0 - quantity)))
    obtain ⟨a, b, c⟩ := h.2.2.2.1
    --> a : 0 < uN 0;  b : 0 < uN 1;  c : 0 < uN 2
    refine sub_nonneg.1 ((div_nonneg V (mul_pos (mul_pos a b) c).le).trans_eq ?_)
    --> ⊢ (uN 1 * (uN 2 * uA 0) + uN 0 * (uN 2 * uA 1) + uN 0 * (uN 1 * uA 2) + uN 2 * (24 * uI 3) + uN 0 * (36 * uI 4) + uN 1 * (54 * uI 5) + uN 0 * (uN 1 * (uN 2 * (c0 - quantity)))) / (uN 0 * uN 1 * uN 2) = … - quantity
    field_simp; /-> ⊢ uN 2 * (uN 1 * uA 0 + uN 0 * uA 1) + uN 1 * uN 0 * uA 2 + uN 2 * 24 * uI 3 + uN 0 * 36 * uI 4 + uN 1 * 54 * uI 5 + uN 1 * uN 2 * uN 0 * (c0 - quantity) = uN 2 * (uN 1 * uA 0 + uN 0 * uA 1) + uN 1 * uN 0 * uA 2 + uN 2 * 24 * uI 3 + uN 0 * 36 * uI 4 + uN 1 * 54 * uI 5 + uN 1 * uN 2 * uN 0 * c0 - uN 1 * uN 2 * uN 0 * quantity -/ ring
  --> ⊢ ∀ (x y : Space), x ≠ y → 1 / ‖x - y‖ ≤ (KK 2).ev x y + par 7 + pp 8 * (1 / ‖x - y‖ ^ 2)
  · intro x y n
    --> x y : Space;  n : x ≠ y
    have := chk (fun F => ∑ t ∈ range (k_n 2), F (kC 2 t) (kA 2 t) 0 + F (par 7) 0 0 + F (pp 8) 0 2 + F (-1) 0 1) (gg 0) h.1.1 h.1.2 (by tl) (norm_sub_pos_iff.2 n)
    --> this : 0 ≤ ∑ t ∈ range (k_n 2), (fun c a m => c * Real.exp (-a * ‖x - y‖ ^ 2) / ‖x - y‖ ^ m) (kC 2 t) (kA 2 t) 0 + (fun c a m => c * Real.exp (-a * ‖x - y‖ ^ 2) / ‖x - y‖ ^ m) (par 7) 0 0 + (fun c a m => c * Real.exp (-a * ‖x - y‖ ^ 2) / ‖x - y‖ ^ m) (pp 8) 0 2 + (fun c a m => c * Real.exp (-a * ‖x - y‖ ^ 2) / ‖x - y‖ ^ m) (-1) 0 1
    simp only [pow_zero, div_one, neg_zero, zero_mul, Real.exp_zero, pow_one, mul_div_assoc] at this
    --> this : 0 ≤ ∑ x_1 ∈ range (k_n 2), kC 2 x_1 * Real.exp (-kA 2 x_1 * ‖x - y‖ ^ 2) + par 7 * 1 + pp 8 * (1 / ‖x - y‖ ^ 2) + -1 * (1 / ‖x - y‖)
    simp only [GS.ev, KK, gs]; /-> ⊢ 1 / ‖x - y‖ ≤ ∑ t ∈ range (k_n 2), kC 2 t * Real.exp (-kA 2 t * ‖x - y‖ ^ 2) + par 7 + pp 8 * (1 / ‖x - y‖ ^ 2) -/ linarith
  --> ⊢ ∀ (y : Space), (∀ (c : ℕ), y ≠ nR c) → ∑ c ∈ range 6, nZ c * (ukv c).ev y ≤ vn y + 19e-8
  · intro y n
    --> y : Space;  n : ∀ (c : ℕ), y ≠ nR c
    refine (sum_le_sum fun c _ => mul_le_mul_of_nonneg_left (?_ : _ ≤ 1 / ‖y - nR c‖ + 1e-8) (nZ_p c).le).trans_eq ?_
    --> c : ℕ;  x✝ : c ∈ range 6  ⊢ (ukv c).ev y ≤ 1 / ‖y - nR c‖ + 1e-8
    · have := chk (fun F => ∑ t ∈ range (k_n 3), F (-kC 3 t) (kA 3 t) 0 + F 1e-8 0 0 + F 1 0 1) (gg 1) h.2.1.1 h.2.1.2 (by tl) (norm_sub_pos_iff.2 (n c))
      --> this : 0 ≤ ∑ t ∈ range (k_n 3), (fun c_1 a m => c_1 * Real.exp (-a * ‖y - nR c‖ ^ 2) / ‖y - nR c‖ ^ m) (-kC 3 t) (kA 3 t) 0 + (fun c_1 a m => c_1 * Real.exp (-a * ‖y - nR c‖ ^ 2) / ‖y - nR c‖ ^ m) 1e-8 0 0 + (fun c_1 a m => c_1 * Real.exp (-a * ‖y - nR c‖ ^ 2) / ‖y - nR c‖ ^ m) 1 0 1
      simp only [pow_zero, div_one, neg_zero, zero_mul, Real.exp_zero, pow_one, mul_div_assoc, neg_mul (kC _ _), sum_neg_distrib] at this
      --> this : 0 ≤ -∑ x ∈ range (k_n 3), kC 3 x * Real.exp (-kA 3 x * ‖y - nR c‖ ^ 2) + 1e-8 * 1 + 1 * (1 / ‖y - nR c‖)
      simp only [Comb.ev, Comb.ap, ukv, P3.ev_gau, gs]; /-> ⊢ ∑ s ∈ range (k_n 3), kC 3 s * Real.exp (-kA 3 s * ‖y - nR c‖ ^ 2) ≤ 1 / ‖y - nR c‖ + 1e-8 -/ linarith
    --> ⊢ ∑ i ∈ range 6, nZ i * (1 / ‖y - nR i‖ + 1e-8) = vn y + 19e-8
    · simp only [mul_add, sum_add_distrib, vn, mul_one_div]; /-> ⊢ ∑ x ∈ range 6, nZ x / ‖y - nR x‖ + ∑ x ∈ range 6, nZ x * 1e-8 = ∑ x ∈ range 6, nZ x / ‖y - nR x‖ + 19e-8 -/ norm_num [sum_range_succ, nZ]
  --> ⊢ ∀ (a : ℕ × ℕ × ℕ) (i : Fin 19), Differentiable ℝ (uu (f i) (s a (f i)))
  · intro a i; unfold uu lc; simp only [Comb.ev, Comb.ap, P3.ev, sep, P1.ev]; /-> a : ℕ × ℕ × ℕ;  i : Fin 19  ⊢ (long) -/ fun_prop
  --> ⊢ ∀ (a b : ℕ × ℕ × ℕ) (i : Fin 19), HI (fun y => uu (f i) (s a (f i)) y * uu (f i) (s b (f i)) y) (uS (f i) (s a (f i)) (s b (f i)))
  · intro a b i; generalize f i = A
    --> a b : ℕ × ℕ × ℕ;  i : Fin 19;  A : ℕ
    --> ⊢ HI (fun y => uu A (s a A) y * uu A (s b A) y) (uS A (s a A) (s b A))
    exact (hlc (X := id) (F := 1) (f := fun i => (fm (A + 4) i).ev) (g := fun i => (fm (A + 4) i).ev) (u_n 1) (u_u A (s a A)) (u_u A (s b A)) fun i j =>
      (Comb.hS (fm_g (A + 4) i) (fm_g (A + 4) j)).cg (fun _ => mul_one _) rfl).cg fun _ => (mul_one _).symm
  --> ⊢ ∀ (a b : ℕ × ℕ × ℕ) (i : Fin 19), HI (gd (uu (f i) (s a (f i))) (uu (f i) (s b (f i)))) (-uL (f i) (s a (f i)) (s b (f i)))
  · intro a b i; generalize f i = A
    --> a b : ℕ × ℕ × ℕ;  i : Fin 19;  A : ℕ  ⊢ HI (gd (uu A (s a A)) (uu A (s b A))) (-uL A (s a A) (s b A))
    refine ((WL.lin (u_n 1) (u_u A (s a A)) fun k => (fm_g (A + 4) k).wl).h (uu A (s b A)) (lc_t _ _ fun _ => (fm_g _ _).trial)).cg (fun _ => rfl) (congrArg _ (Eq.symm ?_))
    --> ⊢ ip (fun x => ∑ i ∈ range (u_n 1), u_u A (s a A) i * (fm (A + 4) i).lp x) (uu A (s b A)) = uL A (s a A) (s b A)
    exact (hlc (X := id) (F := 1) (f := fun i => (fm (A + 4) i).lp) (g := fun i => (fm (A + 4) i).ev) (u_n 1) (u_u A (s a A)) (u_u A (s b A)) fun i j =>
      (Comb.hlS (fm_g (A + 4) i) (fm_g (A + 4) j)).cg (fun _ => mul_one _) rfl).eq fun _ => (mul_one _).symm
  --> ⊢ ∀ (a b : ℕ × ℕ × ℕ) (i : Fin 19), HI (fun y => uu (f i) (s a (f i)) y * uu (f i) (s b (f i)) y * ∑ c ∈ range 6, nZ c * (ukv c).ev y) (uV (f i) (s a (f i)) (s b (f i)))
  · intro a b i; have := f3 i; generalize f i = A at *
    --> a b : ℕ × ℕ × ℕ;  i : Fin 19;  A : ℕ;  this : A < 3
    --> ⊢ HI (fun y => uu A (s a A) y * uu A (s b A) y * ∑ c ∈ range 6, nZ c * (ukv c).ev y) (uV A (s a A) (s b A))
    refine hlc (X := id) _ _ _ fun i j => (HI.lin 6 nZ fun c => Comb.hV (k := ukv c) (fm_g (A + 4) i) (fm_g (A + 4) j) fun _ => P3.gt_gau (pz_p _) _).cg (fun y => ?_) ?_
    --> i j : ℕ;  y : Space
    --> ⊢ (fm (A + 4) i).ev (id y) * (fm (A + 4) j).ev (id y) * ∑ c ∈ range 6, nZ c * (ukv c).ev y = ∑ i_1 ∈ range 6, nZ i_1 * ((fm (A + 4) i).ev y * (fm (A + 4) j).ev y * (ukv i_1).ev y)
    · rw [mul_sum]; /-> ⊢ ∑ i_1 ∈ range 6, … * (nZ i_1 * (ukv i_1).ev y) = … -/ exact sum_congr rfl fun _ _ => mul_left_comm _ _ _
    --> i j : ℕ  ⊢ uVo A i j = ∑ i_1 ∈ range 6, nZ i_1 * (fm (A + 4) i).a2 (fm (A + 4) j) (ukv i_1).pot
    · simp only [fm_a2 hF (by omega : A + 4 < 7)]; /-> ⊢ uVo A i j = ∑ x ∈ range 6, nZ x * ∑ s ∈ range (f_n (A + 4) i), f_c (A + 4) i s * ∑ t ∈ range (f_n (A + 4) j), f_c (A + 4) j t * (ukv x).pot (qr (A + 4) (f_qi (A + 4) (fi (A + 4) i s) (fi (A + 4) j t))) -/ rfl
end
end

-- Module Ops
section
noncomputable section
open QM Numerics Finset Function
section
variable {α β ι : Type} [MeasurableSpace α] [MeasurableSpace β] {f g : α → ℝ}
@[fun_prop] def BM (f : α → ℝ) : Prop := Measurable f ∧ ∃ C, ∀ x, |f x| ≤ C
@[fun_prop] theorem BM.const (c : ℝ) : BM fun _ : α => c := ⟨measurable_const, |c|, fun _ => le_rfl⟩
@[fun_prop] theorem BM.add (h : BM f) (k : BM g) : BM fun x => f x + g x := …  -- left out, as it's much like another proof
@[fun_prop] theorem BM.mul (h : BM f) (k : BM g) : BM fun x => f x * g x := …  -- left out, as it's much like another proof
@[fun_prop] theorem BM.neg (h : BM f) : BM fun x => -f x := by simpa using (BM.const (-1)).mul h
@[fun_prop] theorem BM.sub (h : BM f) (k : BM g) : BM fun x => f x - g x := by simpa only [sub_eq_add_neg] using h.add k.neg
@[fun_prop] theorem BM.sum (s : Finset ι) {f : ι → α → ℝ} (h : ∀ i, BM (f i)) : BM fun x => ∑ i ∈ s, f i x := …  -- left out, as it's much like another proof
theorem BM.cp (h : BM f) (φ : β → α) (k : Measurable φ := by fun_prop) : BM fun x => f (φ x) :=
  ⟨h.1.comp k, h.2.imp fun _ c _ => c _⟩
theorem BM.ig {μ : Measure α} (h : BM f) (k : Integrable g μ) : Integrable (fun x => g x * f x) μ := by
  obtain ⟨h, C, c⟩ := h
  exact k.mul_bdd h.aestronglyMeasurable (.of_forall c)
theorem BM.int {μ : Measure α} [SFinite μ] {F : β × α → ℝ} (h : BM F) (k : Integrable g μ) (m : Measurable g) :
    BM fun x => ∫ y, g y * F (x, y) ∂μ := by
  obtain ⟨h, C, c⟩ := h
  --> h : Measurable F;  C : ℝ;  c : ∀ (x : β × α), |F x| ≤ C
  refine ⟨(((m.comp measurable_snd).mul h).stronglyMeasurable.integral_prod_right' (ν := μ)).measurable, ∫ y, |g y| * C ∂μ, fun x => ?_⟩
  --> x : β  ⊢ |(fun x => ∫ (y : α), g y * F (x, y) ∂μ) x| ≤ ∫ (y : α), |g y| * C ∂μ
  exact norm_integral_le_of_norm_le (f := fun y => g y * F (x, y)) (k.abs.mul_const C) (.of_forall fun y => by
    --> y : α  ⊢ ‖g y * F (x, y)‖ ≤ |g y| * C
    rw [Real.norm_eq_abs, abs_mul]; /-> ⊢ |g y| * |F (x, y)| ≤ |g y| * C -/ exact mul_le_mul_of_nonneg_left (c _) (abs_nonneg _))
def BA (α) [MeasurableSpace α] : Subalgebra ℝ (α → ℝ) where
  carrier := {f | BM f}
  mul_mem' := BM.mul
  add_mem' := BM.add
  algebraMap_mem' := BM.const
def BF (α) [MeasurableSpace α] : Type := ↥(BA α)
instance : CommRing (BF α) := inferInstanceAs (CommRing (BA α))
instance : Algebra ℝ (BF α) := inferInstanceAs (Algebra ℝ (BA α))
def BF.fn (F : BF α) : α → ℝ := F.1
instance : CoeFun (BF α) fun _ => α → ℝ := ⟨BF.fn⟩
def BM.bf (h : BM f) : BF α := ⟨f, h⟩
@[simp] theorem BM.bf_fn (h : BM f) : h.bf.fn = f := rfl
namespace BF
variable (F G : BF α) (x : α)
@[fun_prop] theorem bm : BM fun x => F x := F.2
@[ext] theorem ext {F G : BF α} (h : ∀ x, F x = G x) : F = G := Subtype.ext (funext h)
@[simp] theorem add_fn : (F + G) x = F x + G x := rfl
@[simp] theorem mul_fn : (F * G) x = F x * G x := rfl
@[simp] theorem sub_fn : (F - G) x = F x - G x := rfl
@[simp] theorem neg_fn : (-F) x = -F x := rfl
@[simp] theorem smul_fn (c : ℝ) : (c • F) x = c * F x := rfl
@[simp] theorem zero_fn : (0 : BF α) x = 0 := rfl
@[simp] theorem one_fn : (1 : BF α) x = 1 := rfl
@[simp] theorem sum_fn (s : Finset ι) (F : ι → BF α) : (∑ i ∈ s, F i) x = ∑ i ∈ s, F i x :=
  map_sum (⟨⟨fun F : BF α => F x, rfl⟩, fun _ _ => rfl⟩ : BF α →+ ℝ) F s
def cp (φ : β → α) (k : Measurable φ := by fun_prop) : BF β := (F.bm.cp φ k).bf
@[simp] theorem cp_fn (φ : β → α) (k) (y) : F.cp φ k y = F (φ y) := rfl
end BF
open Classical in
def mkB (f : α → ℝ) : BF α := if h : BM f then h.bf else 0
theorem BM.mk_fn (h : BM f) (x) : mkB f x = f x := by simp [mkB, h]
def wI {μ : Measure α} (k : Integrable g μ) : BF α →ₗ[ℝ] ℝ where
  toFun F := ∫ x, g x * F x ∂μ
  map_add' F G := by simp only [BF.add_fn, mul_add]; /-> ⊢ ∫ (x : α), g x * F.fn x + g x * G.fn x ∂μ = ∫ (x : α), g x * F.fn x ∂μ + ∫ (x : α), g x * G.fn x ∂μ -/ exact integral_add (F.bm.ig k) (G.bm.ig k)
  map_smul' c F := by simp [mul_left_comm _ c, integral_const_mul]
end
theorem ex_rho : ∃ r : Space → ℝ, Continuous r ∧ (∀ x, 0 < r x) ∧ BM r ∧ Integrable r ∧ ∫ x, r x * r x = 1 ∧
    ∀ f : Space → ℝ, Rapid f → BM fun x => f x / r x := by
  let r (x : Space) := ((1 + ‖x‖) ^ 4)⁻¹
  have p (x) : 0 < r x := by positivity
  have c : Continuous r := Continuous.inv₀ (by fun_prop) fun x => by positivity
  have b : BM r := ⟨c.measurable, 1, fun x => by rw [abs_of_pos (p x)]; /-> x : Space  ⊢ r x ≤ 1 -/ exact inv_le_one_of_one_le₀ (one_le_pow₀ (by simp))⟩
  have i : Integrable r := (integrable_one_add_norm (E := Space) (r := 4) (by simp; norm_num)).congr (.of_forall fun x => by
    --> x : Space  ⊢ (fun x => (1 + ‖x‖) ^ (-4)) x = r x
    simp only [r]; rw [Real.rpow_neg (by positivity)]; /-> ⊢ ((1 + ‖x‖) ^ 4)⁻¹ = ((1 + ‖x‖) ^ 4)⁻¹ -/ norm_cast)
  have z : 0 < ∫ x, r x * r x := integral_pos_of_integrable_nonneg_nonzero (x := 0) (c.mul c) (b.ig i) (fun x => mul_self_nonneg _) (mul_pos (p 0) (p 0)).ne'
  obtain ⟨s, s0, hs⟩ : ∃ s : ℝ, 0 < s ∧ s * s = ∫ x, r x * r x := ⟨_, Real.sqrt_pos.2 z, Real.mul_self_sqrt z.le⟩
  refine ⟨fun x => r x / s, c.div_const s, fun x => div_pos (p x) s0, b.mul (.const _), i.div_const s, ?_, fun f h => ?_⟩
  --> ⊢ ∫ (x : Space), (fun x => r x / s) x * (fun x => r x / s) x = 1
  · simp only [div_mul_div_comm, integral_div, hs, div_self z.ne']
  --> f : Space → ℝ;  h : Rapid f  ⊢ BM fun x => f x / (fun x => r x / s) x
  obtain ⟨C, k⟩ := h.decay 4
  --> C : ℝ;  k : ∀ (x : Space), (1 + ‖x‖) ^ 4 * |f x| ≤ C
  refine ⟨h.measurable.div (c.div_const s).measurable, C * s, fun x => le_trans (le_of_eq ?_) (mul_le_mul_of_nonneg_right (k x) s0.le)⟩
  --> x : Space  ⊢ |(fun x => f x / (fun x => r x / s) x) x| = (1 + ‖x‖) ^ 4 * |f x| * s
  rw [abs_div, abs_of_pos (div_pos (p x) s0)]; simp only [r]; /-> ⊢ |f x| / (((1 + ‖x‖) ^ 4)⁻¹ / s) = (1 + ‖x‖) ^ 4 * |f x| * s -/ field_simp
def rho := ex_rho.choose
@[fun_prop] theorem rho_c : Continuous rho := ex_rho.choose_spec.1
theorem rho_p (x) : 0 < rho x := ex_rho.choose_spec.2.1 x
@[simp] theorem rho_n (x) : rho x ≠ 0 := (rho_p x).ne'
@[fun_prop] theorem rho_b : BM rho := ex_rho.choose_spec.2.2.1
theorem rho_i : Integrable rho := ex_rho.choose_spec.2.2.2.1
theorem rho_1 : ∫ x, rho x * rho x = 1 := ex_rho.choose_spec.2.2.2.2.1
theorem rho_2 : Integrable fun x => rho x * rho x := rho_b.ig rho_i
abbrev B1 := BF Space
abbrev B2 := BF (Space × Space)
def av : B1 →ₗ[ℝ] ℝ := wI rho_2
theorem av_eq (f : B1) : av f = ∫ x, rho x * rho x * f x := rfl
theorem hav (f : B1) : HI (fun x => rho x * rho x * f x) (av f) := ⟨f.bm.ig rho_2, rfl⟩
def un (f : B1) (x : Space) := rho x * f x
def nf (f : Space → ℝ) : B1 := mkB fun x => f x / rho x
theorem nf_fn {f : Space → ℝ} (h : Trial f) (x) : nf f x = f x / rho x := (ex_rho.choose_spec.2.2.2.2.2 f h.rapid).mk_fn x
theorem un_nf {f : Space → ℝ} (h : Trial f) : un (nf f) = f := by
  ext x; /-> x : Space  ⊢ un (nf f) x = f x -/ rw [un, nf_fn h, mul_div_cancel₀ _ (rho_n x)]
theorem av_mul (f g : B1) : av (f * g) = ip (un f) (un g) := by
  rw [av_eq, ip]; congr 1; ext x; simp only [un, BF.mul_fn]; /-> x : Space  ⊢ rho x * rho x * (BF.fn f x * BF.fn g x) = rho x * BF.fn f x * (rho x * BF.fn g x) -/ ring
def av2 : B2 →ₗ[ℝ] ℝ := wI (rho_2.mul_prod rho_2)
theorem hav2 (f : B2) : HI (fun z : Space × Space => rho z.1 * rho z.1 * (rho z.2 * rho z.2) * f z) (av2 f) :=
  ⟨f.bm.ig (rho_2.mul_prod rho_2), rfl⟩
theorem av2_l (f : B2) : av2 f = ∫ x, rho x * rho x * ∫ y, rho y * rho y * f (x, y) :=
  (integral_prod _ (hav2 f).1).trans (by simp only [← integral_const_mul, mul_assoc])
theorem av2_r (f : B2) : av2 f = ∫ y, rho y * rho y * ∫ x, rho x * rho x * f (x, y) :=
  (integral_prod_symm _ (hav2 f).1).trans (by simp only [← integral_const_mul]; congr 1; ext x; congr 1; ext y; /-> x y : Space  ⊢ rho y * rho y * (rho x * rho x) * BF.fn f (y, x) = rho x * rho x * (rho y * rho y * BF.fn f (y, x)) -/ ring)
abbrev Ix := Fin 19
abbrev BN := BF (Config 19)
def rhoN (x : Config 19) := ∏ i, rho (x i)
theorem rhoN_p (x) : 0 < rhoN x := prod_pos fun _ _ => rho_p _
theorem rhoN_2 : Integrable fun x => rhoN x * rhoN x := by
  simp only [rhoN, ← prod_mul_distrib]; /-> ⊢ Integrable (fun x => ∏ x_1, rho (x x_1) * rho (x x_1)) volume -/ exact Integrable.fintype_prod (f := fun _ y => rho y * rho y) fun _ => rho_2
theorem rhoN_up (x i) : ∃ c > 0, ∀ y, rhoN (update x i y) = c * rho y := by
  refine ⟨∏ j ∈ univ.erase i, rho (x j), prod_pos fun _ _ => rho_p _, fun y => ?_⟩
  --> y : Space  ⊢ rhoN (update x i y) = (∏ j ∈ univ.erase i, rho (x j)) * rho y
  rw [rhoN, ← prod_erase_mul _ _ (mem_univ i), update_self]
  --> ⊢ (∏ x_1 ∈ univ.erase i, rho (update x i y x_1)) * rho y = (∏ j ∈ univ.erase i, rho (x j)) * rho y
  congr 1; /-> ⊢ ∏ x_1 ∈ univ.erase i, rho (update x i y x_1) = ∏ j ∈ univ.erase i, rho (x j) -/ exact prod_congr rfl fun j h => by rw [update_of_ne (ne_of_mem_erase h)]
def IN : BN →ₗ[ℝ] ℝ := wI rhoN_2
theorem hIN (F : BN) : HI (fun x => rhoN x * rhoN x * F x) (IN F) := ⟨F.bm.ig rhoN_2, rfl⟩
theorem IN_le {F G : BN} (h : ∀ x, F x ≤ G x) : IN F ≤ IN G :=
  (hIN F).le (hIN G) fun x => mul_le_mul_of_nonneg_left (h x) (mul_self_nonneg _)
theorem IN_pos {F : BN} (h : ∀ x, 0 ≤ F x) : 0 ≤ IN F := by simpa using IN_le (F := 0) h
theorem IN_sq (F : BN) : 0 ≤ IN (F * F) := IN_pos fun _ => mul_self_nonneg _
def sl (i : Ix) (F : BN) (x : Config 19) : B1 := F.cp (fun y => update x i y)
def sl2 (i j : Ix) (F : BN) (x : Config 19) : B2 := F.cp (fun z => update (update x i z.1) j z.2)
def on1 (i : Ix) (f : B1) : BN := f.cp (fun x => x i)
def on2 (i j : Ix) (f : B2) : BN := f.cp (fun x => (x i, x j))
def ten (f g : B1) : B2 := f.cp Prod.fst * g.cp Prod.snd
@[simp] theorem sl_fn (i F x y) : sl i F x y = F (update x i y) := rfl
@[simp] theorem sl2_fn (i j F x z) : sl2 i j F x z = F (update (update x i z.1) j z.2) := rfl
@[simp] theorem on1_fn (i f x) : on1 i f x = f (x i) := rfl
@[simp] theorem on2_fn (i j f x) : on2 i j f x = f (x i, x j) := rfl
@[simp] theorem ten_fn (f g z) : ten f g z = f z.1 * g z.2 := rfl
def an0 (i : Ix) (f : B1) (F : BN) : BN :=
  (((f.bm.cp Prod.snd).mul (F.bm.cp fun z : Config 19 × Space => update z.1 i z.2)).int rho_2 (by fun_prop)).bf
theorem an0_fn (i f F x) : an0 i f F x = av (f * sl i F x) := rfl
def an (i : Ix) (f : B1) : BN →ₗ[ℝ] BN where
  toFun := an0 i f
  map_add' F G := by ext x; simp only [BF.add_fn, an0_fn, ← map_add]; congr 1; ext y; /-> x : Config 19;  y : Space  ⊢ BF.fn (f * sl i (F + G) x) y = BF.fn (f * sl i F x + f * sl i G x) y -/ simp [mul_add]
  map_smul' c F := by
    --> ⊢ an0 i f (c • F) = (RingHom.id ℝ) c • an0 i f F
    ext x; simp only [BF.smul_fn, an0_fn, RingHom.id_apply]; rw [← smul_eq_mul c, ← map_smul]; congr 1; ext y; /-> x : Config 19;  y : Space  ⊢ BF.fn (f * sl i (c • F) x) y = BF.fn (c • (f * sl i F x)) y -/ simp [mul_left_comm]
theorem an_fn (i f F x) : an i f F x = av (f * sl i F x) := rfl
theorem an_int (i f F x) : an i f F x = ∫ y, rho y * rho y * (f y * F (update x i y)) := rfl
def Ind (i : Ix) (F : BN) := ∀ x y, F (update x i y) = F x
section
variable {i j k : Ix} {F G : BN} {f g p q r s : B1}
theorem ind_an : Ind i (an i f F) := fun x y => by simp [an_int]
theorem ind_on (h : i ≠ j) : Ind i (on1 j f) := fun x y => by simp [h.symm]
theorem Ind.mul (h : Ind i F) (k : Ind i G) : Ind i (F * G) := fun x y => by simp [h x y, k x y]
theorem an_mul (h : Ind i G) : an i f (G * F) = G * an i f F := by
  ext x; simp only [an_int, BF.mul_fn, h x, ← integral_const_mul]; congr 1; ext y; /-> x : Config 19;  y : Space  ⊢ rho y * rho y * (BF.fn f y * (BF.fn G x * BF.fn F (update x i y))) = BF.fn G x * (rho y * rho y * (BF.fn f y * BF.fn F (update x i y))) -/ ring
theorem an_on (h : Ind i G) : an i f (on1 i g * G) = av (f * g) • G := by
  ext x; /-> x : Config 19  ⊢ BF.fn ((an i f) (on1 i g * G)) x = BF.fn (av (f * g) • G) x -/ simp [an_int, h x, av_eq, ← integral_mul_const, mul_assoc]
theorem an2_fn (x) : an i f (an j g F) x = av2 (ten f g * sl2 i j F x) := by
  simp only [av2_l, an_int, ← integral_const_mul]; congr 1; ext y; congr 1; ext z; simp only [BF.mul_fn, ten_fn, sl2_fn]; /-> y z : Space  ⊢ rho y * rho y * (BF.fn f y * (rho z * rho z * (BF.fn g z * BF.fn F (update (update x i y) j z)))) = rho y * rho y * (rho z * rho z * (BF.fn f y * BF.fn g z * BF.fn F (update (update x i y) j z))) -/ ring
theorem an_comm (h : i ≠ j) : an i f (an j g F) = an j g (an i f F) := by
  ext x; rw [an2_fn]
  --> x : Config 19  ⊢ av2 (ten f g * sl2 i j F x) = BF.fn ((an j g) ((an i f) F)) x
  simp only [av2_r, an_int, ← integral_const_mul]; congr 1; ext y; congr 1; ext z; simp only [BF.mul_fn, ten_fn, sl2_fn, update_comm h]; /-> y z : Space  ⊢ rho y * rho y * (rho z * rho z * (BF.fn f z * BF.fn g y * BF.fn F (update (update x j y) i z))) = rho y * rho y * (BF.fn g y * (rho z * rho z * (BF.fn f z * BF.fn F (update (update x j y) i z)))) -/ ring
theorem ind_an2 (h : i ≠ j) : Ind j (an i f (an j g F)) := by rw [an_comm h]; /-> ⊢ Ind j ((an j g) ((an i f) F)) -/ exact ind_an
theorem IN_an (i f F) : IN (an i f F) = IN (on1 i f * F) := by
  rw [← (hIN _).2, ← (hIN _).2, ← ((Slice.one i).fubini (hIN _).1).2, ← ((Slice.one i).fubini (hIN (_ * F)).1).2]
  --> ⊢ ∫ (x : Config 19), ∫ (y : Space), rhoN ((Slice.one i).put x y) * rhoN ((Slice.one i).put x y) * BF.fn ((an i f) F) ((Slice.one i).put x y) ∂(Slice.one i).rest = ∫ (x : Config 19), ∫ (y : Space), rhoN ((Slice.one i).put x y) * rhoN ((Slice.one i).put x y) * BF.fn (on1 i f * F) ((Slice.one i).put x y) ∂(Slice.one i).rest
  congr 1; ext x
  --> x : Config 19
  --> ⊢ ∫ (y : Space), rhoN ((Slice.one i).put x y) * rhoN ((Slice.one i).put x y) * BF.fn ((an i f) F) ((Slice.one i).put x y) = ∫ (y : Space), rhoN ((Slice.one i).put x y) * rhoN ((Slice.one i).put x y) * BF.fn (on1 i f * F) ((Slice.one i).put x y)
  obtain ⟨c, -, h⟩ := rhoN_up x i
  --> c : ℝ;  h : ∀ (y : Space), rhoN (update x i y) = c * rho y
  have e (y) : (Slice.one i).put x y = update x i y := by simp
  have e2 (y z) : c * rho y * (c * rho y) * z = c * c * (rho y * rho y * z) := by ring
  simp only [e, h, ind_an x, e2, integral_const_mul, integral_mul_const, rho_1]
  --> ⊢ c * c * (1 * BF.fn ((an i f) F) x) = c * c * ∫ (a : Space), rho a * rho a * BF.fn (on1 i f * F) (update x i a)
  simp [an_int]
theorem IN_one (i F) : IN (an i 1 F) = IN F := by rw [IN_an]; congr 1; ext; /-> x✝ : Config 19  ⊢ BF.fn (on1 i 1 * F) x✝ = BF.fn F x✝ -/ simp
theorem IN_on (h : Ind i G) : IN (on1 i f * G * F) = IN (G * an i f F) := by rw [← an_mul h, IN_an, mul_assoc]
def Bose (F : BN) := ∀ i j, i ≠ j → ∀ x y z, F (update (update x i y) j z) = F (update (update x j y) i z)
theorem Bose.an (b : Bose F) (h : i ≠ j) : an i p (an j q F) = an i q (an j p F) := by
  rw [an_comm h (f := q)]; ext x; /-> x : Config 19  ⊢ BF.fn ((_root_.an i p) ((_root_.an j q) F)) x = BF.fn ((_root_.an j p) ((_root_.an i q) F)) x -/ simp only [an_int, b i j h]
def Op (f g : B1) (F : BN) : BN := ∑ i, on1 i f * an i g F
def rd1 (F : BN) (f g : B1) := ∑ i, IN (an i f F * an i g F)
def rd2 (F : BN) (p q r s : B1) := ∑ i, ∑ j ∈ univ.erase i, IN (an i p (an j q F) * an i r (an j s F))
theorem rd1_comm : rd1 F f g = rd1 F g f := by simp only [rd1, mul_comm]
theorem IN_Op : IN (Op p q F * Op r s F) = av (p * r) * rd1 F q s + rd2 F q r p s := by
  simp only [Op, rd1, rd2]
  --> ⊢ IN ((∑ i, on1 i p * (an i q) F) * ∑ i, on1 i r * (an i s) F) = av (p * r) * ∑ i, IN ((an i q) F * (an i s) F) + ∑ i, ∑ j ∈ univ.erase i, IN ((an i q) ((an j r) F) * (an i p) ((an j s) F))
  rw [sum_mul, map_sum, mul_sum, ← sum_add_distrib]
  --> ⊢ ∑ x, IN (on1 x p * (an x q) F * ∑ i, on1 i r * (an i s) F) = ∑ x, (av (p * r) * IN ((an x q) F * (an x s) F) + ∑ j ∈ univ.erase x, IN ((an x q) ((an j r) F) * (an x p) ((an j s) F)))
  refine sum_congr rfl fun i _ => ?_
  --> i : Ix;  x✝ : i ∈ univ
  --> ⊢ IN (on1 i p * (an i q) F * ∑ i, on1 i r * (an i s) F) = av (p * r) * IN ((an i q) F * (an i s) F) + ∑ j ∈ univ.erase i, IN ((an i q) ((an j r) F) * (an i p) ((an j s) F))
  rw [mul_sum, map_sum, ← add_sum_erase _ _ (mem_univ i)]
  --> ⊢ IN (on1 i p * (an i q) F * (on1 i r * (an i s) F)) + ∑ x ∈ univ.erase i, IN (on1 i p * (an i q) F * (on1 x r * (an x s) F)) = …
  congr 1
  --> ⊢ IN (on1 i p * (an i q) F * (on1 i r * (an i s) F)) = av (p * r) * IN ((an i q) F * (an i s) F)
  · rw [IN_on ind_an, an_on ind_an]; /-> ⊢ IN ((an i q) F * av (p * r) • (an i s) F) = av (p * r) * IN ((an i q) F * (an i s) F) -/ simp
  --> ⊢ ∑ x ∈ univ.erase i, IN (on1 i p * (an i q) F * (on1 x r * (an x s) F)) = ∑ j ∈ univ.erase i, IN ((an i q) ((an j r) F) * (an i p) ((an j s) F))
  refine sum_congr rfl fun j h => ?_
  --> j : Ix;  h : j ∈ univ.erase i
  --> ⊢ IN (on1 i p * (an i q) F * (on1 j r * (an j s) F)) = IN ((an i q) ((an j r) F) * (an i p) ((an j s) F))
  have h := (ne_of_mem_erase h).symm
  --> h : i ≠ j
  rw [IN_on ind_an, an_mul (ind_on h), mul_comm, IN_on (ind_an2 h), mul_comm, an_comm h.symm]
end
end
end

-- Module Frag
section
noncomputable section
open QM Numerics Finset Function

def S2 (m : ℕ) (g : ℕ → ℕ → ℝ) : ℝ := ∑ a ∈ range m, ∑ b ∈ range m, g a b
def S4 (m : ℕ) (g : ℕ → ℕ → ℕ → ℕ → ℝ) := S2 m fun a b => S2 m fun c d => g a b c d
section
variable {m : ℕ}
lemma S2_cg {g h : ℕ → ℕ → ℝ} (e : ∀ a < m, ∀ b < m, g a b = h a b) : S2 m g = S2 m h :=
  sum_congr rfl fun a ha => sum_congr rfl fun b hb => e a (mem_range.1 ha) b (mem_range.1 hb)
lemma S2_sw (g : ℕ → ℕ → ℝ) : S2 m g = S2 m fun a b => g b a := sum_comm
lemma S2_add (g h : ℕ → ℕ → ℝ) : S2 m (fun a b => g a b + h a b) = S2 m g + S2 m h := by
  simp [S2, sum_add_distrib]
lemma S2_sub (g h : ℕ → ℕ → ℝ) : S2 m (fun a b => g a b - h a b) = S2 m g - S2 m h := by
  simp [S2]
lemma S2_mul (c : ℝ) (g : ℕ → ℕ → ℝ) : S2 m (fun a b => c * g a b) = c * S2 m g := by
  simp [S2, mul_sum]
lemma S2_sum {ι} (s : Finset ι) (g : ι → ℕ → ℕ → ℝ) :
    S2 m (fun a b => ∑ i ∈ s, g i a b) = ∑ i ∈ s, S2 m (g i) := by
  unfold S2; rw [sum_comm (s := s)]; exact sum_congr rfl fun _ _ => sum_comm
lemma S4_12 (g : ℕ → ℕ → ℕ → ℕ → ℝ) : S4 m g = S4 m fun a b c d => g b a c d := S2_sw _
lemma S4_23 (g : ℕ → ℕ → ℕ → ℕ → ℝ) : S4 m g = S4 m fun a b c d => g a c b d := by
  unfold S4 S2; exact sum_congr rfl fun _ _ => sum_comm
lemma S4_34 (g : ℕ → ℕ → ℕ → ℕ → ℝ) : S4 m g = S4 m fun a b c d => g a b d c :=
  S2_cg fun _ _ _ _ => S2_sw _
lemma IN_psd {A : ℕ → ℕ → ℝ} (h : psd m A) (X : ℕ → BN) : 0 ≤ S2 m fun a b => A a b * IN (X a * X b) := by
  have := IN_pos (F := ∑ a ∈ range m, ∑ b ∈ range m, A a b • (X a * X b)) fun x => by
    --> x : Config 19  ⊢ 0 ≤ BF.fn (∑ a ∈ range m, ∑ b ∈ range m, A a b • (X a * X b)) x
    refine (h fun a => X a x).trans_eq ?_
    --> ⊢ ∑ i ∈ range m, ∑ j ∈ range m, BF.fn (X i) x * A i j * BF.fn (X j) x = …
    simp only [BF.sum_fn, BF.smul_fn, BF.mul_fn]
    --> ⊢ … = ∑ i ∈ range m, ∑ i_1 ∈ range m, A i i_1 * (BF.fn (X i) x * BF.fn (X i_1) x)
    exact S2_cg fun _ _ _ _ => by ring
  --> this : 0 ≤ IN (∑ a ∈ range m, ∑ b ∈ range m, A a b • (X a * X b))
  simpa [S2] using this
lemma rd1_psd {A : ℕ → ℕ → ℝ} (h : psd m A) (F) (f : ℕ → B1) : 0 ≤ S2 m fun a b => A a b * rd1 F (f a) (f b) := by
  simp only [rd1, mul_sum, S2_sum]
  --> ⊢ 0 ≤ ∑ i, S2 m fun a b => A a b * IN ((an i (f a)) F * (an i (f b)) F)
  exact sum_nonneg fun i _ => IN_psd h _
lemma rd2_psd {A : ℕ → ℕ → ℝ} (h : psd m A) (F) (f g : ℕ → B1) :
    0 ≤ S2 m fun a b => A a b * rd2 F (f a) (g a) (f b) (g b) := by
  simp only [rd2, mul_sum, S2_sum]
  --> ⊢ 0 ≤ ∑ x, ∑ i ∈ univ.erase x, S2 m fun a b => A a b * IN ((an x (f a)) ((an i (g a)) F) * (an x (f b)) ((an i (g b)) F))
  exact sum_nonneg fun i _ => sum_nonneg fun j _ => IN_psd h _
lemma rd2_comm (F p q r s) : rd2 F p q r s = rd2 F r s p q := by simp only [rd2, mul_comm]
end

structure Fr where
  m : ℕ
  f : ℕ → B1
  T : ℕ → ℕ → ℝ
  hT : ∀ r < m, ∀ q < m, ∑ p ∈ range m, av (f r * f p) * T p q = if r = q then 1 else 0

namespace Fr
variable (Z : Fr) {i j k : Ix} {F G : BN} {p q r s : ℕ}
def P (i : Ix) : BN →ₗ[ℝ] BN :=
  ∑ p ∈ range Z.m, ∑ q ∈ range Z.m, Z.T p q • (LinearMap.mulLeft ℝ (on1 i (Z.f p)) ∘ₗ an i (Z.f q))
lemma P_eq : Z.P i F = ∑ p ∈ range Z.m, ∑ q ∈ range Z.m, Z.T p q • (on1 i (Z.f p) * an i (Z.f q) F) := by
  simp [P]
lemma an_P (hr : r < Z.m) : an i (Z.f r) (Z.P i F) = an i (Z.f r) F := by
  simp only [P_eq, map_sum, map_smul, an_on ind_an, smul_smul]
  --> ⊢ ∑ x ∈ range Z.m, ∑ x_1 ∈ range Z.m, (Z.T x x_1 * av (Z.f r * Z.f x)) • (an i (Z.f x_1)) F = (an i (Z.f r)) F
  rw [sum_comm, sum_congr rfl (g := fun q => (if r = q then (1:ℝ) else 0) • an i (Z.f q) F)]
  --> ⊢ ∑ q ∈ range Z.m, (if r = q then 1 else 0) • (an i (Z.f q)) F = (an i (Z.f r)) F
  · simp [hr]
  --> ⊢ ∀ x ∈ range Z.m, ∑ x_1 ∈ range Z.m, (Z.T x_1 x * av (Z.f r * Z.f x_1)) • (an i (Z.f x)) F = (if r = x then 1 else 0) • (an i (Z.f x)) F
  intro q hq
  --> q : ℕ;  hq : q ∈ range Z.m
  --> ⊢ ∑ x ∈ range Z.m, (Z.T x q * av (Z.f r * Z.f x)) • (an i (Z.f q)) F = (if r = q then 1 else 0) • (an i (Z.f q)) F
  rw [← sum_smul, ← Z.hT r hr q (mem_range.1 hq)]; /-> ⊢ (∑ i ∈ range Z.m, Z.T i q * av (Z.f r * Z.f i)) • (an i (Z.f q)) F = (∑ p ∈ range Z.m, av (Z.f r * Z.f p) * Z.T p q) • (an i (Z.f q)) F -/ simp only [mul_comm]
lemma an_Q (h : j ≠ i) (g) : an j g (Z.P i F) = Z.P i (an j g F) := by
  simp only [P_eq, map_sum, map_smul, an_mul (ind_on h), an_comm h]
lemma P_P (h : j ≠ i) : Z.P j (Z.P i F) = Z.P i (Z.P j F) := by
  have : ∀ g G, Z.P i (on1 j g * G) = on1 j g * Z.P i G := fun g G => by
    --> g : B1;  G : BN  ⊢ (Z.P i) (on1 j g * G) = on1 j g * (Z.P i) G
    simp only [P_eq, an_mul (ind_on h.symm), mul_sum, mul_smul_comm, mul_left_comm]
  simp only [Z.P_eq (i := j), map_sum, map_smul, Z.an_Q h, this]
lemma P_2 : Z.P i (Z.P i F) = Z.P i F := by
  rw [Z.P_eq (F := Z.P i F)]
  --> ⊢ ∑ p ∈ range Z.m, ∑ q ∈ range Z.m, Z.T p q • (on1 i (Z.f p) * (an i (Z.f q)) ((Z.P i) F)) = (Z.P i) F
  conv_rhs => rw [P_eq]
  --> ⊢ … = ∑ p ∈ range Z.m, ∑ q ∈ range Z.m, Z.T p q • (on1 i (Z.f p) * (an i (Z.f q)) F)
  exact sum_congr rfl fun _ _ => sum_congr rfl fun _ h => by rw [Z.an_P (mem_range.1 h)]
lemma IN_P : IN (Z.P i F * G) = S2 Z.m fun p q => Z.T p q * IN (an i (Z.f q) F * an i (Z.f p) G) := by
  simp only [P_eq, sum_mul, map_sum, smul_mul_assoc, map_smul, IN_on ind_an, S2, smul_eq_mul]
def Rel (k : Ix) (F G : BN) := G = 0 ∨ Z.P k F = F ∧ Z.P k G = 0
def Sym (F : BN) := ∀ i j, i ≠ j → ∀ p < Z.m, ∀ q < Z.m,
  an i (Z.f p) (an j (Z.f q) F) = an i (Z.f q) (an j (Z.f p) F)
variable {Z}
lemma Rel.an (h : Z.Rel k F G) (hq : q < Z.m) (i g) : Z.Rel k (an i g F) (an i (Z.f q) G) := by
  obtain h | ⟨a, b⟩ := h
  --> h : G = 0
  · left; /-> ⊢ (_root_.an i (Z.f q)) G = 0 -/ simp [h]
  --> a : (Z.P k) F = F;  b : (Z.P k) G = 0
  by_cases e : i = k
  --> e : i = k
  · left; rw [← Z.an_P hq, e, b, map_zero]
  --> e : ¬i = k
  · right; rw [← Z.an_Q e, ← Z.an_Q e, a, b]; /-> ⊢ (_root_.an i g) F = (_root_.an i g) F ∧ (_root_.an i (Z.f q)) 0 = 0 -/ simp
lemma Rel.z (h : Z.Rel k F G) : IN (F * G) = 0 := by
  obtain h | ⟨a, b⟩ := h
  --> h : G = 0
  · simp [h]
  --> a : (Z.P k) F = F;  b : (Z.P k) G = 0
  rw [← a, IN_P]
  --> ⊢ (S2 Z.m fun p q => Z.T p q * IN ((_root_.an k (Z.f q)) F * (_root_.an k (Z.f p)) G)) = 0
  exact sum_eq_zero fun p hp => sum_eq_zero fun _ _ => by
    --> p : ℕ;  hp : p ∈ range Z.m;  x✝¹ : ℕ;  x✝ : x✝¹ ∈ range Z.m
    --> ⊢ (fun p q => Z.T p q * IN ((_root_.an k (Z.f q)) F * (_root_.an k (Z.f p)) G)) p x✝¹ = 0
    simp only []; rw [← Z.an_P (mem_range.1 hp), b]; /-> ⊢ Z.T p x✝¹ * IN ((_root_.an k (Z.f x✝¹)) F * (_root_.an k (Z.f p)) 0) = 0 -/ simp
lemma Rel.sp {a b c d : BN} (h : Z.Rel k a d) (g : Z.Rel k c b) :
    IN ((a + b) * (c + d)) = IN (a * c) + IN (b * d) := by
  simp [mul_add, add_mul, h.z, mul_comm b c, g.z]
lemma Sym.P (h : Z.Sym F) (k) : Z.Sym (Z.P k F) := by
  intro i j e p hp q hq
  --> i j : Ix;  e : i ≠ j;  p : ℕ;  hp : p < Z.m;  q : ℕ;  hq : q < Z.m
  --> ⊢ (an i (Z.f p)) ((an j (Z.f q)) ((Z.P k) F)) = (an i (Z.f q)) ((an j (Z.f p)) ((Z.P k) F))
  by_cases a : j = k
  --> a : j = k
  · subst a; /-> ⊢ (an i (Z.f p)) ((an j (Z.f q)) ((Z.P j) F)) = (an i (Z.f q)) ((an j (Z.f p)) ((Z.P j) F)) -/ rw [Z.an_P hp, Z.an_P hq, h i j e p hp q hq]
  --> a : ¬j = k
  rw [Z.an_Q a, Z.an_Q a]
  --> ⊢ (an i (Z.f p)) ((Z.P k) ((an j (Z.f q)) F)) = (an i (Z.f q)) ((Z.P k) ((an j (Z.f p)) F))
  by_cases b : i = k
  --> b : i = k
  · subst b; /-> a : ¬j = i  ⊢ (an i (Z.f p)) ((Z.P i) ((an j (Z.f q)) F)) = (an i (Z.f q)) ((Z.P i) ((an j (Z.f p)) F)) -/ rw [Z.an_P hp, Z.an_P hq, h i j e p hp q hq]
  --> b : ¬i = k
  rw [Z.an_Q b, Z.an_Q b, h i j e p hp q hq]
variable (Z)
def g1 (F : BN) (p q : ℕ) := rd1 F (Z.f p) (Z.f q)
def g2 (F : BN) (p q r s : ℕ) := rd2 F (Z.f p) (Z.f q) (Z.f r) (Z.f s)
structure Sec (n : ℕ) (F : BN) : Prop where
  le : n ≤ 19
  t1 : S2 Z.m (fun p q => Z.T p q * Z.g1 F p q) = n * IN (F * F)
  t2 : ∀ p < Z.m, ∀ r, S2 Z.m (fun s q => Z.T s q * Z.g2 F p q r s) = (n - 1) * Z.g1 F p r
  z : n ≤ 1 → ∀ p < Z.m, ∀ q < Z.m, ∀ r s, Z.g2 F p q r s = 0
lemma sec (h : ∀ i, ∃ c : ℕ, c ≤ 1 ∧ Z.P i F = (c : ℝ) • F) : ∃ n, Z.Sec n F := by
  choose c c1 hc using h
  --> c : Ix → ℕ;  c1 : ∀ (i : Ix), c i ≤ 1;  hc : ∀ (i : Ix), (Z.P i) F = ↑(c i) • F
  have a : ∀ i, ∀ p < Z.m, an i (Z.f p) F = (c i : ℝ) • an i (Z.f p) F := fun i p hp => by
    --> i : Ix;  p : ℕ;  hp : p < Z.m  ⊢ (an i (Z.f p)) F = ↑(c i) • (an i (Z.f p)) F
    rw [← map_smul, ← hc, Z.an_P hp]
  refine ⟨∑ i, c i, (sum_le_sum fun i _ => c1 i).trans (by simp), ?_, fun p hp r => ?_, fun h p hp q hq r s => ?_⟩
  --> ⊢ (S2 Z.m fun p q => Z.T p q * Z.g1 F p q) = ↑(∑ i, c i) * IN (F * F)
  · simp only [g1, rd1, mul_sum, S2_sum, Nat.cast_sum, sum_mul]
    --> ⊢ (∑ i, S2 Z.m fun a b => Z.T a b * IN ((an i (Z.f a)) F * (an i (Z.f b)) F)) = ∑ i, ↑(c i) * IN (F * F)
    refine sum_congr rfl fun i _ => ?_
    --> i : Ix;  x✝ : i ∈ univ
    --> ⊢ (S2 Z.m fun a b => Z.T a b * IN ((an i (Z.f a)) F * (an i (Z.f b)) F)) = ↑(c i) * IN (F * F)
    have := Z.IN_P (i := i) (F := F) (G := F)
    --> this : IN ((Z.P i) F * F) = S2 Z.m fun p q => Z.T p q * IN ((an i (Z.f q)) F * (an i (Z.f p)) F)
    simp only [hc, smul_mul_assoc, map_smul, smul_eq_mul] at this
    --> this : ↑(c i) * IN (F * F) = S2 Z.m fun p q => Z.T p q * IN ((an i (Z.f q)) F * (an i (Z.f p)) F)
    rw [this]; /-> ⊢ … = S2 Z.m fun p q => Z.T p q * IN ((an i (Z.f q)) F * (an i (Z.f p)) F) -/ exact S2_cg fun _ _ _ _ => by rw [mul_comm (an _ _ _)]
  --> p : ℕ;  hp : p < Z.m;  r : ℕ
  --> ⊢ (S2 Z.m fun s q => Z.T s q * Z.g2 F p q r s) = (↑(∑ i, c i) - 1) * Z.g1 F p r
  · simp only [g1, g2, rd1, rd2, mul_sum, S2_sum]
    --> ⊢ (∑ x, ∑ i ∈ univ.erase x, S2 Z.m fun a b => Z.T a b * IN ((an x (Z.f p)) ((an i (Z.f b)) F) * (an x (Z.f r)) ((an i (Z.f a)) F))) = ∑ i, (↑(∑ i, c i) - 1) * IN ((an i (Z.f p)) F * (an i (Z.f r)) F)
    refine sum_congr rfl fun i _ => ?_
    --> i : Ix;  x✝ : i ∈ univ
    --> ⊢ (∑ i_1 ∈ univ.erase i, S2 Z.m fun a b => Z.T a b * IN ((an i (Z.f p)) ((an i_1 (Z.f b)) F) * (an i (Z.f r)) ((an i_1 (Z.f a)) F))) = …
    rw [sum_congr rfl (g := fun j => c j * IN (an i (Z.f p) F * an i (Z.f r) F))]
    --> ⊢ ∑ j ∈ univ.erase i, ↑(c j) * … = (↑(∑ i, c i) - 1) * IN ((an i (Z.f p)) F * (an i (Z.f r)) F)
    · have := congrArg (fun G => IN (G * an i (Z.f r) F)) (a i p hp)
      --> this : IN ((an i (Z.f p)) F * (an i (Z.f r)) F) = IN (↑(c i) • (an i (Z.f p)) F * (an i (Z.f r)) F)
      simp only [smul_mul_assoc, map_smul, smul_eq_mul] at this
      --> this : IN ((an i (Z.f p)) F * (an i (Z.f r)) F) = ↑(c i) * IN ((an i (Z.f p)) F * (an i (Z.f r)) F)
      rw [← sum_mul, sum_erase_eq_sub (mem_univ i)]; push_cast; /-> ⊢ (∑ x, ↑(c x) - ↑(c i)) * … = (∑ x, ↑(c x) - 1) * … -/ linarith
    --> ⊢ ∀ x ∈ univ.erase i, (S2 Z.m fun a b => Z.T a b * IN ((an i (Z.f p)) ((an x (Z.f b)) F) * (an i (Z.f r)) ((an x (Z.f a)) F))) = ↑(c x) * …
    intro j hj
    --> j : Ix;  hj : j ∈ univ.erase i
    --> ⊢ (S2 Z.m fun a b => Z.T a b * IN ((an i (Z.f p)) ((an j (Z.f b)) F) * (an i (Z.f r)) ((an j (Z.f a)) F))) = ↑(c j) * …
    have e := ne_of_mem_erase hj
    --> e : j ≠ i
    simp only [an_comm e.symm]
    --> ⊢ (S2 Z.m fun a b => Z.T a b * IN ((an j (Z.f b)) ((an i (Z.f p)) F) * (an j (Z.f a)) ((an i (Z.f r)) F))) = …
    rw [← IN_P, ← Z.an_Q e.symm, hc]; /-> ⊢ IN ((an i (Z.f p)) (↑(c j) • F) * (an i (Z.f r)) F) = ↑(c j) * IN ((an i (Z.f p)) F * (an i (Z.f r)) F) -/ simp
  --> h : ∑ i, c i ≤ 1;  p : ℕ;  hp : p < Z.m;  q : ℕ;  hq : q < Z.m;  r s : ℕ  ⊢ Z.g2 F p q r s = 0
  · unfold g2 rd2
    --> ⊢ ∑ i, ∑ j ∈ univ.erase i, IN ((an i (Z.f p)) ((an j (Z.f q)) F) * (an i (Z.f r)) ((an j (Z.f s)) F)) = 0
    refine sum_eq_zero fun i _ => sum_eq_zero fun j hj => ?_
    --> i : Ix;  x✝ : i ∈ univ;  j : Ix;  hj : j ∈ univ.erase i
    have e := ne_of_mem_erase hj
    --> e : j ≠ i
    have := add_le_sum (f := c) (fun _ _ => Nat.zero_le _) (mem_univ j) (mem_univ i) e
    --> this : c j + c i ≤ ∑ k, c k
    obtain z | z : c j = 0 ∨ c i = 0 := by omega
    · rw [a j q hq, z]; /-> ⊢ IN ((an i (Z.f p)) (↑0 • (an j (Z.f q)) F) * (an i (Z.f r)) ((an j (Z.f s)) F)) = 0 -/ simp
    · rw [an_comm e.symm, a i p hp, z]; /-> ⊢ IN ((an j (Z.f q)) (↑0 • (an i (Z.f p)) F) * (an i (Z.f r)) ((an j (Z.f s)) F)) = 0 -/ simp
lemma red (Q : BN → ℝ) (ha : ∀ F G, IN ((F + G) * (F + G)) = IN (F * F) + IN (G * G) →
    (∀ p < Z.m, ∀ q < Z.m, Z.g1 (F + G) p q = Z.g1 F p q + Z.g1 G p q) →
    (∀ p < Z.m, ∀ q < Z.m, ∀ r < Z.m, ∀ s < Z.m, Z.g2 (F + G) p q r s = Z.g2 F p q r s + Z.g2 G p q r s) →
    Q (F + G) = Q F + Q G) (hs : ∀ F n, Z.Sym F → Z.Sec n F → 0 ≤ Q F) (b : Bose F) : 0 ≤ Q F := by
  suffices ∀ s : Finset Ix, ∀ F, Z.Sym F → (∀ i ∉ s, ∃ c : ℕ, c ≤ 1 ∧ Z.P i F = (c : ℝ) • F) → 0 ≤ Q F from
    this univ F (fun i j e _ _ _ _ => b.an e) (by simp)
  --> ⊢ ∀ (s : Finset Ix) (F : BN), Z.Sym F → (∀ i ∉ s, ∃ c ≤ 1, (Z.P i) F = ↑c • F) → 0 ≤ Q F
  intro s
  --> s : Finset Ix  ⊢ ∀ (F : BN), Z.Sym F → (∀ i ∉ s, ∃ c ≤ 1, (Z.P i) F = ↑c • F) → 0 ≤ Q F
  induction s using Finset.induction with
  --> ⊢ ∀ (F : BN), Z.Sym F → (∀ i ∉ ∅, ∃ c ≤ 1, (Z.P i) F = ↑c • F) → 0 ≤ Q F
  | empty => intro F h k; obtain ⟨n, hn⟩ := Z.sec fun i => k i (by simp); /-> b : Bose F✝;  h : Z.Sym F;  k : ∀ i ∉ ∅, ∃ c ≤ 1, (Z.P i) F = ↑c • F;  n : ℕ;  hn : Z.Sec n F -/ exact hs F n h hn
  | insert k s _ ih =>
    --> k : Ix;  a✝ : k ∉ s;  ih : ∀ (F : BN), Z.Sym F → (∀ i ∉ s, ∃ c ≤ 1, (Z.P i) F = ↑c • F) → 0 ≤ Q F
    --> ⊢ ∀ (F : BN), Z.Sym F → (∀ i ∉ insert k s, ∃ c ≤ 1, (Z.P i) F = ↑c • F) → 0 ≤ Q F
    intro F h c
    --> b : Bose F✝;  h : Z.Sym F;  c : ∀ i ∉ insert k s, ∃ c ≤ 1, (Z.P i) F = ↑c • F
    have z : Z.P k (F - Z.P k F) = 0 := by simp [P_2]
    have R : Z.Rel k (Z.P k F) (F - Z.P k F) := .inr ⟨Z.P_2, z⟩
    have := ha _ _ (R.sp R) (fun p hp q hq => by
      --> p : ℕ;  hp : p < Z.m;  q : ℕ;  hq : q < Z.m
      --> ⊢ Z.g1 ((Z.P k) F + (F - (Z.P k) F)) p q = Z.g1 ((Z.P k) F) p q + Z.g1 (F - (Z.P k) F) p q
      simp only [g1, rd1, ← sum_add_distrib, map_add]
      --> ⊢ ∑ x, IN (((an x (Z.f p)) ((Z.P k) F) + (an x (Z.f p)) (F - (Z.P k) F)) * ((an x (Z.f q)) ((Z.P k) F) + (an x (Z.f q)) (F - (Z.P k) F))) = ∑ x, (IN ((an x (Z.f p)) ((Z.P k) F) * (an x (Z.f q)) ((Z.P k) F)) + IN ((an x (Z.f p)) (F - (Z.P k) F) * (an x (Z.f q)) (F - (Z.P k) F)))
      exact sum_congr rfl fun i _ => (R.an hq _ _).sp (R.an hp _ _)) (fun p hp q hq r hr s hs => by
      --> a✝ : k ∉ s✝;  ih : ∀ (F : BN), Z.Sym F → (∀ i ∉ s✝, ∃ c ≤ 1, (Z.P i) F = ↑c • F) → 0 ≤ Q F
      --> c : ∀ i ∉ insert k s✝, ∃ c ≤ 1, (Z.P i) F = ↑c • F;  p : ℕ;  hp : p < Z.m;  q : ℕ;  hq : q < Z.m
      --> r : ℕ;  hr : r < Z.m;  s : ℕ;  hs : s < Z.m
      --> ⊢ Z.g2 ((Z.P k) F + (F - (Z.P k) F)) p q r s = Z.g2 ((Z.P k) F) p q r s + Z.g2 (F - (Z.P k) F) p q r s
      simp only [g2, rd2, ← sum_add_distrib, map_add]
      exact sum_congr rfl fun i _ => sum_congr rfl fun j _ => ((R.an hs _ _).an hr _ _).sp ((R.an hq _ _).an hp _ _))
    --> this : Q ((Z.P k) F + (F - (Z.P k) F)) = Q ((Z.P k) F) + Q (F - (Z.P k) F)
    rw [add_sub_cancel] at this
    --> this : Q F = Q ((Z.P k) F) + Q (F - (Z.P k) F)
    rw [this]
    --> ⊢ 0 ≤ Q ((Z.P k) F) + Q (F - (Z.P k) F)
    refine add_nonneg (ih _ (h.P k) fun i hi => ?_) (ih _ (fun i j e p hp q hq => by
      --> i j : Ix;  e : i ≠ j;  p : ℕ;  hp : p < Z.m;  q : ℕ;  hq : q < Z.m
      --> ⊢ (an i (Z.f p)) ((an j (Z.f q)) (F - (Z.P k) F)) = (an i (Z.f q)) ((an j (Z.f p)) (F - (Z.P k) F))
      simp only [map_sub]; rw [h i j e p hp q hq, h.P k i j e p hp q hq]) fun i hi => ?_) <;> by_cases e : i = k
    --> i : Ix;  hi : i ∉ s;  e : i = k  ⊢ ∃ c ≤ 1, (Z.P i) ((Z.P k) F) = ↑c • (Z.P k) F
    · exact ⟨1, le_rfl, by simp [e, P_2]⟩
    --> i : Ix;  hi : i ∉ s;  e : ¬i = k  ⊢ ∃ c ≤ 1, (Z.P i) ((Z.P k) F) = ↑c • (Z.P k) F
    · obtain ⟨d, d1, hd⟩ := c i (by simp [e, hi]); /-> d : ℕ;  d1 : d ≤ 1;  hd : (Z.P i) F = ↑d • F -/ exact ⟨d, d1, by rw [Z.P_P e, hd, map_smul]⟩
    --> i : Ix;  hi : i ∉ s;  e : i = k  ⊢ ∃ c ≤ 1, (Z.P i) (F - (Z.P k) F) = ↑c • (F - (Z.P k) F)
    · exact ⟨0, by simp, by rw [e, z]; /-> ⊢ 0 = ↑0 • (F - (Z.P k) F) -/ simp⟩
    --> i : Ix;  hi : i ∉ s;  e : ¬i = k  ⊢ ∃ c ≤ 1, (Z.P i) (F - (Z.P k) F) = ↑c • (F - (Z.P k) F)
    · obtain ⟨d, d1, hd⟩ := c i (by simp [e, hi]); exact ⟨d, d1, by rw [map_sub, Z.P_P e, hd, map_smul, smul_sub]⟩
def OO (G : ℕ → ℕ → ℕ → ℕ → ℝ) (F : BN) :=
  S4 Z.m fun p q r s => G p q r s * IN (Op (Z.f p) (Z.f q) F * Op (Z.f r) (Z.f s) F)
lemma OO_eq (G : ℕ → ℕ → ℕ → ℕ → ℝ) (S : ℕ → ℕ → ℝ) (hS : ∀ p < Z.m, ∀ q < Z.m, av (Z.f p * Z.f q) = S p q) :
    Z.OO G F = S2 Z.m (fun a c => S2 Z.m (fun p r => G p a r c * S p r) * Z.g1 F a c) +
      S4 Z.m fun a b c d => G c a b d * Z.g2 F a b c d := by
  have : Z.OO G F = S4 Z.m (fun p q r s => G p q r s * S p r * Z.g1 F q s) + S4 Z.m fun p q r s => G p q r s * Z.g2 F q r p s := by
    simp only [OO, S4, ← S2_add]
    --> ⊢ (S2 Z.m fun a b => S2 Z.m fun c d => G a b c d * IN (Op (Z.f a) (Z.f b) F * Op (Z.f c) (Z.f d) F)) = S2 Z.m fun a b => S2 Z.m fun a_1 b_1 => G a b a_1 b_1 * S a a_1 * Z.g1 F b b_1 + G a b a_1 b_1 * Z.g2 F b a_1 a b_1
    exact S2_cg fun p hp _ _ => S2_cg fun r hr _ _ => by rw [IN_Op, hS p hp r hr, g1, g2]; /-> p : ℕ;  hp : p < Z.m;  x✝³ : ℕ;  x✝² : x✝³ < Z.m;  r : ℕ;  hr : r < Z.m;  x✝¹ : ℕ;  x✝ : x✝¹ < Z.m  ⊢ G p x✝³ r x✝¹ * (S p r * rd1 F (Z.f x✝³) (Z.f x✝¹) + rd2 F (Z.f x✝³) (Z.f r) (Z.f p) (Z.f x✝¹)) = G p x✝³ r x✝¹ * S p r * rd1 F (Z.f x✝³) (Z.f x✝¹) + G p x✝³ r x✝¹ * rd2 F (Z.f x✝³) (Z.f r) (Z.f p) (Z.f x✝¹) -/ ring
  rw [this]; congr 1
  --> ⊢ (S4 Z.m fun p q r s => G p q r s * S p r * Z.g1 F q s) = S2 Z.m …
  · rw [S4_12, S4_34, S4_23]; /-> ⊢ (S4 Z.m fun a b c d => G c a d b * S c d * Z.g1 F a b) = … -/ simp only [S4, S2, sum_mul]
  --> ⊢ (S4 Z.m fun p q r s => G p q r s * Z.g2 F q r p s) = S4 Z.m fun a b c d => G c a b d * Z.g2 F a b c d
  · rw [S4_12, S4_23]
theorem frag (M M0 : ℕ) (S y W : ℕ → ℕ → ℝ) (Y : ℕ → ℕ → ℕ → ℝ) (u v : ℕ → ℕ) (wt : ℕ → ℝ)
    (G0 : ℕ → ℕ → ℕ → ℕ → ℝ) (G K : ℕ → ℕ → ℕ → ℕ → ℕ → ℝ) (E : ℝ) (hM : M0 ≤ M)
    (hS : ∀ p < Z.m, ∀ q < Z.m, av (Z.f p * Z.f q) = S p q)
    (hu : ∀ P, u P < Z.m) (hv : ∀ P, v P < Z.m)
    (hc : ∀ a < Z.m, ∀ b < Z.m, ∑ P ∈ range M, ((if u P = a ∧ v P = b then wt P else 0) + (if v P = a ∧ u P = b then wt P else 0)) = 1)
    (hG : ∀ n F, Z.OO G0 F ≤ Z.OO (G n) F) (hE : E ≤ 0)
    (hY : ∀ n a c, Y n a c = y a c - S2 Z.m (fun p r => G n p a r c * S p r) - E / (n + 1) * Z.T a c)
    (hK : ∀ n a b c d, K n a b c d = Y n a c * Z.T d b / n - G n c a b d)
    (h1 : psd Z.m (Y 0))
    (h2 : ∀ n < 18, psd M fun P Q => wt P * wt Q * (K (n + 1) (u P) (v P) (u Q) (v Q) + K (n + 1) (u P) (v P) (v Q) (u Q) +
      K (n + 1) (v P) (u P) (u Q) (v Q) + K (n + 1) (v P) (u P) (v Q) (u Q)) + if P < M0 ∧ Q < M0 then W P Q else 0)
    (b : Bose F) :
    E * IN (F * F) + Z.OO G0 F ≤ S2 Z.m (fun p q => y p q * Z.g1 F p q) + S2 M0 fun P Q => W P Q * Z.g2 F (u P) (v P) (u Q) (v Q) := by
  rw [← sub_nonneg]
  --> ⊢ 0 ≤ (… + …) - (E * IN (F * F) + Z.OO G0 F)
  refine Z.red (fun F => S2 Z.m (fun p q => y p q * Z.g1 F p q) + S2 M0 (fun P Q => W P Q * Z.g2 F (u P) (v P) (u Q) (v Q)) -
    (E * IN (F * F) + Z.OO G0 F)) (fun F G a b c => ?_) (fun F n hs h => ?_) b
  --> hG : ∀ (n : ℕ) (F : BN), Z.OO G0 F ≤ Z.OO (G✝ n) F
  --> hY : ∀ (n a c : ℕ), Y n a c = (y a c - S2 Z.m fun p r => G✝ n p a r c * S p r) - E / (↑n + 1) * Z.T a c
  --> hK : ∀ (n a b c d : ℕ), K n a b c d = Y n a c * Z.T d b / ↑n - G✝ n c a b d;  b✝ : Bose F✝;  G : BN
  --> a : IN ((F + G) * (F + G)) = IN (F * F) + IN (G * G)
  --> b : ∀ p < Z.m, ∀ q < Z.m, Z.g1 (F + G) p q = Z.g1 F p q + Z.g1 G p q
  --> c : ∀ p < Z.m, ∀ q < Z.m, ∀ r < Z.m, ∀ s < Z.m, Z.g2 (F + G) p q r s = Z.g2 F p q r s + Z.g2 G p q r s
  --> ⊢ ((S2 Z.m fun p q => y p q * Z.g1 (F + G) p q) + S2 M0 fun P Q => W P Q * Z.g2 (F + G) (u P) (v P) (u Q) (v Q)) - (E * IN ((F + G) * (F + G)) + Z.OO G0 (F + G)) = … + (((S2 Z.m fun p q => y p q * Z.g1 G p q) + S2 M0 fun P Q => W P Q * Z.g2 G (u P) (v P) (u Q) (v Q)) - (E * IN (G * G) + Z.OO G0 G))
  · have b' : ∀ y : ℕ → ℕ → ℝ, S2 Z.m (fun p q => y p q * Z.g1 (F + G) p q) =
        S2 Z.m (fun p q => y p q * Z.g1 F p q) + S2 Z.m (fun p q => y p q * Z.g1 G p q) := fun y => by
      --> hY : ∀ (n a c : ℕ), Y n a c = (y✝ a c - S2 Z.m fun p r => G✝ n p a r c * S p r) - E / (↑n + 1) * Z.T a c
      --> ⊢ … = … + S2 Z.m fun p q => y p q * Z.g1 G p q
      rw [← S2_add]; /-> ⊢ (S2 Z.m fun p q => y p q * Z.g1 (F + G) p q) = S2 Z.m fun a b => y a b * Z.g1 F a b + y a b * Z.g1 G a b -/ exact S2_cg fun p hp q hq => by rw [b p hp q hq, mul_add]
    have c' : S4 Z.m (fun p q r s => G0 r p q s * Z.g2 (F + G) p q r s) =
        S4 Z.m (fun p q r s => G0 r p q s * Z.g2 F p q r s) + S4 Z.m (fun p q r s => G0 r p q s * Z.g2 G p q r s) := by
      simp only [S4, ← S2_add]
      --> ⊢ (S2 Z.m fun a b => S2 Z.m fun c d => G0 c a b d * Z.g2 (F + G) a b c d) = S2 Z.m fun a b => S2 Z.m fun a_1 b_1 => G0 a_1 a b b_1 * Z.g2 F a b a_1 b_1 + G0 a_1 a b b_1 * Z.g2 G a b a_1 b_1
      exact S2_cg fun p hp q hq => S2_cg fun r hr s hs => by rw [c p hp q hq r hr s hs, mul_add]
    simp only [Z.OO_eq _ S hS, a, b', c']
    simp only [c _ (hu _) _ (hv _) _ (hu _) _ (hv _), mul_add, S2_add]; ring
  --> b : Bose F✝;  n : ℕ;  hs : Z.Sym F;  h : Z.Sec n F
  have eY : ∀ k : ℕ, S2 Z.m (fun a c => Y k a c * Z.g1 F a c) = S2 Z.m (fun p q => y p q * Z.g1 F p q) - Z.OO (G k) F +
      S4 Z.m (fun a b c d => G k c a b d * Z.g2 F a b c d) - E / (k + 1) * (n * IN (F * F)) := fun k => by
    --> k : ℕ
    --> ⊢ (S2 Z.m fun a c => Y k a c * Z.g1 F a c) = (… - Z.OO (G k) F + S4 Z.m fun a b c d => G k c a b d * Z.g2 F a b c d) - E / (↑k + 1) * (↑n * IN (F * F))
    simp only [hY, sub_mul, S2_sub, mul_assoc (E / _), S2_mul, h.t1, Z.OO_eq _ S hS]; /-> ⊢ ((S2 Z.m fun a b => y a b * Z.g1 F a b) - S2 Z.m fun a b => (S2 Z.m fun p r => G k p a r b * S p r) * Z.g1 F a b) - E / (↑k + 1) * (↑n * IN (F * F)) = (… - ((S2 Z.m fun a c => (S2 Z.m fun p r => G k p a r c * S p r) * Z.g1 F a c) + …) + S4 Z.m fun a b c d => G k c a b d * Z.g2 F a b c d) - E / (↑k + 1) * (↑n * IN (F * F)) -/ ring
  by_cases l : n ≤ 1
  --> l : n ≤ 1
  · have a := rd1_psd h1 F Z.f
    --> a : 0 ≤ S2 Z.m fun a b => Y 0 a b * rd1 F (Z.f a) (Z.f b)
    have z : S4 Z.m (fun a b c d => G 0 c a b d * Z.g2 F a b c d) = 0 := by
      unfold S4 S2; /-> ⊢ ∑ a ∈ range Z.m, ∑ b ∈ range Z.m, (fun a b => ∑ a_1 ∈ range Z.m, ∑ b_1 ∈ range Z.m, (fun c d => (fun a b c d => G 0 c a b d * Z.g2 F a b c d) a b c d) a_1 b_1) a b = 0 -/ exact sum_eq_zero fun a ha => sum_eq_zero fun b hb => by simp [h.z l a (mem_range.1 ha) b (mem_range.1 hb), S2]
    have w : S2 M0 (fun P Q => W P Q * Z.g2 F (u P) (v P) (u Q) (v Q)) = 0 := by simp [h.z l _ (hu _) _ (hv _), S2]
    have a := a.trans_eq (eY 0)
    --> a : 0 ≤ ((S2 Z.m fun p q => y p q * Z.g1 F p q) - Z.OO (G 0) F + S4 Z.m fun a b c d => G 0 c a b d * Z.g2 F a b c d) - E / (↑0 + 1) * (↑n * IN (F * F))
    have l' : (n : ℝ) ≤ 1 := by exact_mod_cast l
    have := mul_nonneg (mul_nonneg (neg_nonneg.2 hE) (IN_sq F)) (sub_nonneg.2 l')
    --> this : 0 ≤ -E * IN (F * F) * (1 - ↑n)
    simp only [z, Nat.cast_zero, zero_add, div_one] at a
    --> a : 0 ≤ (S2 Z.m fun p q => y p q * Z.g1 F p q) - Z.OO (G 0) F + 0 - E * (↑n * IN (F * F))
    linarith [hG 0 F]
  --> l : ¬n ≤ 1
  obtain ⟨k, rfl⟩ : ∃ k, n = k + 2 := ⟨n - 2, by omega⟩
  have cov : ∀ g : ℕ → ℕ → ℝ, S2 Z.m g = ∑ P ∈ range M, wt P * (g (u P) (v P) + g (v P) (u P)) := fun g => by
    --> g : ℕ → ℕ → ℝ  ⊢ S2 Z.m g = ∑ P ∈ range M, wt P * (g (u P) (v P) + g (v P) (u P))
    rw [S2_cg fun a ha b hb => (one_mul (g a b)).symm.trans (congrArg (· * g a b) (hc a ha b hb).symm)]
    --> ⊢ (S2 Z.m fun a b => (∑ P ∈ range M, ((if u P = a ∧ v P = b then wt P else 0) + if v P = a ∧ u P = b then wt P else 0)) * g a b) = …
    simp only [sum_mul, S2_sum]
    --> ⊢ (∑ i ∈ range M, S2 Z.m fun a b => ((if u i = a ∧ v i = b then wt i else 0) + if v i = a ∧ u i = b then wt i else 0) * g a b) = …
    exact sum_congr rfl fun P _ => by simp [S2, add_mul, sum_add_distrib, ite_and, hu, hv, mul_add]
  have s1 : ∀ P r s, Z.g2 F (v P) (u P) r s = Z.g2 F (u P) (v P) r s := fun P r s => by
    --> P r s : ℕ  ⊢ Z.g2 F (v P) (u P) r s = Z.g2 F (u P) (v P) r s
    unfold g2 rd2; /-> ⊢ ∑ i, ∑ j ∈ univ.erase i, IN ((an i (Z.f (v P))) ((an j (Z.f (u P))) F) * (an i (Z.f r)) ((an j (Z.f s)) F)) = ∑ i, ∑ j ∈ univ.erase i, IN ((an i (Z.f (u P))) ((an j (Z.f (v P))) F) * (an i (Z.f r)) ((an j (Z.f s)) F)) -/ exact sum_congr rfl fun i _ => sum_congr rfl fun j hj => by rw [hs i j (ne_of_mem_erase hj).symm _ (hv P) _ (hu P)]
  have s2 : ∀ P r s, Z.g2 F r s (v P) (u P) = Z.g2 F r s (u P) (v P) := fun P r s =>
    (rd2_comm ..).trans ((s1 P r s).trans (rd2_comm ..))
  have a : 0 ≤ S4 Z.m (fun a b c d => K (k + 1) a b c d * Z.g2 F a b c d) +
      S2 M0 (fun P Q => W P Q * Z.g2 F (u P) (v P) (u Q) (v Q)) := by
    refine (rd2_psd (h2 k (by have := h.le; omega)) F (fun P => Z.f (u P)) (fun P => Z.f (v P))).trans_eq ?_
    --> ⊢ (S2 M fun a b => (wt a * wt b * (K (k + 1) (u a) (v a) (u b) (v b) + K (k + 1) (u a) (v a) (v b) (u b) + K (k + 1) (v a) (u a) (u b) (v b) + K (k + 1) (v a) (u a) (v b) (u b)) + if a < M0 ∧ b < M0 then W a b else 0) * rd2 F (Z.f (u a)) (Z.f (v a)) (Z.f (u b)) (Z.f (v b))) = …
    simp only [add_mul (_ * _), S2_add]
    --> ⊢ ((S2 M fun a b => … * …) + S2 M fun a b => (if a < M0 ∧ b < M0 then W a b else 0) * rd2 F (Z.f (u a)) (Z.f (v a)) (Z.f (u b)) (Z.f (v b))) = …
    congr 1
    --> ⊢ … = S4 Z.m …
    · simp only [S4, cov, s1, s2, ← sum_add_distrib, mul_sum]
      --> ⊢ … = ∑ x ∈ range M, ∑ i ∈ range M, wt x * (wt i * (K (k + 1) (u x) (v x) (u i) (v i) * Z.g2 F (u x) (v x) (u i) (v i) + K (k + 1) (u x) (v x) (v i) (u i) * Z.g2 F (u x) (v x) (u i) (v i)) + wt i * (K (k + 1) (v x) (u x) (u i) (v i) * Z.g2 F (u x) (v x) (u i) (v i) + K (k + 1) (v x) (u x) (v i) (u i) * Z.g2 F (u x) (v x) (u i) (v i)))
      exact S2_cg fun _ _ _ _ => by unfold g2; /-> x✝² : x✝³ < M;  x✝ : x✝¹ < M  ⊢ (long) -/ ring
    --> ⊢ (S2 M fun a b => (if a < M0 ∧ b < M0 then W a b else 0) * rd2 F (Z.f (u a)) (Z.f (v a)) (Z.f (u b)) (Z.f (v b))) = S2 M0 fun P Q => W P Q * Z.g2 F (u P) (v P) (u Q) (v Q)
    · obtain ⟨d, rfl⟩ := Nat.exists_eq_add_of_le hM
      --> d : ℕ;  hM : M0 ≤ M0 + d;  hc : ∀ a < Z.m, ∀ b < Z.m, ∑ P ∈ range (M0 + d), … = 1
      --> h2 : ∀ n < 18, psd (M0 + d) …
      --> cov : ∀ (g : ℕ → ℕ → ℝ), S2 Z.m g = ∑ P ∈ range (M0 + d), wt P * (g (u P) (v P) + g (v P) (u P))
      --> ⊢ (S2 (M0 + d) …) = …
      simp only [S2, sum_range_add, add_lt_iff_neg_left, Nat.not_lt_zero, and_false, false_and, if_false, zero_mul, sum_const_zero, add_zero]
      --> ⊢ ∑ x ∈ range M0, ∑ x_1 ∈ range M0, (if x < M0 ∧ x_1 < M0 then W x x_1 else 0) * rd2 F (Z.f (u x)) (Z.f (v x)) (Z.f (u x_1)) (Z.f (v x_1)) = ∑ x ∈ range M0, ∑ x_1 ∈ range M0, W x x_1 * Z.g2 F (u x) (v x) (u x_1) (v x_1)
      exact S2_cg fun _ a _ b => by simp [a, b, g2]
  have e : S4 Z.m (fun a b c d => Y (k + 1) a c * Z.T d b / (k + 1 : ℕ) * Z.g2 F a b c d) =
      S2 Z.m (fun a c => Y (k + 1) a c * Z.g1 F a c) := by
    rw [S4_23, S4_34]
    --> ⊢ (S4 Z.m fun a b c d => Y (k + 1) a b * Z.T c d / ↑(k + 1) * Z.g2 F a d b c) = …
    refine S2_cg fun a ha c _ => ?_
    --> a : ℕ;  ha : a < Z.m;  c : ℕ;  x✝ : c < Z.m
    --> ⊢ (S2 Z.m fun c_1 d => (fun a b c d => …) a c c_1 d) = Y (k + 1) a c * Z.g1 F a c
    rw [S2_cg (h := fun s q => Y (k + 1) a c / (k + 1 : ℕ) * (Z.T s q * Z.g2 F a q c s)) fun _ _ _ _ => by ring, S2_mul, h.t2 a ha]
    --> ⊢ Y (k + 1) a c / ↑(k + 1) * ((↑(k + 2) - 1) * Z.g1 F a c) = Y (k + 1) a c * Z.g1 F a c
    push_cast; field_simp; /-> ⊢ Y (k + 1) a c * (↑k + 2 - 1) * Z.g1 F a c = Y (k + 1) a c * (↑k + 1) * Z.g1 F a c -/ ring
  have f : E / ((k + 1 : ℕ) + 1) * ((k + 2 : ℕ) * IN (F * F)) = E * IN (F * F) := by push_cast; field_simp; /-> ⊢ E * (↑k + 2) * IN (F * F) = E * (↑k + 1 + 1) * IN (F * F) -/ ring
  rw [eY, f] at e
  --> e : … = ((S2 Z.m fun p q => y p q * Z.g1 F p q) - Z.OO (G (k + 1)) F + S4 Z.m fun a b c d => G (k + 1) c a b d * Z.g2 F a b c d) - E * IN (F * F)
  simp only [hK, sub_mul, S4, S2_sub] at a e
  --> e : (S2 Z.m fun a b => S2 Z.m fun c d => …) = (… + S2 Z.m fun a b => S2 Z.m fun c d => G (k + 1) c a b d * Z.g2 F a b c d) - E * IN (F * F)
  --> a : 0 ≤ ((S2 Z.m fun a b => S2 Z.m fun a_1 b_1 => Y (k + 1) a a_1 * Z.T b_1 b / ↑(k + 1) * Z.g2 F a b a_1 b_1) - S2 Z.m fun a b => S2 Z.m fun a_1 b_1 => G (k + 1) a_1 a b b_1 * Z.g2 F a b a_1 b_1) + …
  linarith [hG (k + 1) F]
end Fr
end
end

-- Module Many
section
noncomputable section
open QM Numerics Finset Function
variable {ψ F G : BN} {i j k : Ix}

def Lf (ψ : BN) (q : B1 → ℝ) (v : ℝ) := ∃ F : Ix → BN, (∀ i x, F i x = q (sl i ψ x)) ∧ ∑ i, IN (F i) = v
section
variable {q r : B1 → ℝ} {v w : ℝ}
lemma Lf.add (h : Lf ψ q v) (k : Lf ψ r w) : Lf ψ (fun u => q u + r u) (v + w) := by
  obtain ⟨F, a, rfl⟩ := h; obtain ⟨G, b, rfl⟩ := k
  --> F : Ix → BN;  a : ∀ (i : Ix) (x : Config 19), BF.fn (F i) x = q (sl i ψ x);  G : Ix → BN
  --> b : ∀ (i : Ix) (x : Config 19), BF.fn (G i) x = r (sl i ψ x)
  --> ⊢ Lf ψ (fun u => q u + r u) (∑ i, IN (F i) + ∑ i, IN (G i))
  exact ⟨fun i => F i + G i, by simp [a, b], by simp [sum_add_distrib]⟩
lemma Lf.mul (h : Lf ψ q v) (c : ℝ) : Lf ψ (fun u => c * q u) (c * v) := by
  obtain ⟨F, a, rfl⟩ := h
  --> F : Ix → BN;  a : ∀ (i : Ix) (x : Config 19), BF.fn (F i) x = q (sl i ψ x)
  --> ⊢ Lf ψ (fun u => c * q u) (c * ∑ i, IN (F i))
  exact ⟨fun i => c • F i, by simp [a], by simp [mul_sum]⟩
lemma Lf.sub (h : Lf ψ q v) (k : Lf ψ r w) : Lf ψ (fun u => q u - r u) (v - w) := by
  simpa [sub_eq_add_neg] using h.add (k.mul (-1))
lemma Lf.sum (n : ℕ) {q : ℕ → B1 → ℝ} {v : ℕ → ℝ} (h : ∀ a, Lf ψ (q a) (v a)) :
    Lf ψ (fun u => ∑ a ∈ range n, q a u) (∑ a ∈ range n, v a) := by
  induction n with
  --> ⊢ Lf ψ (fun u => ∑ a ∈ range 0, q a u) (∑ a ∈ range 0, v a)
  | zero => exact ⟨fun _ => 0, by simp, by simp⟩
  --> ih : Lf ψ (fun u => ∑ a ∈ range n, q a u) (∑ a ∈ range n, v a)
  --> ⊢ Lf ψ (fun u => ∑ a ∈ range (n + 1), q a u) (∑ a ∈ range (n + 1), v a)
  | succ n ih => simpa only [sum_range_succ] using ih.add (h n)
end
lemma sl_mul (x) : sl i (F * G) x = sl i F x * sl i G x := by ext; /-> x✝ : Space  ⊢ BF.fn (sl i (F * G) x) x✝ = BF.fn (sl i F x * sl i G x) x✝ -/ simp
def pt1 (ψ : BN) (v : B1) := ∑ i, IN (on1 i v * (ψ * ψ))
def pt2 (ψ : BN) (v : B2) := ∑ i, ∑ j ∈ univ.erase i, IN (on2 i j v * (ψ * ψ))
lemma lf_pot (ψ) (v : B1) : Lf ψ (fun u => av (v * (u * u))) (pt1 ψ v) :=
  ⟨fun i => an i v (ψ * ψ), fun i x => by rw [an_fn, sl_mul], by simp only [IN_an, pt1]⟩
lemma lf_one (ψ) : Lf ψ (fun u => av (u * u)) (19 * IN (ψ * ψ)) :=
  ⟨fun i => an i 1 (ψ * ψ), fun i x => by rw [an_fn, sl_mul, one_mul], by simp [IN_one]⟩
lemma lf_rd (ψ) (f g : B1) : Lf ψ (fun u => av (f * u) * av (g * u)) (rd1 ψ f g) :=
  ⟨fun i => an i f ψ * an i g ψ, by simp [an_fn], rfl⟩
lemma av_one : av 1 = 1 := by simp [av_eq, rho_1]
lemma av_le {f g : B1} (h : ∀ x, f x ≤ g x) : av f ≤ av g :=
  (hav f).le (hav g) fun x => mul_le_mul_of_nonneg_left (h x) (mul_self_nonneg _)
lemma av2_ten (f g) : av2 (ten f g) = av f * av g := by
  rw [av2_l, av_eq, ← integral_mul_const]; congr 1; ext x
  --> x : Space
  --> ⊢ rho x * rho x * ∫ (y : Space), rho y * rho y * BF.fn (ten f g) (x, y) = rho x * rho x * BF.fn f x * av g
  rw [av_eq, ← integral_const_mul, ← integral_const_mul]; congr 1; ext y; simp; /-> y : Space  ⊢ rho x * rho x * (rho y * rho y * (BF.fn f x * BF.fn g y)) = rho x * rho x * BF.fn f x * (rho y * rho y * BF.fn g y) -/ ring

def col (χ : B2) (y : Space) : B1 := χ.cp (fun x => (x, y))
@[simp] lemma col_fn (χ x y) : col χ y x = χ (x, y) := BF.cp_fn ..
def app (χ : B2) (u : B1) : B1 := ((u.cp Prod.snd * χ).bm.int rho_2 (rho_c.mul rho_c).measurable).bf
lemma app_fn (χ u x) : app χ u x = ∫ y, rho y * rho y * (u y * χ (x, y)) := by simp [app]
def Fub (B : B1 → B1 → ℝ) := (∀ a b : B2, BM fun z : Space × Space => B (col a z.1) (col b z.2)) ∧
  ∀ χ (u g : B1), HI (fun y => rho y * rho y * (u y * B (col χ y) g)) (B (app χ u) g)
lemma fub0 {α : Type} [MeasurableSpace α] {μ : Measure α} [SFinite μ] {w : α → ℝ} (hw : Integrable w μ) (m : Measurable w)
    (p q : α → Space) (hp : Measurable p) (hq : Measurable q) : Fub fun f g => ∫ z, w z * (f (p z) * g (q z)) ∂μ := by
  refine ⟨fun a b => ?_, fun χ u g => ?_⟩
  --> a b : B2
  --> ⊢ BM fun z => (fun f g => ∫ (z : α), w z * (BF.fn f (p z) * BF.fn g (q z)) ∂μ) (col a z.1) (col b z.2)
  · simpa using ((a.bm.cp fun t : (Space × Space) × α => (p t.2, t.1.1)).mul (b.bm.cp fun t => (q t.2, t.1.2))).int hw m
  --> χ : B2;  u g : B1
  --> ⊢ HI (fun y => rho y * rho y * (BF.fn u y * (fun f g => …) (col χ y) g)) ((fun f g => ∫ (z : α), w z * (BF.fn f (p z) * BF.fn g (q z)) ∂μ) (app χ u) g)
  have := ((u.bm.cp fun t : Space × α => t.1).mul ((χ.bm.cp fun t => (p t.2, t.1)).mul (g.bm.cp fun t => q t.2))).ig (rho_2.mul_prod hw)
  --> this : Integrable (fun x => rho x.1 * rho x.1 * w x.2 * (BF.fn u x.1 * (BF.fn χ (p x.2, x.1) * BF.fn g (q x.2)))) (volume.prod μ)
  refine HI.cg ⟨this.integral_prod_left, integral_integral_swap (by exact this)⟩ (fun y => ?_) ?_
  --> y : Space
  --> ⊢ … = ∫ (y_1 : α), rho (y, y_1).1 * rho (y, y_1).1 * w (y, y_1).2 * (BF.fn u (y, y_1).1 * (BF.fn χ (p (y, y_1).2, (y, y_1).1) * BF.fn g (q (y, y_1).2))) ∂μ
  · simp only [← integral_const_mul, col_fn]; congr 1; ext z; /-> z : α  ⊢ rho y * rho y * (BF.fn u y * (w z * (BF.fn χ (p z, y) * BF.fn g (q z)))) = rho y * rho y * w z * (BF.fn u y * (BF.fn χ (p z, y) * BF.fn g (q z))) -/ ring
  --> ⊢ … (app χ u) g = ∫ (y : α), ∫ (x : Space), rho (x, y).1 * rho (x, y).1 * w (x, y).2 * (BF.fn u (x, y).1 * (BF.fn χ (p (x, y).2, (x, y).1) * BF.fn g (q (x, y).2))) ∂μ
  · simp only [app_fn, ← integral_const_mul, ← integral_mul_const]; congr 1; ext z; congr 1; ext y; /-> z : α;  y : Space  ⊢ w z * (rho y * rho y * (BF.fn u y * BF.fn χ (p z, y)) * BF.fn g (q z)) = rho y * rho y * w z * (BF.fn u y * (BF.fn χ (p z, y) * BF.fn g (q z))) -/ ring
structure GB where
  B : B1 →ₗ[ℝ] B1 →ₗ[ℝ] ℝ
  sym : ∀ f g, B f g = B g f
  pos : ∀ g, 0 ≤ B g g
  fub : Fub fun f g => B f g
lemma mkGB (k : B2) (d : ℝ) (s : ∀ x y, k (x, y) = k (y, x)) (𝒢 : B1 → ℝ) (p : ∀ g, 0 ≤ 𝒢 g)
    (h : ∀ g, HI (fun z : Space × Space => un g z.1 * (un g z.2 * k z)) (𝒢 g - d * av (g * g))) :
    ∃ Z : GB, ∀ g, Z.B g g = 𝒢 g := by
  have hw := k.bm.ig (rho_i.mul_prod rho_i)
  --> hw : Integrable (fun x => rho x.1 * rho x.2 * BF.fn k x) (volume.prod volume)
  have c := rho_c
  --> c : Continuous rho
  have t1 : ∀ a b c : B1, ten (a + b) c = ten a c + ten b c := fun _ _ _ => by ext; simp; /-> x✝³ x✝² x✝¹ : B1;  x✝ : Space × Space  ⊢ (BF.fn x✝³ x✝.1 + BF.fn x✝² x✝.1) * BF.fn x✝¹ x✝.2 = BF.fn x✝³ x✝.1 * BF.fn x✝¹ x✝.2 + BF.fn x✝² x✝.1 * BF.fn x✝¹ x✝.2 -/ ring
  have t2 : ∀ a b c : B1, ten c (a + b) = ten c a + ten c b := fun _ _ _ => by ext; simp; /-> x✝³ x✝² x✝¹ : B1;  x✝ : Space × Space  ⊢ BF.fn x✝¹ x✝.1 * (BF.fn x✝³ x✝.2 + BF.fn x✝² x✝.2) = BF.fn x✝¹ x✝.1 * BF.fn x✝³ x✝.2 + BF.fn x✝¹ x✝.1 * BF.fn x✝² x✝.2 -/ ring
  have t3 : ∀ (a : ℝ) (b c : B1), ten (a • b) c = a • ten b c := fun _ _ _ => by ext; simp; /-> x✝² x✝¹ : B1;  x✝ : Space × Space  ⊢ x✝³ * BF.fn x✝² x✝.1 * BF.fn x✝¹ x✝.2 = x✝³ * (BF.fn x✝² x✝.1 * BF.fn x✝¹ x✝.2) -/ ring
  have t4 : ∀ (a : ℝ) (b c : B1), ten c (a • b) = a • ten c b := fun _ _ _ => by ext; simp; /-> x✝² x✝¹ : B1;  x✝ : Space × Space  ⊢ BF.fn x✝¹ x✝.1 * (x✝³ * BF.fn x✝² x✝.2) = x✝³ * (BF.fn x✝¹ x✝.1 * BF.fn x✝² x✝.2) -/ ring
  let B := LinearMap.mk₂ ℝ (fun f g : B1 => wI hw (ten f g) + d * av (f * g)) (by intros; simp [t1, add_mul]; /-> m₁✝ m₂✝ n✝ : B1  ⊢ (wI hw) (ten m₁✝ n✝) + (wI hw) (ten m₂✝ n✝) + d * (av (m₁✝ * n✝) + av (m₂✝ * n✝)) = (wI hw) (ten m₁✝ n✝) + d * av (m₁✝ * n✝) + ((wI hw) (ten m₂✝ n✝) + d * av (m₂✝ * n✝)) -/ ring)
    (by intros; simp [t3]; ring) (by intros; simp [t2, mul_add]; ring) (by intros; simp [t4]; /-> m✝ n✝ : B1  ⊢ c✝ * (wI hw) (ten m✝ n✝) + d * (c✝ * av (m✝ * n✝)) = c✝ * ((wI hw) (ten m✝ n✝) + d * av (m✝ * n✝)) -/ ring)
  have e : ∀ f g : B1, B f g = (∫ z : Space × Space, rho z.1 * rho z.2 * k z * (f z.1 * g z.2) ∂volume.prod volume) +
      d * ∫ x, rho x * rho x * (f x * g x) := fun f g => by simp [B, av_eq, wI]
  have e2 : ∀ g, B g g = 𝒢 g := fun g => by
    --> g : B1  ⊢ (B g) g = 𝒢 g
    rw [e, ← eq_sub_iff_add_eq]
    --> ⊢ ∫ (z : Space × Space), rho z.1 * rho z.2 * BF.fn k z * (BF.fn g z.1 * BF.fn g z.2) ∂volume.prod volume = 𝒢 g - d * ∫ (x : Space), rho x * rho x * (BF.fn g x * BF.fn g x)
    refine Eq.trans ?_ ((h g).2.trans (by simp only [av_eq, BF.mul_fn]))
    --> ⊢ … = ∫ (x : Space × Space), (fun z => un g z.1 * (un g z.2 * BF.fn k z)) x
    exact integral_congr_ae (.of_forall fun z => by simp only [un]; /-> z : Space × Space  ⊢ … = rho z.1 * BF.fn g z.1 * (rho z.2 * BF.fn g z.2 * BF.fn k z) -/ ring)
  have a := fub0 hw (Measurable.mul (by fun_prop) k.bm.1) _ _ measurable_fst measurable_snd
  --> a : Fub fun f g => ∫ (z : Space × Space), rho z.1 * rho z.2 * BF.fn k z * (BF.fn f z.1 * BF.fn g z.2) ∂volume.prod volume
  have b := fub0 rho_2 (by fun_prop) _ _ measurable_id' measurable_id'
  --> b : Fub fun f g => ∫ (z : Space), rho z * rho z * (BF.fn f z * BF.fn g z)
  refine ⟨⟨B, fun f g => ?_, fun g => e2 g ▸ p g, fun x y => ?_, fun χ u g => ?_⟩, e2⟩ <;> simp only [e]
  --> f g : B1
  --> ⊢ ∫ (z : Space × Space), rho z.1 * rho z.2 * BF.fn k z * (BF.fn f z.1 * BF.fn g z.2) ∂volume.prod volume + d * ∫ (x : Space), rho x * rho x * (BF.fn f x * BF.fn g x) = ∫ (z : Space × Space), rho z.1 * rho z.2 * BF.fn k z * (BF.fn g z.1 * BF.fn f z.2) ∂volume.prod volume + d * ∫ (x : Space), rho x * rho x * (BF.fn g x * BF.fn f x)
  · rw [← integral_prod_swap]; congr 2
    --> ⊢ (fun z => rho z.swap.1 * rho z.swap.2 * BF.fn k z.swap * (BF.fn f z.swap.1 * BF.fn g z.swap.2)) = fun z => …
    · ext z; simp only [Prod.swap, s z.2]; /-> z : Space × Space  ⊢ rho z.2 * rho z.1 * BF.fn k (z.1, z.2) * (BF.fn f z.2 * BF.fn g z.1) = … -/ ring
    --> ⊢ ∫ (x : Space), rho x * rho x * (BF.fn f x * BF.fn g x) = ∫ (x : Space), rho x * rho x * (BF.fn g x * BF.fn f x)
    · simp only [mul_comm]
  --> x y : B2
  --> ⊢ BM fun z => ∫ (z_1 : Space × Space), rho z_1.1 * rho z_1.2 * BF.fn k z_1 * (BF.fn (col x z.1) z_1.1 * BF.fn (col y z.2) z_1.2) ∂volume.prod volume + d * ∫ (x_1 : Space), rho x_1 * rho x_1 * (BF.fn (col x z.1) x_1 * BF.fn (col y z.2) x_1)
  · exact (a.1 x y).add ((BM.const d).mul (b.1 x y))
  --> χ : B2;  u g : B1
  --> ⊢ HI (fun y => rho y * rho y * (BF.fn u y * (∫ (z : Space × Space), rho z.1 * rho z.2 * BF.fn k z * (BF.fn (col χ y) z.1 * BF.fn g z.2) ∂volume.prod volume + d * ∫ (x : Space), rho x * rho x * (BF.fn (col χ y) x * BF.fn g x)))) (∫ (z : Space × Space), rho z.1 * rho z.2 * BF.fn k z * (BF.fn (app χ u) z.1 * BF.fn g z.2) ∂volume.prod volume + d * ∫ (x : Space), rho x * rho x * (BF.fn (app χ u) x * BF.fn g x))
  · exact ((a.2 χ u g).add ((b.2 χ u g).mul d)).cg fun y => by ring
namespace GB
variable (Z : GB)
lemma am {t : ℝ} (h : 0 < t) (f g) : 2 * Z.B f g ≤ Z.B f f / t + t * Z.B g g := by
  have := Z.pos (f - t • g)
  --> this : 0 ≤ (Z.B (f - t • g)) (f - t • g)
  simp [Z.sym g f] at this
  --> this : t * ((Z.B f) g - t * (Z.B g) g) ≤ (Z.B f) f - t * (Z.B f) g
  rw [div_add' _ _ _ h.ne', le_div_iff₀ h]; /-> ⊢ 2 * (Z.B f) g * t ≤ (Z.B f) f + t * (Z.B g) g * t -/ linarith
def K (a b : B2) : B2 := (Z.fub.1 a b).bf
lemma K_fn (a b z) : Z.K a b z = Z.B (col a z.1) (col b z.2) := by simp [K]
lemma av_K (a b u v) : av2 (Z.K a b * ten u v) = Z.B (app a u) (app b v) := by
  rw [av2_l]; refine Eq.trans ?_ (Z.fub.2 a u _).2
  --> ⊢ ∫ (x : Space), rho x * rho x * ∫ (y : Space), rho y * rho y * BF.fn (Z.K a b * ten u v) (x, y) = ∫ (x : Space), (fun y => rho y * rho y * (BF.fn u y * (fun f g => (Z.B f) g) (col a y) (app b v))) x
  congr 1; ext x; congr 1
  --> x : Space  ⊢ … = BF.fn u x * (fun f g => (Z.B f) g) (col a x) (app b v)
  have := (Z.fub.2 b v (col a x)).2
  --> this : ∫ (x_1 : Space), (fun y => rho y * rho y * (BF.fn v y * (fun f g => (Z.B f) g) (col b y) (col a x))) x_1 = (fun f g => (Z.B f) g) (app b v) (col a x)
  simp only [] at this ⊢
  --> this : ∫ (x_1 : Space), rho x_1 * rho x_1 * (BF.fn v x_1 * (Z.B (col b x_1)) (col a x)) = (Z.B (app b v)) (col a x)
  --> ⊢ ∫ (y : Space), rho y * rho y * BF.fn (Z.K a b * ten u v) (x, y) = BF.fn u x * (Z.B (col a x)) (app b v)
  rw [Z.sym, ← this, ← integral_const_mul]; congr 1; ext y; simp [K_fn, Z.sym (col a x)]; /-> y : Space  ⊢ rho y * rho y * ((Z.B (col b y)) (col a x) * (BF.fn u x * BF.fn v y)) = BF.fn u x * (rho y * rho y * (BF.fn v y * (Z.B (col b y)) (col a x))) -/ ring
lemma h2 {χ : B2} {γ : B1} {t T : ℝ} (hγ : ∀ y, 0 < γ y) (h : HI (fun y => rho y * rho y * (Z.B (col χ y) (col χ y) / γ y)) t)
    (l : t ≤ T) (p : 0 < T) (u) : Z.B (app χ u) (app χ u) ≤ T * av (γ * (u * u)) := by
  obtain e | e := (Z.pos (app χ u)).eq_or_lt
  --> e : 0 = (Z.B (app χ u)) (app χ u)
  · rw [← e]; refine mul_nonneg p.le ?_
    --> ⊢ 0 ≤ av (γ * (u * u))
    simpa using av_le (f := 0) (g := γ * (u * u)) fun x => by simpa using mul_nonneg (hγ x).le (mul_self_nonneg _)
  --> e : 0 < (Z.B (app χ u)) (app χ u)
  have := ((Z.fub.2 χ u (app χ u)).mul 2).le (((hav (γ * (u * u))).mul T).add (h.mul (Z.B (app χ u) (app χ u) / T))) fun y => by
    --> y : Space
    --> ⊢ 2 * (rho y * rho y * (BF.fn u y * (fun f g => (Z.B f) g) (col χ y) (app χ u))) ≤ T * (rho y * rho y * BF.fn (γ * (u * u)) y) + (Z.B (app χ u)) (app χ u) / T * (rho y * rho y * ((Z.B (col χ y)) (col χ y) / BF.fn γ y))
    have g := hγ y
    --> g : 0 < BF.fn γ y
    have := mul_le_mul_of_nonneg_left (Z.am (t := T * γ y / Z.B (app χ u) (app χ u)) (by positivity) (col χ y) (u y • app χ u)) (mul_self_nonneg (rho y))
    --> this : rho y * rho y * (2 * (Z.B (col χ y)) (BF.fn u y • app χ u)) ≤ rho y * rho y * ((Z.B (col χ y)) (col χ y) / (T * BF.fn γ y / (Z.B (app χ u)) (app χ u)) + T * BF.fn γ y / (Z.B (app χ u)) (app χ u) * (Z.B (BF.fn u y • app χ u)) (BF.fn u y • app χ u))
    simp only [map_smul, LinearMap.smul_apply, smul_eq_mul, BF.mul_fn] at this ⊢
    --> this : rho y * rho y * (2 * (BF.fn u y * (Z.B (col χ y)) (app χ u))) ≤ rho y * rho y * (… + … * (BF.fn u y * (BF.fn u y * (Z.B (app χ u)) (app χ u))))
    --> ⊢ 2 * (rho y * rho y * (BF.fn u y * (Z.B (col χ y)) (app χ u))) ≤ T * (rho y * rho y * (BF.fn γ y * (BF.fn u y * BF.fn u y))) + …
    refine le_of_eq_of_le (by ring) (this.trans_eq ?_); field_simp; /-> ⊢ (Z.B (col χ y)) (col χ y) * (Z.B (app χ u)) (app χ u) + T ^ 2 * BF.fn γ y ^ 2 * BF.fn u y ^ 2 = T ^ 2 * BF.fn γ y ^ 2 * BF.fn u y ^ 2 + (Z.B (col χ y)) (col χ y) * (Z.B (app χ u)) (app χ u) -/ ring
  --> this : 2 * (fun f g => (Z.B f) g) (app χ u) (app χ u) ≤ T * av (γ * (u * u)) + (Z.B (app χ u)) (app χ u) / T * t
  have b := mul_le_mul_of_nonneg_left l (div_pos e p).le
  --> b : (Z.B (app χ u)) (app χ u) / T * t ≤ (Z.B (app χ u)) (app χ u) / T * T
  rw [div_mul_cancel₀ _ p.ne'] at b
  --> b : (Z.B (app χ u)) (app χ u) / T * t ≤ (Z.B (app χ u)) (app χ u)
  simp only [] at this; /-> this : 2 * (Z.B (app χ u)) (app χ u) ≤ T * av (γ * (u * u)) + (Z.B (app χ u)) (app χ u) / T * t -/ linarith
end GB

def Ph (ω : B1) (i j : Ix) (F : BN) := an i ω (an j ω F)
def Be (ω : ℕ → B1) (M : B1 → ℝ) := ∃ H : Ix → BN → BN, (∀ j F x, H j F x = M (sl j F x)) ∧
  ∀ i j k F, i ≠ j → k ≠ j → ∑ B ∈ range 3, IN (H j (Ph (ω B) i k F)) ≤ IN (H j F)
section
variable {ω : ℕ → B1} {M N : B1 → ℝ}
lemma Be.add (h : Be ω M) (k : Be ω N) : Be ω fun u => M u + N u := by
  obtain ⟨F, a, c⟩ := h; obtain ⟨G, b, d⟩ := k
  --> F : Ix → BN → BN;  a : ∀ (j : Ix) (F_1 : BN) (x : Config 19), BF.fn (F j F_1) x = M (sl j F_1 x)
  --> c : ∀ (i j k : Ix) (F_1 : BN), i ≠ j → k ≠ j → ∑ B ∈ range 3, IN (F j (Ph (ω B) i k F_1)) ≤ IN (F j F_1)
  --> G : Ix → BN → BN;  b : ∀ (j : Ix) (F : BN) (x : Config 19), BF.fn (G j F) x = N (sl j F x)
  --> d : ∀ (i j k : Ix) (F : BN), i ≠ j → k ≠ j → ∑ B ∈ range 3, IN (G j (Ph (ω B) i k F)) ≤ IN (G j F)
  exact ⟨fun i X => F i X + G i X, by simp [a, b], fun i j k X e f => by
    --> i j k : Ix;  X : BN;  e : i ≠ j;  f : k ≠ j
    --> ⊢ ∑ B ∈ range 3, IN ((fun i X => F i X + G i X) j (Ph (ω B) i k X)) ≤ IN ((fun i X => F i X + G i X) j X)
    simpa only [map_add, sum_add_distrib] using add_le_add (c i j k X e f) (d i j k X e f)⟩
lemma Be.base (h : psd 3 fun A B => (if A = B then 1 else 0) - av (ω A * ω B) ^ 2) (γ f β : B1) (α : ℝ) (hγ : ∀ x, 0 ≤ γ x) :
    Be ω fun u => av (γ * ((α • u + av (f * u) • β) * (α • u + av (f * u) • β))) := by
  have bs : ∀ v : B2, ∑ A ∈ range 3, av2 (ten (ω A) (ω A) * v) * av2 (ten (ω A) (ω A) * v) ≤ av2 (v * v) := fun v => by
    --> v : B2  ⊢ ∑ A ∈ range 3, av2 (ten (ω A) (ω A) * v) * av2 (ten (ω A) (ω A) * v) ≤ av2 (v * v)
    have a := h fun A => av2 (ten (ω A) (ω A) * v)
    --> a : 0 ≤ ∑ i ∈ range 3, ∑ j ∈ range 3, av2 (ten (ω i) (ω i) * v) * (fun A B => (if A = B then 1 else 0) - av (ω A * ω B) ^ 2) i j * av2 (ten (ω j) (ω j) * v)
    have p : ∀ w : B2, 0 ≤ av2 (w * w) := fun w => (hav2 _).nonneg fun z => by
      --> w : B2;  z : Space × Space  ⊢ 0 ≤ rho z.1 * rho z.1 * (rho z.2 * rho z.2) * BF.fn (w * w) z
      rw [BF.mul_fn]; /-> ⊢ 0 ≤ rho z.1 * rho z.1 * (rho z.2 * rho z.2) * (BF.fn w z * BF.fn w z) -/ exact mul_nonneg (mul_nonneg (mul_self_nonneg _) (mul_self_nonneg _)) (mul_self_nonneg _)
    have b := p (v - ∑ A ∈ range 3, av2 (ten (ω A) (ω A) * v) • ten (ω A) (ω A))
    --> b : 0 ≤ av2 ((v - ∑ A ∈ range 3, av2 (ten (ω A) (ω A) * v) • ten (ω A) (ω A)) * (v - ∑ A ∈ range 3, av2 (ten (ω A) (ω A) * v) • ten (ω A) (ω A)))
    have t : ∀ f g : B1, av2 (ten g g * ten f f) = av (f * g) ^ 2 := fun f g => by
      --> g : B1  ⊢ av2 (ten g g * ten f f) = av (f * g) ^ 2
      rw [sq, ← av2_ten]; congr 1; ext; simp; /-> x✝ : Space × Space  ⊢ BF.fn g x✝.1 * BF.fn g x✝.2 * (BF.fn f x✝.1 * BF.fn f x✝.2) = BF.fn f x✝.1 * BF.fn g x✝.1 * (BF.fn f x✝.2 * BF.fn g x✝.2) -/ ring
    simp only [sub_mul, mul_sub, sum_mul, mul_sum, map_sub, map_sum, smul_mul_assoc, mul_smul_comm, map_smul, t, smul_eq_mul, mul_comm v (ten _ _)] at b
    --> b : 0 ≤ av2 (v * v) - ∑ x ∈ range 3, av2 (ten (ω x) (ω x) * v) * av2 (ten (ω x) (ω x) * v) - ∑ x ∈ range 3, (av2 (ten (ω x) (ω x) * v) * av2 (ten (ω x) (ω x) * v) - ∑ i ∈ range 3, av2 (ten (ω x) (ω x) * v) * (av2 (ten (ω i) (ω i) * v) * av (ω x * ω i) ^ 2))
    simp only [sum_range_succ, sum_range_zero] at a b ⊢
    --> ⊢ 0 + av2 (ten (ω 0) (ω 0) * v) * av2 (ten (ω 0) (ω 0) * v) + av2 (ten (ω 1) (ω 1) * v) * av2 (ten (ω 1) (ω 1) * v) + av2 (ten (ω 2) (ω 2) * v) * av2 (ten (ω 2) (ω 2) * v) ≤ av2 (v * v)
    norm_num at a; linarith
  let L (j : Ix) (F : BN) := α • F + on1 j β * an j f F
  have c : ∀ i j, i ≠ j → ∀ g F, L j (an i g F) = an i g (L j F) := fun i j e g F => by
    --> i j : Ix;  e : i ≠ j;  g : B1;  F : BN  ⊢ L j ((an i g) F) = (an i g) (L j F)
    simp [L, an_mul (ind_on e), an_comm e]
  refine ⟨fun j F => an j γ (L j F * L j F), fun j F x => ?_, fun i j k F a b => ?_⟩
  --> j : Ix;  F : BN;  x : Config 19
  --> ⊢ BF.fn ((fun j F => (an j γ) (L j F * L j F)) j F) x = (fun u => …) (sl j F x)
  · rw [an_fn]; congr 2; ext y
    --> y : Space
    --> ⊢ BF.fn (sl j (L j F * L j F) x) y = BF.fn ((α • sl j F x + av (f * sl j F x) • β) * (α • sl j F x + av (f * sl j F x) • β)) y
    simp only [L, sl_fn, BF.mul_fn, BF.add_fn, BF.smul_fn, on1_fn, update_self, ind_an x y]; rw [an_fn]; /-> ⊢ (α * BF.fn F (update x j y) + BF.fn β y * av (f * sl j F x)) * (α * BF.fn F (update x j y) + BF.fn β y * av (f * sl j F x)) = (α * BF.fn F (update x j y) + av (f * sl j F x) * BF.fn β y) * (α * BF.fn F (update x j y) + av (f * sl j F x) * BF.fn β y) -/ ring
  --> i j k : Ix;  F : BN;  a : i ≠ j;  b : k ≠ j
  --> ⊢ ∑ B ∈ range 3, IN ((fun j F => (an j γ) (L j F * L j F)) j (Ph (ω B) i k F)) ≤ IN ((fun j F => (an j γ) (L j F * L j F)) j F)
  simp only [Ph, c i j a, c k j b, IN_an]
  --> ⊢ ∑ x ∈ range 3, IN (on1 j γ * ((an i (ω x)) ((an k (ω x)) (L j F)) * (an i (ω x)) ((an k (ω x)) (L j F)))) ≤ IN (on1 j γ * (L j F * L j F))
  generalize L j F = G
  --> G : BN
  --> ⊢ ∑ x ∈ range 3, IN (on1 j γ * ((an i (ω x)) ((an k (ω x)) G) * (an i (ω x)) ((an k (ω x)) G))) ≤ IN (on1 j γ * (G * G))
  rw [← map_sum, ← IN_one k (_ * (G * G)), ← IN_one i (an k _ _), an_mul (ind_on b), an_mul (ind_on a)]
  --> ⊢ IN (∑ x ∈ range 3, on1 j γ * …) ≤ IN (on1 j γ * (an i 1) ((an k 1) (G * G)))
  refine IN_le fun x => ?_
  --> x : Config 19  ⊢ BF.fn … x ≤ BF.fn … x
  simp only [← mul_sum, BF.mul_fn, BF.sum_fn, an2_fn, on1_fn]
  --> ⊢ BF.fn γ (x j) * ∑ i_1 ∈ range 3, av2 (ten (ω i_1) (ω i_1) * sl2 i k G x) * av2 (ten (ω i_1) (ω i_1) * sl2 i k G x) ≤ BF.fn γ (x j) * av2 (ten 1 1 * sl2 i k (G * G) x)
  refine mul_le_mul_of_nonneg_left ((bs _).trans_eq ?_) (hγ _)
  --> ⊢ av2 (sl2 i k G x * sl2 i k G x) = av2 (ten 1 1 * sl2 i k (G * G) x)
  congr 1; ext; /-> x✝ : Space × Space  ⊢ BF.fn (sl2 i k G x * sl2 i k G x) x✝ = BF.fn (ten 1 1 * sl2 i k (G * G) x) x✝ -/ simp
def cu (ψ : BN) (χ : B2) (ω : B1) := ∑ i, ∑ j ∈ univ.erase i, IN (on2 i j χ * Ph ω i j ψ * ψ)
theorem cusp0 (Z : GB) (χ : ℕ → B2) (τ : ℕ → ℝ) {q : B1 → ℝ} {v} (hq : Lf ψ q v) (hM : Be ω M)
    (H1 : ∀ φ : ℕ → ℝ, ∫ y, rho y * rho y * Z.B (∑ A ∈ range 3, φ A • col (χ A) y) (∑ A ∈ range 3, φ A • col (χ A) y) ≤
      ∑ A ∈ range 3, τ A * (φ A * φ A))
    (H2 : ∀ u, ∑ A ∈ range 3, Z.B (app (χ A) u) (app (χ A) u) ≤ M u)
    (h : ∀ i x g, 76.5 * M (sl i ψ x) ≤ q (sl i ψ x) + 2 * av (g * sl i ψ x) + Z.B g g) :
    0 ≤ v + ∑ A ∈ range 3, (cu ψ (χ A) (ω A) + τ A / 4 * rd2 ψ (ω A) (ω A) (ω A) (ω A)) := by
  obtain ⟨F, hF, rfl⟩ := hq
  --> F : Ix → BN;  hF : ∀ (i : Ix) (x : Config 19), BF.fn (F i) x = q (sl i ψ x)
  --> ⊢ 0 ≤ ∑ i, IN (F i) + ∑ A ∈ range 3, (cu ψ (χ A) (ω A) + τ A / 4 * rd2 ψ (ω A) (ω A) (ω A) (ω A))
  obtain ⟨H, hH, bs⟩ := hM
  --> H : Ix → BN → BN;  hH : ∀ (j : Ix) (F : BN) (x : Config 19), BF.fn (H j F) x = M (sl j F x)
  --> bs : ∀ (i j k : Ix) (F : BN), i ≠ j → k ≠ j → ∑ B ∈ range 3, IN (H j (Ph (ω B) i k F)) ≤ IN (H j F)
  let G (i j x) : B1 := ∑ A ∈ range 3, Ph (ω A) i j ψ x • col (χ A) (x j)
  let D (i j k) : BN := ∑ B ∈ range 3, ∑ A ∈ range 3, on2 j k (Z.K (χ A) (χ B)) * (Ph (ω A) i j ψ * Ph (ω B) i k ψ)
  let C (i j) : BN := ∑ A ∈ range 3, on2 i j (χ A) * Ph (ω A) i j ψ * ψ
  let m (j) := IN (H j ψ)
  have i1 : ∀ A i j x y, Ph (ω A) i j ψ (update x i y) = Ph (ω A) i j ψ x := fun _ _ _ => ind_an
  have i2 : ∀ {i j}, i ≠ j → ∀ A x y, Ph (ω A) i j ψ (update x j y) = Ph (ω A) i j ψ x := fun e _ => ind_an2 e
  have hD : ∀ i j k x, D i j k x = Z.B (G i j x) (G i k x) := fun i j k x => by
    --> i j k : Ix;  x : Config 19  ⊢ BF.fn (D i j k) x = (Z.B (G i j x)) (G i k x)
    simp [D, G, GB.K_fn, mul_sum]; /-> ⊢ ∑ x_1 ∈ range 3, ∑ i_1 ∈ range 3, (Z.B (col (χ i_1) (x j))) (col (χ x_1) (x k)) * (BF.fn (Ph (ω i_1) i j ψ) x * BF.fn (Ph (ω x_1) i k ψ) x) = ∑ x_1 ∈ range 3, ∑ i_1 ∈ range 3, BF.fn (Ph (ω x_1) i k ψ) x * (BF.fn (Ph (ω i_1) i j ψ) x * (Z.B (col (χ i_1) (x j))) (col (χ x_1) (x k))) -/ exact S2_cg fun _ _ _ _ => by ring
  have hC : ∀ i x, ∀ j ∈ univ.erase i, an i 1 (C i j) x = av (G i j x * sl i ψ x) := fun i x j e => by
    --> i : Ix;  x : Config 19;  j : Ix;  e : j ∈ univ.erase i
    --> ⊢ BF.fn ((an i 1) (C i j)) x = av (G i j x * sl i ψ x)
    rw [an_fn]; congr 1; ext y
    --> y : Space  ⊢ BF.fn (1 * sl i (C i j) x) y = BF.fn (G i j x * sl i ψ x) y
    simp [C, G, i1, update_of_ne (ne_of_mem_erase e), sum_mul]; /-> ⊢ ∑ i_1 ∈ range 3, BF.fn (χ i_1) (y, x j) * BF.fn (Ph (ω i_1) i j ψ) x * BF.fn ψ (update x i y) = ∑ i_1 ∈ range 3, BF.fn (Ph (ω i_1) i j ψ) x * (BF.fn (χ i_1) (y, x j) * BF.fn ψ (update x i y)) -/ exact sum_congr rfl fun _ _ => by ring
  have s1 : ∀ i, 76.5 * m i ≤ IN (F i) + ∑ j ∈ univ.erase i, (IN (C i j) + 1 / 4 * ∑ k ∈ univ.erase i, IN (D i k j)) := fun i => by
    --> i : Ix
    --> ⊢ 76.5 * m i ≤ IN (F i) + ∑ j ∈ univ.erase i, (IN (C i j) + 1 / 4 * ∑ k ∈ univ.erase i, IN (D i k j))
    have := IN_le (F := (76.5 : ℝ) • H i ψ) (G := F i + ∑ j ∈ univ.erase i, (an i 1 (C i j) + (1 / 4 : ℝ) • ∑ k ∈ univ.erase i, D i k j)) fun x => by
      --> x : Config 19
      --> ⊢ BF.fn (76.5 • H i ψ) x ≤ BF.fn (F i + ∑ j ∈ univ.erase i, ((an i 1) (C i j) + (1 / 4) • ∑ k ∈ univ.erase i, D i k j)) x
      have := h i x ((1 / 2 : ℝ) • ∑ j ∈ univ.erase i, G i j x)
      --> this : 76.5 * M (sl i ψ x) ≤ q (sl i ψ x) + 2 * av (((1 / 2) • ∑ j ∈ univ.erase i, G i j x) * sl i ψ x) + (Z.B ((1 / 2) • ∑ j ∈ univ.erase i, G i j x)) ((1 / 2) • ∑ j ∈ univ.erase i, G i j x)
      simp only [smul_mul_assoc, sum_mul, map_smul, map_sum, LinearMap.smul_apply, LinearMap.sum_apply, smul_eq_mul, ← mul_sum] at this
      --> this : 76.5 * M (sl i ψ x) ≤ q (sl i ψ x) + 2 * (1 / 2 * ∑ x_1 ∈ univ.erase i, av (G i x_1 x * sl i ψ x)) + 1 / 2 * (1 / 2 * ∑ i_1 ∈ univ.erase i, ∑ d ∈ univ.erase i, (Z.B (G i d x)) (G i i_1 x))
      simp only [BF.add_fn, BF.smul_fn, BF.sum_fn, hH, hF, hD, sum_add_distrib, sum_congr rfl (hC i x), ← mul_sum]
      --> ⊢ 76.5 * M (sl i ψ x) ≤ q (sl i ψ x) + (∑ x_1 ∈ univ.erase i, av (G i x_1 x * sl i ψ x) + 1 / 4 * ∑ i_1 ∈ univ.erase i, ∑ x_1 ∈ univ.erase i, (Z.B (G i x_1 x)) (G i i_1 x))
      linarith
    --> this : IN (76.5 • H i ψ) ≤ IN (F i + ∑ j ∈ univ.erase i, ((an i 1) (C i j) + (1 / 4) • ∑ k ∈ univ.erase i, D i k j))
    simpa only [map_smul, map_add, map_sum, IN_one, smul_eq_mul] using this
  have s2 : ∀ i j, i ≠ j → IN (D i j j) ≤ IN (∑ A ∈ range 3, τ A • (Ph (ω A) i j ψ * Ph (ω A) i j ψ)) := fun i j e => by
    --> i j : Ix;  e : i ≠ j  ⊢ IN (D i j j) ≤ IN (∑ A ∈ range 3, τ A • (Ph (ω A) i j ψ * Ph (ω A) i j ψ))
    rw [← IN_one j]; refine IN_le fun x => ?_
    --> x : Config 19
    --> ⊢ BF.fn ((an j 1) (D i j j)) x ≤ BF.fn (∑ A ∈ range 3, τ A • (Ph (ω A) i j ψ * Ph (ω A) i j ψ)) x
    simp only [an_int, hD, G, i2 e, update_self, BF.one_fn, one_mul, BF.sum_fn, BF.smul_fn, BF.mul_fn]
    --> ⊢ ∫ (y : Space), rho y * rho y * (Z.B (∑ x_1 ∈ range 3, BF.fn (Ph (ω x_1) i j ψ) x • col (χ x_1) y)) (∑ x_1 ∈ range 3, BF.fn (Ph (ω x_1) i j ψ) x • col (χ x_1) y) ≤ ∑ i_1 ∈ range 3, τ i_1 * (BF.fn (Ph (ω i_1) i j ψ) x * BF.fn (Ph (ω i_1) i j ψ) x)
    exact H1 _
  have s3 : ∀ i j k, i ≠ j → i ≠ k → j ≠ k → 2 * IN (D i j k) ≤ m j + m k := fun i j k a b c => by
    --> i j k : Ix;  a : i ≠ j;  b : i ≠ k;  c : j ≠ k  ⊢ 2 * IN (D i j k) ≤ m j + m k
    refine le_trans ?_ (add_le_add (bs i j k ψ a c.symm) (bs i k j ψ b c))
    --> ⊢ 2 * IN (D i j k) ≤ ∑ B ∈ range 3, IN (H j (Ph (ω B) i k ψ)) + ∑ B ∈ range 3, IN (H k (Ph (ω B) i j ψ))
    rw [← IN_one k, ← IN_one j, ← map_sum, ← map_sum, ← map_add, ← smul_eq_mul, ← map_smul]
    --> ⊢ IN (2 • (an j 1) ((an k 1) (D i j k))) ≤ IN (∑ x ∈ range 3, H j (Ph (ω x) i k ψ) + ∑ x ∈ range 3, H k (Ph (ω x) i j ψ))
    refine IN_le fun x => ?_
    --> x : Config 19  ⊢ BF.fn (2 • (an j 1) ((an k 1) (D i j k))) x ≤ BF.fn … x
    have : ten 1 1 * sl2 j k (D i j k) x = ∑ B ∈ range 3, ∑ A ∈ range 3,
        Z.K (χ A) (χ B) * ten (sl j (Ph (ω B) i k ψ) x) (sl k (Ph (ω A) i j ψ) x) := by
      ext z; simp [D, i2 b, update_of_ne c]
      --> z : Space × Space
      --> ⊢ ∑ x_1 ∈ range 3, ∑ i_1 ∈ range 3, BF.fn (Z.K (χ i_1) (χ x_1)) z * (BF.fn (Ph (ω i_1) i j ψ) (update (update x j z.1) k z.2) * BF.fn (Ph (ω x_1) i k ψ) (update x j z.1)) = ∑ i_1 ∈ range 3, ∑ i_2 ∈ range 3, BF.fn (Z.K (χ i_2) (χ i_1)) z * (BF.fn (Ph (ω i_1) i k ψ) (update x j z.1) * BF.fn (Ph (ω i_2) i j ψ) (update x k z.2))
      exact S2_cg fun _ _ _ _ => by rw [update_comm c, i2 a]; /-> x✝³ : ℕ;  x✝² : x✝³ < 3;  x✝¹ : ℕ;  x✝ : x✝¹ < 3  ⊢ BF.fn (Z.K (χ x✝¹) (χ x✝³)) z * (BF.fn (Ph (ω x✝¹) i j ψ) (update x k z.2) * BF.fn (Ph (ω x✝³) i k ψ) (update x j z.1)) = BF.fn (Z.K (χ x✝¹) (χ x✝³)) z * (BF.fn (Ph (ω x✝³) i k ψ) (update x j z.1) * BF.fn (Ph (ω x✝¹) i j ψ) (update x k z.2)) -/ ring
    simp only [BF.smul_fn, BF.add_fn, BF.sum_fn, hH]
    --> ⊢ 2 * BF.fn ((an j 1) ((an k 1) (D i j k))) x ≤ ∑ x_1 ∈ range 3, M (sl j (Ph (ω x_1) i k ψ) x) + ∑ x_1 ∈ range 3, M (sl k (Ph (ω x_1) i j ψ) x)
    rw [an2_fn, this]; simp only [map_sum, GB.av_K]
    --> ⊢ 2 * ∑ x_1 ∈ range 3, ∑ x_2 ∈ range 3, (Z.B (app (χ x_2) (sl j (Ph (ω x_1) i k ψ) x))) (app (χ x_1) (sl k (Ph (ω x_2) i j ψ) x)) ≤ …
    refine le_trans ?_ (add_le_add (sum_le_sum fun _ _ => H2 _) (sum_le_sum fun _ _ => H2 _))
    --> ⊢ … ≤ ∑ i_1 ∈ range 3, ∑ A ∈ range 3, (Z.B (app (χ A) (sl j (Ph (ω i_1) i k ψ) x))) (app (χ A) (sl j (Ph (ω i_1) i k ψ) x)) + ∑ i_1 ∈ range 3, ∑ A ∈ range 3, (Z.B (app (χ A) (sl k (Ph (ω i_1) i j ψ) x))) (app (χ A) (sl k (Ph (ω i_1) i j ψ) x))
    conv_rhs => rhs; rw [sum_comm]
    --> ⊢ … ≤ … + ∑ y ∈ range 3, ∑ x_1 ∈ range 3, (Z.B (app (χ y) (sl k (Ph (ω x_1) i j ψ) x))) (app (χ y) (sl k (Ph (ω x_1) i j ψ) x))
    simp only [mul_sum, ← sum_add_distrib]
    --> ⊢ ∑ x_1 ∈ range 3, ∑ i_1 ∈ range 3, 2 * (Z.B (app (χ i_1) (sl j (Ph (ω x_1) i k ψ) x))) (app (χ x_1) (sl k (Ph (ω i_1) i j ψ) x)) ≤ ∑ x_1 ∈ range 3, ∑ x_2 ∈ range 3, (… (app (χ x_2) (sl j (Ph (ω x_1) i k ψ) x)) + (Z.B …) (app (χ x_1) (sl k (Ph (ω x_2) i j ψ) x)))
    exact sum_le_sum fun _ _ => sum_le_sum fun _ _ => by simpa using Z.am one_pos _ _
  let T (i j) := ∑ A ∈ range 3, (IN (on2 i j (χ A) * Ph (ω A) i j ψ * ψ) + τ A / 4 * IN (Ph (ω A) i j ψ * Ph (ω A) i j ψ))
  have s4 : ∀ i, ∀ j ∈ univ.erase i, IN (C i j) + 1 / 4 * ∑ k ∈ univ.erase i, IN (D i k j) ≤
      T i j + ((∑ k, m k - m i) / 8 + 2 * m j) := fun i j e => by
    --> i j : Ix;  e : j ∈ univ.erase i
    --> ⊢ IN (C i j) + 1 / 4 * ∑ k ∈ univ.erase i, IN (D i k j) ≤ T i j + ((∑ k, m k - m i) / 8 + 2 * m j)
    have n := (ne_of_mem_erase e).symm
    --> n : i ≠ j
    have a := s2 i j n
    --> a : IN (D i j j) ≤ IN (∑ A ∈ range 3, τ A • (Ph (ω A) i j ψ * Ph (ω A) i j ψ))
    have b := sum_le_sum (s := (univ.erase i).erase j) fun k hk => s3 i k j (ne_of_mem_erase (mem_of_mem_erase hk)).symm n (ne_of_mem_erase hk)
    --> b : ∑ i_1 ∈ (univ.erase i).erase j, 2 * IN (D i i_1 j) ≤ ∑ i ∈ (univ.erase i).erase j, (m i + m j)
    rw [← mul_sum, sum_erase_eq_sub e, sum_erase_eq_sub e, sum_erase_eq_sub (f := fun k => m k + m j) (mem_univ i)] at b
    --> b : 2 * (∑ x ∈ univ.erase i, IN (D i x j) - IN (D i j j)) ≤ ∑ x, (m x + m j) - (m i + m j) - (m j + m j)
    simp only [sum_add_distrib, sum_const, card_univ, Fintype.card_fin, nsmul_eq_mul, Nat.cast_ofNat] at b
    --> b : 2 * (∑ x ∈ univ.erase i, IN (D i x j) - IN (D i j j)) ≤ ∑ x, m x + 19 * m j - (m i + m j) - (m j + m j)
    simp only [C, T, sum_range_succ, sum_range_zero, map_add, map_zero, map_smul, smul_eq_mul] at a ⊢
    --> a : IN (D i j j) ≤ 0 + τ 0 * IN (Ph (ω 0) i j ψ * Ph (ω 0) i j ψ) + τ 1 * IN (Ph (ω 1) i j ψ * Ph (ω 1) i j ψ) + τ 2 * IN (Ph (ω 2) i j ψ * Ph (ω 2) i j ψ)
    --> ⊢ (long)
    linarith
  have := sum_le_sum (s := univ) fun i _ => (s1 i).trans (add_le_add le_rfl (sum_le_sum (s4 i)))
  --> this : ∑ i, 76.5 * m i ≤ ∑ i, (IN (F i) + ∑ i_1 ∈ univ.erase i, (T i i_1 + ((∑ k, m k - m i) / 8 + 2 * m i_1)))
  have e : ∑ A ∈ range 3, (cu ψ (χ A) (ω A) + τ A / 4 * rd2 ψ (ω A) (ω A) (ω A) (ω A)) = ∑ i, ∑ j ∈ univ.erase i, T i j := by
    simp only [cu, rd2, mul_sum, ← sum_add_distrib]
    --> ⊢ ∑ A ∈ range 3, ∑ x, ∑ x_1 ∈ univ.erase x, (IN (on2 x x_1 (χ A) * Ph (ω A) x x_1 ψ * ψ) + τ A / 4 * IN ((an x (ω A)) ((an x_1 (ω A)) ψ) * (an x (ω A)) ((an x_1 (ω A)) ψ))) = ∑ i, ∑ j ∈ univ.erase i, T i j
    rw [sum_comm]; /-> ⊢ ∑ y, ∑ x ∈ range 3, ∑ x_1 ∈ univ.erase y, (IN (on2 y x_1 (χ x) * Ph (ω x) y x_1 ψ * ψ) + τ x / 4 * IN ((an y (ω x)) ((an x_1 (ω x)) ψ) * (an y (ω x)) ((an x_1 (ω x)) ψ))) = ∑ i, ∑ j ∈ univ.erase i, T i j -/ exact sum_congr rfl fun _ _ => sum_comm
  clear_value T m
  simp only [sum_add_distrib] at this
  --> this : ∑ i, 76.5 * m i ≤ ∑ x, IN (F x) + (∑ x, ∑ x_1 ∈ univ.erase x, T x x_1 + (∑ x, ∑ x_1 ∈ univ.erase x, (∑ k, m k - m x) / 8 + ∑ x, ∑ x ∈ univ.erase x, 2 * m x))
  rw [← e] at this
  --> this : ∑ i, 76.5 * m i ≤ ∑ x, IN (F x) + (∑ A ∈ range 3, (cu ψ (χ A) (ω A) + τ A / 4 * rd2 ψ (ω A) (ω A) (ω A) (ω A)) + …)
  simp [← mul_sum, ← sum_div] at this
  --> this : 76.5 * ∑ i, m i ≤ ∑ x, IN (F x) + (… + (18 * ((19 * ∑ i, m i - ∑ i, m i) / 8) + 2 * (19 * ∑ i, m i - ∑ i, m i)))
  linarith
theorem cusp (Z : GB) (χ : ℕ → B2) (γ φ : ℕ → B1) (gc T η σ S : ℕ → ℝ) {q : B1 → ℝ} {v} (hq : Lf ψ q v)
    (hω : psd 3 fun A B => (if A = B then 1 else 0) - av (ω A * ω B) ^ 2)
    (hγ : ∀ A y, 0 < γ A y) (h1 : ∀ y, ∑ A ∈ range 3, gc A * γ A y ≤ 1)
    (hp : ∀ A < 3, 0 < gc A ∧ 0 < T A ∧ 0 < η A ∧ 0 < S A)
    (hS : ∀ A < 3, av (γ A * (φ A * φ A)) = S A)
    (hT : ∀ A < 3, ∃ t ≤ T A, HI (fun y => rho y * rho y * (Z.B (col (χ A) y) (col (χ A) y) / γ A y)) t)
    (hσ : ∀ A < 3, Z.B (app (χ A) (φ A)) (app (χ A) (φ A)) ≤ σ A)
    (h : ∀ i x g, 76.5 * ∑ A ∈ range 3, ((1 + η A) * T A * (av (γ A * (sl i ψ x * sl i ψ x)) - av (γ A * φ A * sl i ψ x) ^ 2 / S A) +
      (1 + 1 / η A) * σ A * av (γ A * φ A * sl i ψ x) ^ 2 / S A ^ 2) ≤ q (sl i ψ x) + 2 * av (g * sl i ψ x) + Z.B g g) :
    0 ≤ v + ∑ A ∈ range 3, (cu ψ (χ A) (ω A) + T A / gc A / 4 * rd2 ψ (ω A) (ω A) (ω A) (ω A)) := by
  choose! t tl ht using hT
  --> t : ℕ → ℝ;  tl : ∀ A < 3, t A ≤ T A
  --> ht : ∀ A < 3, HI (fun y => rho y * rho y * ((Z.B (col (χ A) y)) (col (χ A) y) / BF.fn (γ A) y)) (t A)
  let M (A) (u : B1) := (1 + η A) * T A * (av (γ A * (u * u)) - av (γ A * φ A * u) ^ 2 / S A) + (1 + 1 / η A) * σ A * av (γ A * φ A * u) ^ 2 / S A ^ 2
  let L (A) (u : B1) := (1 : ℝ) • u + av (γ A * φ A * u) • (-1 / S A) • φ A
  have e : ∀ A < 3, ∀ u, av (γ A * (L A u * L A u)) = av (γ A * (u * u)) - av (γ A * φ A * u) ^ 2 / S A := fun A hA u => by
    --> A : ℕ;  hA : A < 3;  u : B1
    --> ⊢ av (γ A * (L A u * L A u)) = av (γ A * (u * u)) - av (γ A * φ A * u) ^ 2 / S A
    have := (hp A hA).2.2.2
    --> this : 0 < S A
    simp only [L, mul_add, add_mul, smul_mul_assoc, mul_smul_comm, map_add, map_smul, smul_eq_mul, hS A hA, mul_comm u (φ A), mul_assoc]
    --> ⊢ 1 * (1 * av (γ A * (u * u))) + 1 * (av (γ A * (φ A * u)) * (-1 / S A * av (γ A * (φ A * u)))) + (av (γ A * (φ A * u)) * (-1 / S A * (1 * av (γ A * (φ A * u)))) + av (γ A * (φ A * u)) * (-1 / S A * (av (γ A * (φ A * u)) * (-1 / S A * S A)))) = av (γ A * (u * u)) - av (γ A * (φ A * u)) ^ 2 / S A
    field_simp; /-> ⊢ av (γ A * (u * u)) * S A + -av (γ A * (φ A * u)) ^ 2 + av (γ A * (φ A * u)) ^ 2 * (-1 + 1) = av (γ A * (u * u)) * S A - av (γ A * (φ A * u)) ^ 2 -/ ring
  have b : ∀ A < 3, Be ω (M A) := fun A hA => by
    --> A : ℕ;  hA : A < 3  ⊢ Be ω (M A)
    obtain ⟨_, _, _, _⟩ := hp A hA
    --> left✝² : 0 < gc A;  left✝¹ : 0 < T A;  left✝ : 0 < η A;  right✝ : 0 < S A
    have s := (Z.pos _).trans (hσ A hA)
    --> s : 0 ≤ σ A
    convert (Be.base hω (((1 + η A) * T A) • γ A) (γ A * φ A) ((-1 / S A) • φ A) 1 fun x => by
      --> x : Space  ⊢ 0 ≤ BF.fn (((1 + η A) * T A) • γ A) x
      have := hγ A x; rw [BF.smul_fn]; positivity).add (Be.base hω (((1 + 1 / η A) * σ A / S A ^ 2) • 1) (γ A * φ A) 1 0 fun x => by
      --> x : Space  ⊢ 0 ≤ BF.fn (((1 + 1 / η A) * σ A / S A ^ 2) • 1) x
      rw [BF.smul_fn, BF.one_fn]; positivity) using 2 with u
    --> u : B1
    --> ⊢ M A u = av (((1 + η A) * T A) • γ A * ((1 • u + av (γ A * φ A * u) • (-1 / S A) • φ A) * (1 • u + av (γ A * φ A * u) • (-1 / S A) • φ A))) + av (((1 + 1 / η A) * σ A / S A ^ 2) • 1 * ((0 • u + av (γ A * φ A * u) • 1) * (0 • u + av (γ A * φ A * u) • 1)))
    rw [smul_mul_assoc, map_smul, e A hA]; simp [M, av_one]; /-> ⊢ (1 + (η A)⁻¹) * σ A * av (γ A * φ A * u) ^ 2 / S A ^ 2 = av (γ A * φ A * u) * (av (γ A * φ A * u) * ((1 + (η A)⁻¹) * σ A / S A ^ 2)) -/ ring
  refine cusp0 (M := fun u => ∑ A ∈ range 3, M A u) Z χ (fun A => T A / gc A) hq ?_ (fun p => ?_) (fun u => sum_le_sum fun A hA => ?_) h
  --> ⊢ Be ω fun u => ∑ A ∈ range 3, M A u
  · simpa only [sum_range_succ, sum_range_zero, zero_add] using ((b 0 (by simp)).add (b 1 (by simp))).add (b 2 (by simp))
  --> p : ℕ → ℝ
  --> ⊢ ∫ (y : Space), rho y * rho y * (Z.B (∑ A ∈ range 3, p A • col (χ A) y)) (∑ A ∈ range 3, p A • col (χ A) y) ≤ ∑ A ∈ range 3, T A / gc A * (p A * p A)
  · have I := HI.sum (s := range 3) fun A hA => (ht A (mem_range.1 hA)).mul (p A * p A / gc A)
    --> I : HI (fun x => ∑ i ∈ range 3, p i * p i / gc i * (rho x * rho x * ((Z.B (col (χ i) x)) (col (χ i) x) / BF.fn (γ i) x))) (∑ i ∈ range 3, p i * p i / gc i * t i)
    refine ((integral_mono_of_nonneg (.of_forall fun y => mul_nonneg (mul_self_nonneg _) (Z.pos _)) I.1 (.of_forall fun y => ?_)).trans_eq I.2).trans
      (sum_le_sum fun A hA => ?_)
    --> y : Space
    --> ⊢ (fun y => …) y ≤ (fun x => ∑ i ∈ range 3, p i * p i / gc i * (rho x * rho x * ((Z.B (col (χ i) x)) (col (χ i) x) / BF.fn (γ i) x))) y
    · simp only []
      --> ⊢ … ≤ ∑ i ∈ range 3, p i * p i / gc i * (rho y * rho y * ((Z.B (col (χ i) y)) (col (χ i) y) / BF.fn (γ i) y))
      set s := ∑ A ∈ range 3, p A • col (χ A) y with hs
      --> ⊢ rho y * rho y * (Z.B s) s ≤ …
      have a := sum_le_sum (s := range 3) fun A hA => Z.am (mul_pos (hp A (mem_range.1 hA)).1 (hγ A y)) (p A • col (χ A) y) s
      --> a : ∑ i ∈ range 3, 2 * (Z.B (p i • col (χ i) y)) s ≤ ∑ i ∈ range 3, ((Z.B (p i • col (χ i) y)) (p i • col (χ i) y) / (gc i * BF.fn (γ i) y) + gc i * BF.fn (γ i) y * (Z.B s) s)
      rw [← mul_sum, ← LinearMap.sum_apply, ← map_sum, ← hs, sum_add_distrib, ← sum_mul] at a
      --> a : 2 * (Z.B s) s ≤ ∑ x ∈ range 3, (Z.B (p x • col (χ x) y)) (p x • col (χ x) y) / (gc x * BF.fn (γ x) y) + (∑ i ∈ range 3, gc i * BF.fn (γ i) y) * (Z.B s) s
      have c : Z.B s s ≤ ∑ A ∈ range 3, Z.B (p A • col (χ A) y) (p A • col (χ A) y) / (gc A * γ A y) := by
        nlinarith [h1 y, Z.pos s]
      refine (mul_le_mul_of_nonneg_left c (mul_self_nonneg _)).trans_eq ?_
      --> ⊢ rho y * rho y * ∑ A ∈ range 3, (Z.B (p A • col (χ A) y)) (p A • col (χ A) y) / (gc A * BF.fn (γ A) y) = …
      rw [mul_sum]; /-> ⊢ ∑ i ∈ range 3, rho y * rho y * ((Z.B (p i • col (χ i) y)) (p i • col (χ i) y) / (gc i * BF.fn (γ i) y)) = … -/ exact sum_congr rfl fun A _ => by simp; /-> A : ℕ;  x✝ : A ∈ range 3  ⊢ rho y * rho y * (p A * (p A * (Z.B (col (χ A) y)) (col (χ A) y)) / (gc A * BF.fn (γ A) y)) = p A * p A / gc A * (rho y * rho y * ((Z.B (col (χ A) y)) (col (χ A) y) / BF.fn (γ A) y)) -/ ring
    --> A : ℕ;  hA : A ∈ range 3  ⊢ p A * p A / gc A * t A ≤ T A / gc A * (p A * p A)
    · have hA := mem_range.1 hA
      --> hA : A < 3
      exact (mul_le_mul_of_nonneg_left (tl A hA) (div_nonneg (mul_self_nonneg _) (hp A hA).1.le)).trans_eq (by ring)
  --> u : B1;  A : ℕ;  hA : A ∈ range 3  ⊢ (Z.B (app (χ A) u)) (app (χ A) u) ≤ M A u
  have hA := mem_range.1 hA
  --> hA : A < 3
  obtain ⟨_, pT, pe, _⟩ := hp A hA
  --> left✝ : 0 < gc A;  pT : 0 < T A;  pe : 0 < η A;  right✝ : 0 < S A
  have a := Z.h2 (hγ A) (ht A hA) (tl A hA) pT (L A u)
  --> a : (Z.B (app (χ A) (L A u))) (app (χ A) (L A u)) ≤ T A * av (γ A * (L A u * L A u))
  rw [e A hA] at a
  --> a : (Z.B (app (χ A) (L A u))) (app (χ A) (L A u)) ≤ T A * (av (γ A * (u * u)) - av (γ A * φ A * u) ^ 2 / S A)
  set c := av (γ A * φ A * u) / S A with hc
  have d : app (χ A) u = app (χ A) (L A u) + c • app (χ A) (φ A) := by
    have : ∀ u x, app (χ A) u x = av (u * (χ A).cp (fun y => (x, y))) := by simp [app_fn, av_eq]
    ext x; simp only [BF.add_fn, BF.smul_fn, this, L, add_mul, smul_mul_assoc, map_add, map_smul, smul_eq_mul, c]; /-> x : Space  ⊢ av (u * BF.cp (χ A) (fun y => (x, y)) ⋯) = 1 * av (u * BF.cp (χ A) (fun y => (x, y)) ⋯) + av (γ A * φ A * u) * (-1 / S A * av (φ A * BF.cp (χ A) (fun y => (x, y)) ⋯)) + av (γ A * φ A * u) / S A * av (φ A * BF.cp (χ A) (fun y => (x, y)) ⋯) -/ ring
  have f := Z.am pe (c • app (χ A) (φ A)) (app (χ A) (L A u))
  --> f : 2 * (Z.B (c • app (χ A) (φ A))) (app (χ A) (L A u)) ≤ (Z.B (c • app (χ A) (φ A))) (c • app (χ A) (φ A)) / η A + η A * (Z.B (app (χ A) (L A u))) (app (χ A) (L A u))
  have g := mul_le_mul_of_nonneg_left (hσ A hA) (show 0 ≤ (1 + 1 / η A) * c ^ 2 by positivity)
  --> g : (1 + 1 / η A) * c ^ 2 * (Z.B (app (χ A) (φ A))) (app (χ A) (φ A)) ≤ (1 + 1 / η A) * c ^ 2 * σ A
  have a := mul_le_mul_of_nonneg_left a (show 0 ≤ 1 + η A by positivity)
  --> a : (1 + η A) * … ≤ (1 + η A) * (T A * …)
  simp only [d, map_add, map_smul, LinearMap.add_apply, LinearMap.smul_apply, smul_eq_mul, Z.sym (app _ (φ A)) (app _ (L A u)), M] at f ⊢
  --> f : 2 * (c * (Z.B (app (χ A) (L A u))) (app (χ A) (φ A))) ≤ c * (c * (Z.B (app (χ A) (φ A))) (app (χ A) (φ A))) / η A + …
  --> ⊢ (Z.B (app (χ A) (L A u))) (app (χ A) (L A u)) + c * (Z.B (app (χ A) (L A u))) (app (χ A) (φ A)) + c * ((Z.B (app (χ A) (L A u))) (app (χ A) (φ A)) + c * (Z.B (app (χ A) (φ A))) (app (χ A) (φ A))) ≤ (1 + η A) * T A * (av (γ A * (u * u)) - av (γ A * φ A * u) ^ 2 / S A) + (1 + 1 / η A) * σ A * av (γ A * φ A * u) ^ 2 / S A ^ 2
  rw [hc] at f g ⊢
  --> g : (1 + 1 / η A) * (av (γ A * φ A * u) / S A) ^ 2 * … ≤ (1 + 1 / η A) * (av (γ A * φ A * u) / S A) ^ 2 * σ A
  --> f : 2 * (av (γ A * φ A * u) / S A * …) ≤ av (γ A * φ A * u) / S A * (av (γ A * φ A * u) / S A * …) / η A + …
  --> ⊢ … + av (γ A * φ A * u) / S A * … + av (γ A * φ A * u) / S A * (… + av (γ A * φ A * u) / S A * …) ≤ …
  linear_combination f + g + a
end

theorem bazley (k : B2) (χ : ℕ → B2) (ω : ℕ → B1) (n : ℕ) (W : ℕ → ℕ → ℕ → ℝ) (a b : ℕ → ℕ → B1) (hb : Bose ψ)
    (h : ∀ v : B2, (∀ x y, v (x, y) = v (y, x)) → ∑ A ∈ range 3, (S2 n (fun P Q => W A P Q * (av2 (ten (a A P) (b A P) * v) * av2 (ten (a A Q) (b A Q) * v))) +
      2 * (av2 (ten (ω A) (ω A) * v) * av2 (χ A * v))) ≤ av2 (k * (v * v))) :
    ∑ A ∈ range 3, (S2 n (fun P Q => W A P Q * rd2 ψ (a A P) (b A P) (a A Q) (b A Q)) + 2 * cu ψ (χ A) (ω A)) ≤ pt2 ψ k := by
  simp only [rd2, cu, mul_sum, S2_sum, ← sum_add_distrib]
  --> ⊢ ∑ x ∈ range 3, ∑ x_1, ∑ x_2 ∈ univ.erase x_1, ((S2 n fun a_1 b_1 => W x a_1 b_1 * IN ((an x_1 (a x a_1)) ((an x_2 (b x a_1)) ψ) * (an x_1 (a x b_1)) ((an x_2 (b x b_1)) ψ))) + 2 * IN (on2 x_1 x_2 (χ x) * Ph (ω x) x_1 x_2 ψ * ψ)) ≤ pt2 ψ k
  rw [sum_comm]; refine sum_le_sum fun i _ => ?_
  --> i : Ix;  x✝ : i ∈ univ
  --> ⊢ ∑ x ∈ range 3, ∑ x_1 ∈ univ.erase i, ((S2 n fun a_1 b_1 => W x a_1 b_1 * IN ((an i (a x a_1)) ((an x_1 (b x a_1)) ψ) * (an i (a x b_1)) ((an x_1 (b x b_1)) ψ))) + 2 * IN (on2 i x_1 (χ x) * Ph (ω x) i x_1 ψ * ψ)) ≤ ∑ j ∈ univ.erase i, IN (on2 i j k * (ψ * ψ))
  rw [sum_comm]; refine sum_le_sum fun j e => ?_
  --> j : Ix;  e : j ∈ univ.erase i
  --> ⊢ ∑ x ∈ range 3, ((S2 n fun a_1 b_1 => W x a_1 b_1 * IN ((an i (a x a_1)) ((an j (b x a_1)) ψ) * (an i (a x b_1)) ((an j (b x b_1)) ψ))) + 2 * IN (on2 i j (χ x) * Ph (ω x) i j ψ * ψ)) ≤ IN (on2 i j k * (ψ * ψ))
  have e := (ne_of_mem_erase e).symm
  --> e : i ≠ j
  have := IN_le (F := ∑ A ∈ range 3, (∑ P ∈ range n, ∑ Q ∈ range n, W A P Q • (an i (a A P) (an j (b A P) ψ) * an i (a A Q) (an j (b A Q) ψ)) +
      (2 : ℝ) • an i 1 (an j 1 (Ph (ω A) i j ψ * on2 i j (χ A) * ψ)))) (G := an i 1 (an j 1 (on2 i j k * (ψ * ψ)))) fun x => by
    --> x : Config 19
    --> ⊢ BF.fn (∑ A ∈ range 3, (∑ P ∈ range n, ∑ Q ∈ range n, W A P Q • ((an i (a A P)) ((an j (b A P)) ψ) * (an i (a A Q)) ((an j (b A Q)) ψ)) + 2 • (an i 1) ((an j 1) (Ph (ω A) i j ψ * on2 i j (χ A) * ψ)))) x ≤ BF.fn ((an i 1) ((an j 1) (on2 i j k * (ψ * ψ)))) x
    have s : ∀ c F, ten 1 1 * sl2 i j (on2 i j c * F) x = c * sl2 i j F x := fun c F => by ext; /-> c : B2;  F : BN;  x✝ : Space × Space  ⊢ BF.fn (ten 1 1 * sl2 i j (on2 i j c * F) x) x✝ = BF.fn (c * sl2 i j F x) x✝ -/ simp [update_of_ne e]
    simp only [mul_assoc, Ph, an_mul (ind_an2 e), an_mul ind_an]
    --> ⊢ BF.fn (∑ x ∈ range 3, (∑ P ∈ range n, ∑ Q ∈ range n, W x P Q • ((an i (a x P)) ((an j (b x P)) ψ) * (an i (a x Q)) ((an j (b x Q)) ψ)) + 2 • ((an i (ω x)) ((an j (ω x)) ψ) * (an i 1) ((an j 1) (on2 i j (χ x) * ψ))))) x ≤ …
    simp only [BF.sum_fn, BF.add_fn, BF.smul_fn, BF.mul_fn, an2_fn, s]
    --> ⊢ ∑ i_1 ∈ range 3, (∑ x_1 ∈ range n, ∑ i_2 ∈ range n, W i_1 x_1 i_2 * (av2 (ten (a i_1 x_1) (b i_1 x_1) * sl2 i j ψ x) * av2 (ten (a i_1 i_2) (b i_1 i_2) * sl2 i j ψ x)) + 2 * (av2 (ten (ω i_1) (ω i_1) * sl2 i j ψ x) * av2 (χ i_1 * sl2 i j ψ x))) ≤ av2 (k * sl2 i j (ψ * ψ) x)
    refine (h _ fun y z => ?_).trans_eq ?_
    --> y z : Space  ⊢ BF.fn (sl2 i j ψ x) (y, z) = BF.fn (sl2 i j ψ x) (z, y)
    · simp only [sl2_fn]; /-> ⊢ BF.fn ψ (update (update x i y) j z) = BF.fn ψ (update (update x i z) j y) -/ rw [hb i j e, update_comm e]
    --> ⊢ av2 (k * (sl2 i j ψ x * sl2 i j ψ x)) = av2 (k * sl2 i j (ψ * ψ) x)
    · congr 2
  --> this : IN (∑ A ∈ range 3, (∑ P ∈ range n, ∑ Q ∈ range n, W A P Q • ((an i (a A P)) ((an j (b A P)) ψ) * (an i (a A Q)) ((an j (b A Q)) ψ)) + 2 • (an i 1) ((an j 1) (Ph (ω A) i j ψ * on2 i j (χ A) * ψ)))) ≤ IN ((an i 1) ((an j 1) (on2 i j k * (ψ * ψ))))
  simpa only [map_sum, map_add, map_smul, IN_one, smul_eq_mul, S2, mul_comm (Ph _ _ _ _)] using this

lemma IN_UK (U k o : B1) : ∑ j, IN (on1 j U * (Op k o ψ - Op o k ψ) * ψ) = rd1 ψ (U * k) o - rd1 ψ (U * o) k := by
  simp only [Op, rd1, ← sum_sub_distrib, mul_sum, sum_mul, map_sum]
  --> ⊢ ∑ x, ∑ x_1, IN (on1 x U * (on1 x_1 k * (an x_1 o) ψ - on1 x_1 o * (an x_1 k) ψ) * ψ) = ∑ x, (IN ((an x (U * k)) ψ * (an x o) ψ) - IN ((an x (U * o)) ψ * (an x k) ψ))
  rw [sum_comm]; refine sum_congr rfl fun i _ => ?_
  --> i : Ix;  x✝ : i ∈ univ
  --> ⊢ ∑ x, IN (on1 x U * (on1 i k * (an i o) ψ - on1 i o * (an i k) ψ) * ψ) = IN ((an i (U * k)) ψ * (an i o) ψ) - IN ((an i (U * o)) ψ * (an i k) ψ)
  rw [Fintype.sum_eq_single i]
  --> ⊢ IN (on1 i U * … * ψ) = …
  · have : ∀ f, on1 i U * on1 i f = on1 i (U * f) := fun f => by ext; /-> f : B1;  x✝ : Config 19  ⊢ BF.fn (on1 i U * on1 i f) x✝ = BF.fn (on1 i (U * f)) x✝ -/ simp
    simp only [mul_sub, sub_mul, ← mul_assoc, this, map_sub, IN_on ind_an]
    --> ⊢ IN ((an i o) ψ * (an i (U * k)) ψ) - IN ((an i k) ψ * (an i (U * o)) ψ) = …
    simp only [mul_comm]
  --> ⊢ ∀ (x : Ix), x ≠ i → IN (on1 x U * (on1 i k * (an i o) ψ - on1 i o * (an i k) ψ) * ψ) = 0
  · intro j e
    --> j : Ix;  e : j ≠ i  ⊢ IN (on1 j U * (on1 i k * (an i o) ψ - on1 i o * (an i k) ψ) * ψ) = 0
    simp only [mul_sub, sub_mul, map_sub, mul_left_comm (on1 j U), IN_on ((ind_on e.symm).mul ind_an)]
    --> ⊢ IN (on1 j U * (an i o) ψ * (an i k) ψ) - IN (on1 j U * (an i k) ψ * (an i o) ψ) = 0
    rw [mul_right_comm, sub_self]
def gbq (n : ℕ) (U k o : ℕ → B1) (l : ℕ → ℝ) (X : ℕ → ℕ → ℝ) (u : B1) :=
  ∑ a ∈ range n, l a * (av (U a * k a * u) * av (o a * u) - av (U a * o a * u) * av (k a * u)) -
  ∑ a ∈ range n, ∑ b ∈ range n, X a b * (av (k a * k b) * (av (o a * u) * av (o b * u)) + av (k a * o b) * (av (o a * u) * av (k b * u)) -
    av (o a * k b) * (av (k a * u) * av (o b * u)) - av (o a * o b) * (av (k a * u) * av (k b * u)))
def isq (F : BN) := IN (F * F)
theorem onsager (n : ℕ) (w : B2) (w0 : ℝ) (U k o : ℕ → B1) (l DK DS : ℕ → ℝ) (X wk : ℕ → ℕ → ℝ) (h0 : ∀ y, w (y, y) = w0)
    (h : ∀ (x : Config 19) (t : ℝ) (b : ℕ → ℝ), 2 * ∑ a ∈ range (n + 1), ∑ i, U a (x i) * b a * t ≤
      ∑ i, ∑ j, w (x i, x j) * (t * t) + S2 (n + 1) fun a c => wk a c * (b a * b c))
    (hp : psd (n + n) fun i j => if i < n then (if j < n then (if i = j then DK i else 0) - l i * l j * wk i j else X i (j - n))
      else if j < n then X j (i - n) else if i = j then DS (i - n) else 0) (ψ : BN) :
    ∃ v, Lf ψ (gbq n U k o l X) v ∧ 2 * (v + pt1 ψ (U n)) ≤ pt2 ψ w + (wk n n + 19 * w0) * IN (ψ * ψ) +
      ∑ a ∈ range n, (DK a * isq (Op (k a) (o a) ψ - Op (o a) (k a) ψ) + DS a * isq (Op (k a) (o a) ψ + Op (o a) (k a) ψ)) := by
  have R := lf_rd ψ
  --> R : ∀ (f g : B1), Lf ψ (fun u => av (f * u) * av (g * u)) (rd1 ψ f g)
  refine ⟨_, (Lf.sum n fun a => ((R _ _).sub (R _ _)).mul _).sub (Lf.sum n fun a => Lf.sum n fun b =>
    (((((R _ _).mul _).add ((R _ _).mul _)).sub ((R _ _).mul _)).sub ((R _ _).mul _)).mul _), ?_⟩
  --> ⊢ 2 * (∑ a ∈ range n, l a * (rd1 ψ (U a * k a) (o a) - rd1 ψ (U a * o a) (k a)) - ∑ a ∈ range n, ∑ a_1 ∈ range n, X a a_1 * (av (k a * k a_1) * rd1 ψ (o a) (o a_1) + av (k a * o a_1) * rd1 ψ (o a) (k a_1) - av (o a * k a_1) * rd1 ψ (k a) (o a_1) - av (o a * o a_1) * rd1 ψ (k a) (k a_1)) + pt1 ψ (U n)) ≤ …
  obtain ⟨K, hK⟩ : ∃ K : ℕ → BN, ∀ a, Op (k a) (o a) ψ - Op (o a) (k a) ψ = K a := ⟨_, fun _ => rfl⟩
  obtain ⟨S, hS⟩ : ∃ K : ℕ → BN, ∀ a, Op (k a) (o a) ψ + Op (o a) (k a) ψ = K a := ⟨_, fun _ => rfl⟩
  have ks : ∀ a b, av (k a * k b) * rd1 ψ (o a) (o b) + av (k a * o b) * rd1 ψ (o a) (k b) - av (o a * k b) * rd1 ψ (k a) (o b) -
      av (o a * o b) * rd1 ψ (k a) (k b) = IN (K a * S b) := fun a b => by
    --> a b : ℕ
    --> ⊢ av (k a * k b) * rd1 ψ (o a) (o b) + av (k a * o b) * rd1 ψ (o a) (k b) - av (o a * k b) * rd1 ψ (k a) (o b) - av (o a * o b) * rd1 ψ (k a) (k b) = IN (K a * S b)
    simp only [← hK, ← hS, mul_add, sub_mul, map_add, map_sub, IN_Op, rd2_comm ψ (k a)]; /-> ⊢ … = av (k a * k b) * rd1 ψ (o a) (o b) + rd2 ψ (o a) (k b) (k a) (o b) - (av (o a * k b) * rd1 ψ (k a) (o b) + rd2 ψ (o a) (o b) (k a) (k b)) + (av (k a * o b) * rd1 ψ (o a) (k b) + rd2 ψ (o a) (o b) (k a) (k b) - (av (o a * o b) * rd1 ψ (k a) (k b) + rd2 ψ (o a) (k b) (k a) (o b))) -/ ring
  have z : ∀ a, IN (K a * ψ) = 0 := fun a => by
    --> a : ℕ  ⊢ IN (K a * ψ) = 0
    simp only [← hK, Op, sub_mul, sum_mul, map_sub, map_sum, IN_on ind_an]; /-> ⊢ ∑ x, IN ((an x (o a)) ψ * (an x (k a)) ψ) - ∑ x, IN ((an x (k a)) ψ * (an x (o a)) ψ) = 0 -/ simp only [mul_comm, sub_self]
  simp only [ks, ← IN_UK, hK, hS, isq]
  --> ⊢ 2 * (∑ x ∈ range n, l x * ∑ x_1, IN (on1 x_1 (U x) * K x * ψ) - ∑ x ∈ range n, ∑ x_1 ∈ range n, X x x_1 * IN (K x * S x_1) + pt1 ψ (U n)) ≤ … + ∑ x ∈ range n, (DK x * IN (K x * K x) + DS x * IN (S x * S x))
  let Y (a) := if a < n then l a • K a else ψ
  have A := IN_le (F := (2 : ℝ) • ∑ a ∈ range (n + 1), ∑ i, on1 i (U a) * Y a * ψ)
    (G := ∑ i, ∑ j, on2 i j w * (ψ * ψ) + ∑ a ∈ range (n + 1), ∑ c ∈ range (n + 1), wk a c • (Y a * Y c)) fun x => by
      --> x : Config 19
      --> ⊢ BF.fn (2 • ∑ a ∈ range (n + 1), ∑ i, on1 i (U a) * Y a * ψ) x ≤ BF.fn (∑ i, ∑ j, on2 i j w * (ψ * ψ) + ∑ a ∈ range (n + 1), ∑ c ∈ range (n + 1), wk a c • (Y a * Y c)) x
      simpa [S2] using h x (ψ x) fun a => Y a x
  --> A : IN (2 • ∑ a ∈ range (n + 1), ∑ i, on1 i (U a) * Y a * ψ) ≤ IN (∑ i, ∑ j, on2 i j w * (ψ * ψ) + ∑ a ∈ range (n + 1), ∑ c ∈ range (n + 1), wk a c • (Y a * Y c))
  have B := IN_psd hp fun a => if a < n then K a else S (a - n)
  --> B : 0 ≤ S2 (n + n) fun a b => (if a < n then if b < n then (if a = b then DK a else 0) - l a * l b * wk a b else X a (b - n) else if b < n then X b (a - n) else if a = b then DS (a - n) else 0) * IN ((if a < n then K a else S (a - n)) * if b < n then K b else S (b - n))
  have d : ∑ i, ∑ j, IN (on2 i j w * (ψ * ψ)) = pt2 ψ w + 19 * w0 * IN (ψ * ψ) := by
    have : ∀ i, on2 i i w = w0 • 1 := fun i => by ext; /-> i : Ix;  x✝ : Config 19  ⊢ BF.fn (on2 i i w) x✝ = BF.fn (w0 • 1) x✝ -/ simp [h0]
    simp [pt2, this]; /-> ⊢ ∑ i, ∑ j, IN (on2 i j w * (ψ * ψ)) = ∑ x, ∑ j, IN (on2 x j w * (ψ * ψ)) - 19 * (w0 * IN (ψ * ψ)) + 19 * w0 * IN (ψ * ψ) -/ ring
  have y1 : ∀ a : Fin n, Y a = l a • K a := fun a => if_pos a.2
  have y2 : Y n = ψ := if_neg (lt_irrefl _)
  simp only [map_smul, map_sum, map_add, d, sum_range_succ, y2, smul_eq_mul] at A
  --> A : 2 * (∑ x ∈ range n, ∑ x_1, IN (on1 x_1 (U x) * Y x * ψ) + ∑ x, IN (on1 x (U n) * ψ * ψ)) ≤ pt2 ψ w + 19 * w0 * IN (ψ * ψ) + (∑ x ∈ range n, (∑ x_1 ∈ range n, wk x x_1 * IN (Y x * Y x_1) + wk x n * IN (Y x * ψ)) + (∑ x ∈ range n, wk n x * IN (ψ * Y x) + wk n n * IN (ψ * ψ)))
  simp only [sum_range, y1, mul_smul_comm, smul_mul_assoc, map_smul, smul_eq_mul, mul_comm ψ (K _), z, mul_zero, add_zero, sum_const_zero, zero_add, ← mul_sum] at A
  --> A : 2 * (∑ x, l ↑x * ∑ i, IN (on1 i (U ↑x) * K ↑x * ψ) + ∑ x, IN (on1 x (U n) * ψ * ψ)) ≤ pt2 ψ w + 19 * w0 * IN (ψ * ψ) + (∑ x, ∑ x_1, wk ↑x ↑x_1 * (l ↑x_1 * (l ↑x * IN (K ↑x * K ↑x_1))) + wk n n * IN (ψ * ψ))
  simp only [S2, sum_range_add] at B
  simp [sum_range, sub_mul, Fin.val_inj, sum_add_distrib] at B
  --> B : 0 ≤ ∑ x, DK ↑x * IN (K ↑x * K ↑x) - ∑ x, ∑ x_1, l ↑x * l ↑x_1 * wk ↑x ↑x_1 * IN (K ↑x * K ↑x_1) + ∑ x, ∑ x_1, X ↑x ↑x_1 * IN (K ↑x * S ↑x_1) + (∑ i, ∑ x, X ↑x ↑i * IN (S ↑i * K ↑x) + ∑ x, DS ↑x * IN (S ↑x * S ↑x))
  have e1 : ∑ a : Fin n, ∑ b : Fin n, X b a * IN (S a * K b) = ∑ a : Fin n, ∑ b : Fin n, X a b * IN (K a * S b) := by
    rw [sum_comm]; /-> ⊢ ∑ y, ∑ x, X ↑y ↑x * IN (S ↑x * K ↑y) = ∑ a, ∑ b, X ↑a ↑b * IN (K ↑a * S ↑b) -/ simp only [mul_comm]
  have e2 : ∑ a : Fin n, ∑ b : Fin n, wk a b * (l b * (l a * IN (K a * K b))) = ∑ a : Fin n, ∑ b : Fin n, l a * l b * wk a b * IN (K a * K b) :=
    sum_congr rfl fun _ _ => sum_congr rfl fun _ _ => by ring
  simp only [sum_range, sum_add_distrib, pt1]
  --> ⊢ 2 * (∑ i, l ↑i * ∑ x, IN (on1 x (U ↑i) * K ↑i * ψ) - ∑ i, ∑ i_1, X ↑i ↑i_1 * IN (K ↑i * S ↑i_1) + ∑ i, IN (on1 i (U n) * (ψ * ψ))) ≤ … + (∑ i, DK ↑i * IN (K ↑i * K ↑i) + ∑ i, DS ↑i * IN (S ↑i * S ↑i))
  simp only [mul_assoc (on1 _ (U n))] at A
  --> A : 2 * (… + ∑ x, IN (on1 x (U n) * (ψ * ψ))) ≤ …
  linarith

theorem lower_many (V : B1) (w : B2) (δ E : ℝ) (hδ : 0 ≤ δ)
    (hV : ∀ y, (∀ c, y ≠ nR c) → V y + vn y ≤ ∑ c ∈ range 6, δ * (1 / ‖y - nR c‖ ^ 2))
    (hw : ∀ x y, x ≠ y → w (x, y) ≤ 1 / ‖x - y‖)
    (h : ∀ ψ : BN, Bose ψ → (∀ i x, Test (un (sl i ψ x))) → ∀ T, Lf ψ (fun u => ∫ y, gradSq (un u) y) T →
      (E - enuc) * IN (ψ * ψ) ≤ (1 / 2 - 24 * δ) * T + pt1 ψ V + pt2 ψ w / 2) : Claim E := by
  refine reg.le_groundEnergy_iff.2 fun Ψ t a => ?_
  --> Ψ : (Fin 19 → Space) → ℝ;  t : Test Ψ;  a : particles.Allowed Ψ
  --> ⊢ E * ∫ (x : Fin 19 → Space), Ψ x ^ 2 ≤ particles.energy Ψ
  rw [allowed] at a
  --> a : ∀ (i j : Fin 19), i ≠ j → ∀ (x : Fin 19 → Space), Ψ (x ∘ ⇑(Equiv.swap i j)) = Ψ x
  have rc : Continuous rhoN := by have := rho_c; unfold rhoN; /-> this : Continuous rho  ⊢ Continuous fun x => ∏ i, rho (x i) -/ fun_prop
  have rn x := (rhoN_p x).ne'
  --> rn : ∀ (x : Config 19), rhoN x ≠ 0
  have bm : ∀ {f : Config 19 → ℝ}, Test f → BM fun x => f x * (rhoN x)⁻¹ := fun {f} t => by
    --> f : Config 19 → ℝ;  t : Test f  ⊢ BM fun x => f x * (rhoN x)⁻¹
    have c := t.continuous.mul (rc.inv₀ rn)
    --> c : Continuous (f * rhoN⁻¹)
    exact ⟨c.measurable, c.bounded_above_of_compact_support t.compact.mul_right⟩
  let ψ := (bm t).bf
  have hs : ∀ i x, ∃ c > 0, (∀ y, rhoN (update x i y) = c * rho y) ∧ un (sl i ψ x) = fun y => c⁻¹ * Ψ ((Slice.one i).put x y) := fun i x => by
    --> i : Fin 19;  x : Fin 19 → Space
    --> ⊢ ∃ c > 0, (∀ (y : Space), rhoN (update x i y) = c * rho y) ∧ un (sl i ψ x) = fun y => c⁻¹ * Ψ ((Slice.one i).put x y)
    obtain ⟨c, p, e⟩ := rhoN_up x i
    --> c : ℝ;  p : c > 0;  e : ∀ (y : Space), rhoN (update x i y) = c * rho y
    refine ⟨c, p, e, ?_⟩
    --> ⊢ un (sl i ψ x) = fun y => c⁻¹ * Ψ ((Slice.one i).put x y)
    ext y; have := rho_n y; simp [un, ψ, e]; /-> y : Space;  this : rho y ≠ 0  ⊢ rho y * (Ψ (update x i y) * ((rho y)⁻¹ * c⁻¹)) = c⁻¹ * Ψ (update x i y) -/ field_simp
  have tr := t.trial
  --> tr : Trial Ψ
  have := h ψ (fun i j e x y z => by
    --> i j : Fin 19;  e : i ≠ j;  x : Fin 19 → Space;  y z : Space
    --> ⊢ ψ.fn (update (update x i y) j z) = ψ.fn (update (update x j y) i z)
    have : update (update x i y) j z = update (update x j y) i z ∘ Equiv.swap i j := by
      funext k; simp only [comp, update_apply, Equiv.swap_apply_def]; /-> k : Fin 19  ⊢ (if k = j then z else if k = i then y else x k) = if (if k = i then j else if k = j then i else k) = i then z else if (if k = i then j else if k = j then i else k) = j then y else x (if k = i then j else if k = j then i else k) -/ grind
    simp only [ψ, BM.bf_fn, this, a i j e]
    --> ⊢ Ψ (update (update x j y) i z) * (rhoN (update (update x j y) i z ∘ ⇑(Equiv.swap i j)))⁻¹ = Ψ (update (update x j y) i z) * (rhoN (update (update x j y) i z))⁻¹
    congr 2; /-> ⊢ rhoN (update (update x j y) i z ∘ ⇑(Equiv.swap i j)) = rhoN (update (update x j y) i z) -/ exact Equiv.prod_comp (Equiv.swap i j) fun k => rho (update (update x j y) i z k))
    (fun i x => by
      --> i : Ix;  x : Config 19  ⊢ Test (un (sl i ψ x))
      obtain ⟨c, _, _, e⟩ := hs i x
      --> c : ℝ;  left✝¹ : c > 0;  left✝ : ∀ (y : Space), rhoN (update x i y) = c * rho y
      --> e : un (sl i ψ x) = fun y => c⁻¹ * Ψ ((Slice.one i).put x y)
      rw [e]; exact ((Slice.one i).test t x).smooth_mul contDiff_const) (∑ i, ∫ x, gradSqOf i Ψ x)
    ⟨fun i => an i 1 (∑ k, (bm (t.pd (unitOf i k))).bf * (bm (t.pd (unitOf i k))).bf), fun i x => by
      --> i : Ix;  x : Config 19
      --> ⊢ BF.fn ((fun i => (an i 1) (∑ k, ⋯.bf * ⋯.bf)) i) x = (fun u => ∫ (y : Space), gradSq (un u) y) (sl i ψ x)
      obtain ⟨c, _, r, e⟩ := hs i x
      --> c : ℝ;  left✝ : c > 0;  r : ∀ (y : Space), rhoN (update x i y) = c * rho y
      --> e : un (sl i ψ x) = fun y => c⁻¹ * Ψ ((Slice.one i).put x y)
      simp only [e, an_int]; congr 1; ext y
      --> y : Space
      --> ⊢ rho y * rho y * (BF.fn 1 y * BF.fn (∑ k, ⋯.bf * ⋯.bf) (update x i y)) = gradSq (fun y => c⁻¹ * Ψ ((Slice.one i).put x y)) y
      simp only [BF.one_fn, one_mul, BF.sum_fn, mul_sum, gradSq]
      --> ⊢ ∑ i_1, rho y * rho y * (⋯.bf * ⋯.bf).fn (update x i y) = ∑ k, pd (unit k) … y ^ 2
      refine sum_congr rfl fun k _ => ?_
      --> k : Fin 3;  x✝ : k ∈ univ
      --> ⊢ rho y * rho y * (⋯.bf * ⋯.bf).fn (update x i y) = pd (unit k) (fun y => c⁻¹ * Ψ ((Slice.one i).put x y)) y ^ 2
      rw [pd_const_mul, (Slice.one i).pd_put (t.smooth.differentiable (by simp))]
      --> ⊢ … = (c⁻¹ * pd ((Slice.one i).embed (unit k)) Ψ ((Slice.one i).put x y)) ^ 2
      have := rho_n y
      --> this : rho y ≠ 0
      have u : (Slice.one i).embed (unit k) = unitOf i k := rfl
      simp only [BF.mul_fn, BM.bf_fn, r, u, Slice.one_put]; field_simp, sum_congr rfl fun i _ => by
      --> i : Ix;  x✝ : i ∈ univ
      --> ⊢ IN ((fun i => (an i 1) (∑ k, ⋯.bf * ⋯.bf)) i) = ∫ (x : Config 19), gradSqOf i Ψ x
      rw [IN_one, ← (hIN _).2]; congr 1; ext x
      --> x : Config 19  ⊢ (fun x => rhoN x * rhoN x * BF.fn (∑ k, ⋯.bf * ⋯.bf) x) x = gradSqOf i Ψ x
      simp only [BF.sum_fn, mul_sum, gradSqOf]
      --> ⊢ ∑ i_1, rhoN x * rhoN x * (⋯.bf * ⋯.bf).fn x = ∑ k, pd (unitOf i k) Ψ x ^ 2
      exact sum_congr rfl fun k _ => by have := rn x; simp; /-> k : Fin 3;  x✝ : k ∈ univ;  this : rhoN x ≠ 0  ⊢ rhoN x * rhoN x * (pd (unitOf i k) Ψ x * (rhoN x)⁻¹ * (pd (unitOf i k) Ψ x * (rhoN x)⁻¹)) = pd (unitOf i k) Ψ x ^ 2 -/ field_simp⟩
  --> this : (E - enuc) * IN (ψ * ψ) ≤ ((1 / 2 - 24 * δ) * ∑ i, ∫ (x : Config 19), gradSqOf i Ψ x) + pt1 ψ V + pt2 ψ w / 2
  have I : ∀ F : BN, HI (fun x => F x * Ψ x ^ 2) (IN (F * (ψ * ψ))) := fun F => (hIN (F * (ψ * ψ))).cg fun x => by
    --> F : BN;  x : Config 19  ⊢ BF.fn F x * Ψ x ^ 2 = rhoN x * rhoN x * BF.fn (F * (ψ * ψ)) x
    have := rn x; simp [ψ]; /-> this : rhoN x ≠ 0  ⊢ BF.fn F x * Ψ x ^ 2 = rhoN x * rhoN x * (BF.fn F x * (Ψ x * (rhoN x)⁻¹ * (Ψ x * (rhoN x)⁻¹))) -/ field_simp
  have H : ∀ i c, HI (fun x : Config 19 => 1 / ‖x i - nR c‖ ^ 2 * Ψ x ^ 2) _ := fun i c => ⟨by fun_prop, rfl⟩
  --> H : ∀ (i : Fin 19) (c : ℕ), HI (fun x => 1 / ‖x i - nR c‖ ^ 2 * Ψ x ^ 2) (∫ (x : Config 19), (fun x => 1 / ‖x i - nR c‖ ^ 2 * Ψ x ^ 2) x)
  have b := (I (∑ i, on1 i V + (1 / 2 : ℝ) • ∑ i, ∑ j ∈ univ.erase i, on2 i j w + enuc • 1)).le_ae
    ((en_eq tr).add (HI.sum (s := univ) fun i _ => HI.sum (s := range 6) fun c _ => (H i c).mul δ)) (by
      --> ⊢ ∀ᵐ (x : Config 19), BF.fn (∑ i, on1 i V + (1 / 2) • ∑ i, ∑ j ∈ univ.erase i, on2 i j w + enuc • 1) x * Ψ x ^ 2 ≤ particles.potential x * Ψ x ^ 2 + ∑ i, ∑ i_1 ∈ range 6, δ * (1 / ‖x i - nR i_1‖ ^ 2 * Ψ x ^ 2)
      filter_upwards [ae_gen] with x ⟨a, b⟩
      --> x : Config 19;  a : ∀ (i : Fin 19) (c : ℕ), x i ≠ nR c;  b : ∀ (i j : Fin 19), i ≠ j → x i ≠ x j
      have c := sum_le_sum (s := univ) fun i _ => hV (x i) (a i)
      --> c : ∑ i, (BF.fn V (x i) + vn (x i)) ≤ ∑ i, ∑ c ∈ range 6, δ * (1 / ‖x i - nR c‖ ^ 2)
      have d := sum_le_sum (s := univ) fun i _ => sum_le_sum (s := univ.erase i) fun j e => hw _ _ (b i j (ne_of_mem_erase e).symm)
      --> d : ∑ i, ∑ i_1 ∈ univ.erase i, BF.fn w (x i, x i_1) ≤ ∑ i, ∑ i_1 ∈ univ.erase i, 1 / ‖x i - x i_1‖
      simp only [← mul_assoc, ← sum_mul, ← add_mul]
      --> ⊢ … ≤ (particles.potential x + ∑ i, ∑ i_1 ∈ range 6, δ * (1 / ‖x i - nR i_1‖ ^ 2)) * Ψ x ^ 2
      refine mul_le_mul_of_nonneg_right ?_ (sq_nonneg _)
      --> ⊢ … ≤ particles.potential x + …
      simp only [BF.add_fn, BF.smul_fn, BF.sum_fn, on1_fn, on2_fn, BF.one_fn, pot_eq, sum_add_distrib] at c ⊢
      --> c : ∑ x_1, BF.fn V (x x_1) + ∑ x_1, vn (x x_1) ≤ ∑ i, ∑ c ∈ range 6, δ * (1 / ‖x i - nR c‖ ^ 2)
      --> ⊢ ∑ i, BF.fn V (x i) + 1 / 2 * ∑ i, ∑ i_1 ∈ univ.erase i, BF.fn w (x i, x i_1) + enuc * 1 ≤ (∑ i, ∑ j ∈ univ.erase i, 1 / ‖x i - x j‖) / 2 - ∑ i, vn (x i) + enuc + …
      linarith)
  --> b : IN ((∑ i, on1 i V + (1 / 2) • ∑ i, ∑ j ∈ univ.erase i, on2 i j w + enuc • 1) * (ψ * ψ)) ≤ particles.energy Ψ - (∑ i, ∫ (x : Config 19), gradSqOf i Ψ x) / 2 + ∑ i, ∑ i_1 ∈ range 6, δ * ∫ (x : Config 19), (fun x => 1 / ‖x i - nR i_1‖ ^ 2 * Ψ x ^ 2) x
  have c := sum_le_sum (s := univ) fun i _ => sum_le_sum (s := range 6) fun c _ => mul_le_mul_of_nonneg_left (hardy_nucleus t i (nR c)) hδ
  --> c : ∑ i, ∑ i_1 ∈ range 6, δ * ∫ (x : Config 19), 1 / ‖x i - nR i_1‖ ^ 2 * Ψ x ^ 2 ≤ ∑ i, ∑ i_1 ∈ range 6, δ * (4 * ∫ (x : Config 19), gradSqOf i Ψ x)
  simp only [sum_const, card_range, nsmul_eq_mul, ← mul_sum, Nat.cast_ofNat] at c
  --> c : δ * ∑ i, ∑ i_1 ∈ range 6, … ≤ 6 * (δ * (4 * ∑ i, ∫ (x : Config 19), gradSqOf i Ψ x))
  simp only [add_mul, smul_mul_assoc, sum_mul, map_add, map_smul, map_sum, smul_eq_mul, one_mul, ← mul_sum] at b
  --> b : ∑ x, IN (on1 x V * (ψ * ψ)) + 1 / 2 * ∑ x, ∑ x_1 ∈ univ.erase x, IN (on2 x x_1 w * (ψ * ψ)) + enuc * IN (ψ * ψ) ≤ … + δ * ∑ i, ∑ i_1 ∈ range 6, ∫ (x : Config 19), 1 / ‖x i - nR i_1‖ ^ 2 * Ψ x ^ 2
  unfold pt1 pt2 at this
  --> this : (E - enuc) * IN (ψ * ψ) ≤ … + ∑ i, IN (on1 i V * (ψ * ψ)) + (∑ i, ∑ j ∈ univ.erase i, IN (on2 i j w * (ψ * ψ))) / 2
  have n := (I 1).2
  --> n : ∫ (x : Config 19), (fun x => BF.fn 1 x * Ψ x ^ 2) x = IN (1 * (ψ * ψ))
  simp only [BF.one_fn, one_mul] at n
  --> n : ∫ (x : Config 19), Ψ x ^ 2 = IN (ψ * ψ)
  rw [n]; /-> ⊢ E * IN (ψ * ψ) ≤ particles.energy Ψ -/ linarith
end
end

-- Module Chi
section
noncomputable section
open QM Numerics Finset
def fb (a : ℕ) : B1 := nf (ff a)
lemma fb_fn (a x) : fb a x = ff a x / rho x := nf_fn (ff_t a) x
lemma un_fb (a) : un (fb a) = ff a := un_nf (ff_t a)
lemma av_fb (a b) : av (fb a * fb b) = gS a b := by rw [av_mul, un_fb, un_fb, gS_eq]
lemma bm_gs {α} [MeasurableSpace α] {a} (h : 0 ≤ a) {f g : α → Space} (hf : Measurable f) (hg : Measurable g) : BM fun z => gs a (f z) (g z) :=
  ⟨by unfold gs; fun_prop, 1, fun z => by rw [abs_of_pos (gs_pos ..)]; exact gs_le h _ _⟩
lemma bm_lin {α} [MeasurableSpace α] (n) (c : ℕ → ℝ) {f : ℕ → α → ℝ} (h : ∀ i, BM (f i)) : BM fun x => ∑ i ∈ range n, c i * f i x := by
  induction n with
  --> ⊢ BM fun x => ∑ i ∈ range 0, c i * f i x
  | zero => simpa using BM.const 0
  --> k : BM fun x => ∑ i ∈ range n, c i * f i x  ⊢ BM fun x => ∑ i ∈ range (n + 1), c i * f i x
  | succ n k => simp only [sum_range_succ]; /-> ⊢ BM fun x => ∑ i ∈ range n, c i * f i x + c n * f n x -/ exact k.add ((BM.const _).mul (h n))
lemma bm_K (K : GS) (h : ∀ t, 0 ≤ K.a t) : BM fun z : Space × Space => K.ev z.1 z.2 :=
  bm_lin _ _ fun t => bm_gs (h t) measurable_fst measurable_snd
lemma bm_tr {f : Fn} (h : Trial f) : BM f := by rw [← un_nf h]; /-> ⊢ BM (un (nf f)) -/ exact rho_b.mul (nf f).bm
lemma gs_tr {a} (h : 0 < a) (R) : Trial fun x => gs a x R := by
  simp only [← P3.ev_gau]; exact (P3.gt_gau h R).trial
def N2 (f : Space → Space → ℝ) := BM fun z : Space × Space => f z.1 z.2 / (rho z.1 * rho z.2)
lemma N2.plus {f g} (h : N2 f) (k : N2 g) : N2 fun x y => f x y + g x y := by
  simp only [N2, add_div]; /-> ⊢ BM fun z => f z.1 z.2 / (rho z.1 * rho z.2) + g z.1 z.2 / (rho z.1 * rho z.2) -/ exact BM.add h k
lemma N2.lin (n) (c : ℕ → ℝ) {f : ℕ → Space → Space → ℝ} (h : ∀ i, N2 (f i)) : N2 fun x y => ∑ i ∈ range n, c i * f i x y := by
  simp only [N2, sum_div, mul_div_assoc]; /-> ⊢ BM fun z => ∑ x ∈ range n, c x * (f x z.1 z.2 / (rho z.1 * rho z.2)) -/ exact bm_lin n c h
lemma N2.tn {f g : Fn} (h : Trial f) (k : Trial g) : N2 fun x y => f x * g y := by
  have := (ten (nf f) (nf g)).bm
  --> this : BM fun x => BF.fn (ten (nf f) (nf g)) x
  simp only [ten_fn, nf_fn h, nf_fn k, div_mul_div_comm] at this; /-> this : BM fun x => f x.1 * g x.2 / (rho x.1 * rho x.2) -/ exact this
lemma N2.mg {f a} (h : N2 f) (k : 0 ≤ a) : N2 fun x y => f x y * gs a x y := by
  simp only [N2, mul_div_right_comm]; /-> ⊢ BM fun z => f z.1 z.2 / (rho z.1 * rho z.2) * gs a z.1 z.2 -/ exact BM.mul h (bm_gs k measurable_fst measurable_snd)
lemma xA_ge (A e) : 0.401 ≤ xA A e := by unfold xA; /-> ⊢ 0.401 ≤ max (e_a A e) 0.401 -/ exact le_trans (by norm_num) (le_max_right _ _)
lemma xG_ge (A e) : 0.45 ≤ xG A e := by unfold xG; /-> ⊢ 0.45 ≤ max (e_g A e) 0.45 -/ exact le_trans (by norm_num) (le_max_right _ _)
lemma ll_tr (A a) : Trial (ll A a).ev := (fm_g _ _).trial
lemma N2_E (A) : N2 (EE A) := N2.lin _ _ fun e =>
  have t := gs_tr (a := xA A e) (by linarith [xA_ge A e]) (nR A)
  (N2.tn t t).mg (by linarith [xG_ge A e])
lemma N2_z (A P) : N2 (zt A P) := (N2.tn (ll_tr _ _) (ll_tr _ _)).plus (N2.tn (ll_tr _ _) (ll_tr _ _))
lemma N2_X (A) : N2 (XX A) := (N2_E A).plus (N2.lin _ _ (N2_z A))
def chiB (A : ℕ) : B2 := mkB fun z => XX A z.1 z.2 / (rho z.1 * rho z.2)
lemma chi_fn (A z) : chiB A z = XX A z.1 z.2 / (rho z.1 * rho z.2) := BM.mk_fn (N2_X A) z
lemma HI.mr {α} [MeasureSpace α] {f : α → ℝ} {v} (h : HI f v) (c : ℝ) : HI (fun x => f x * c) (v * c) :=
  (h.mul c).cg (fun _ => mul_comm _ _) (mul_comm _ _)
lemma sum_mul_lin (n m) (c d f g : ℕ → ℝ) (w : ℝ) : (∑ i ∈ range n, c i * f i) * (∑ j ∈ range m, d j * g j) * w =
    ∑ i ∈ range n, c i * ∑ j ∈ range m, d j * (f i * g j * w) := by
  rw [sum_mul_sum]; simp only [sum_mul, mul_sum]
  --> ⊢ ∑ x ∈ range n, ∑ i ∈ range m, c x * f x * (d i * g i) * w = ∑ x ∈ range n, ∑ i ∈ range m, c x * (d i * (f x * g i * w))
  exact sum_congr rfl fun _ _ => sum_congr rfl fun _ _ => by ring
lemma HI.bil {α} [MeasureSpace α] (n m) (c d : ℕ → ℝ) {f g : ℕ → α → ℝ} {w : α → ℝ} {v : ℕ → ℕ → ℝ}
    (h : ∀ i j, HI (fun x => f i x * g j x * w x) (v i j)) :
    HI (fun x => (∑ i ∈ range n, c i * f i x) * (∑ j ∈ range m, d j * g j x) * w x) (∑ i ∈ range n, c i * ∑ j ∈ range m, d j * v i j) :=
  (HI.lin n c fun i => HI.lin m d (h i)).cg fun _ => sum_mul_lin ..
lemma Comb.bil {F G : Comb} {a b} (hF : F.Gt a) (hG : G.Gt b) {w : Space × Space → ℝ} {v : P3 → P3 → ℝ}
    (h : ∀ p q : P3, p.Gt a → q.Gt b → HI (fun z : Space × Space => p.ev z.1 * q.ev z.2 * w z) (v p q)) :
    HI (fun z : Space × Space => F.ev z.1 * G.ev z.2 * w z) (F.ap fun p => G.ap (v p)) :=
  HI.bil F.n G.n F.c G.c fun i j => h _ _ (hF i) (hG j)
end
end

-- Module Ons
def Ons.Facts : Prop :=
  (Numerics.psd ((27 : ℕ) + (27 : ℕ)) fun «i» «j» : ℕ => (if («i» < (27 : ℕ)) then (if («j» < (27 : ℕ)) then ((if («i» = «j») then (Numerics.«s_K» «i») else (0 : ℝ)) - (((Numerics.«s_l» «i») * (Numerics.«s_l» «j»)) * (Numerics.«sW» «i» «j»))) else (Numerics.«s_X» «i» («j» - (27 : ℕ)))) else (if («j» < (27 : ℕ)) then (Numerics.«s_X» «j» («i» - (27 : ℕ))) else (if («i» = «j») then (Numerics.«s_S» («i» - (27 : ℕ))) else (0 : ℝ))))) ∧
  True
section
noncomputable section
open QM Numerics Finset

abbrev PX := (ℕ → ℝ) × Space × ℝ
def PK (p q : PX) : ℝ := ∑ t ∈ range 9, p.1 t * q.1 t * (sY t p.2.2 q.2.2 * gs (1 / sZ t p.2.2 q.2.2) p.2.1 q.2.1)
lemma sH_p (t s) : 0 < sH t s := add_pos_of_nonneg_of_pos (le_max_right _ _) (pz_p _)
lemma sZ_p (t s u) : 0 < 1 / sZ t s u := one_div_pos.2 (add_pos (sH_p _ _) (sH_p _ _))
lemma PK_pos : PosKernel PK := by
  refine PosKernel.sum (K := fun t (p q : PX) => p.1 t * q.1 t * (sY t p.2.2 q.2.2 * gs (1 / sZ t p.2.2 q.2.2) p.2.1 q.2.1)) fun t _ =>
    (posKernel_rank_one fun p : PX => p.1 t).mul ?_
  --> t : ℕ;  x✝ : t ∈ range 9
  --> ⊢ PosKernel fun p q => sY t p.2.2 q.2.2 * gs (1 / sZ t p.2.2 q.2.2) p.2.1 q.2.1
  have := (posKernel_cloud_overlap (fun p : PX => p.2.1) (s := fun p => sH t p.2.2) fun _ => sH_p _ _).const_mul (pz_p (w_c t)).le
  --> this : PosKernel fun x y => pz (w_c t) * (Real.exp (-‖x.2.1 - y.2.1‖ ^ 2 / (sH t x.2.2 + sH t y.2.2)) / √(sH t x.2.2 + sH t y.2.2) ^ 3)
  have e (s u x y) : sY t s u * gs (1 / sZ t s u) x y = pz (w_c t) * (Real.exp (-‖x - y‖ ^ 2 / (sH t s + sH t u)) / √(sH t s + sH t u) ^ 3) := by
    rw [sY, gs, sZ, div_mul_eq_mul_div, mul_div_assoc]; congr 3; /-> ⊢ -(1 / (sH t s + sH t u)) * ‖x - y‖ ^ 2 = -‖x - y‖ ^ 2 / (sH t s + sH t u) -/ ring
  simpa only [e] using this
lemma pk2 {ι κ} (s : Finset ι) (c : ι → ℝ) (x : ι → PX) (u : Finset κ) (d : κ → ℝ) (y : κ → PX) :
    2 * ∑ j ∈ u, ∑ i ∈ s, d j * PK (y j) (x i) * c i ≤ ∑ i ∈ s, ∑ j ∈ s, c i * PK (x i) (x j) * c j + ∑ i ∈ u, ∑ j ∈ u, d i * PK (y i) (y j) * d j := by
  have := PK_pos.sum_nonneg (s.disjSum u) (Sum.elim c fun j => -d j) (Sum.elim x y)
  --> this : 0 ≤ ∑ i ∈ s.disjSum u, ∑ j ∈ s.disjSum u, Sum.elim c (fun j => -d j) i * PK (Sum.elim x y i) (Sum.elim x y j) * Sum.elim c (fun j => -d j) j
  have e : ∑ i ∈ s, ∑ j ∈ u, c i * PK (x i) (y j) * d j = ∑ j ∈ u, ∑ i ∈ s, d j * PK (y j) (x i) * c i := by
    rw [sum_comm]; /-> ⊢ ∑ y_1 ∈ u, ∑ x_1 ∈ s, c x_1 * PK (x x_1) (y y_1) * d y_1 = ∑ j ∈ u, ∑ i ∈ s, d j * PK (y j) (x i) * c i -/ exact sum_congr rfl fun _ _ => sum_congr rfl fun _ _ => by rw [PK_pos.symm]; /-> x✝³ : κ;  x✝² : x✝³ ∈ u;  x✝¹ : ι;  x✝ : x✝¹ ∈ s  ⊢ c x✝¹ * PK (y x✝³) (x x✝¹) * d x✝³ = d x✝³ * PK (y x✝³) (x x✝¹) * c x✝¹ -/ ring
  simp only [sum_disjSum, Sum.elim_inl, Sum.elim_inr, sum_add_distrib, mul_neg, neg_mul, sum_neg_distrib, neg_neg] at this
  --> this : 0 ≤ ∑ x_1 ∈ s, ∑ x_2 ∈ s, c x_1 * PK (x x_1) (x x_2) * c x_2 + -∑ x_1 ∈ u, ∑ x_2 ∈ s, d x_1 * PK (y x_1) (x x_2) * c x_2 + -(∑ x_1 ∈ s, ∑ x_2 ∈ u, c x_1 * PK (x x_1) (y x_2) * d x_2 + -∑ x ∈ u, ∑ x_1 ∈ u, d x * PK (y x) (y x_1) * d x_1)
  linarith
def sPos (a j : ℕ) : Space := !₂[sX a j 0, sX a j 1, sX a j 2]
def srcP (a j : ℕ) : PX := (fun t => if t = sT a j then 1 else 0, sPos a j, s_s a j)
def parP (x : Space) : PX := (fun _ => 1, x, 0)
def UC (a : ℕ) : Comb := ⟨s_n a, sUc a, fun j => gau (sUa a j) (sPos a j)⟩
lemma UC_g (a) : (UC a).Gt 0 := fun _ => P3.gt_gau (sZ_p _ _ _) _
def UB (a : ℕ) : B1 := mkB (UC a).ev
lemma UB_fn (a x) : UB a x = (UC a).ev x := (bm_tr (UC_g a).trial).mk_fn x
def WG : GS := ⟨9, wC, wA⟩
def wB : B2 := mkB fun z => WG.ev z.1 z.2
lemma wB_fn (z) : wB z = WG.ev z.1 z.2 := (bm_K WG fun _ => (sZ_p _ _ _).le).mk_fn z
lemma PK_src (a j q) : PK (srcP a j) q = q.1 (sT a j) * (sY (sT a j) (s_s a j) q.2.2 * gs (1 / sZ (sT a j) (s_s a j) q.2.2) (sPos a j) q.2.1) := by
  have : sT a j < 9 := Nat.mod_lt _ (by norm_num)
  simp only [PK, srcP, ite_mul, one_mul, zero_mul, sum_ite_eq', mem_range, this, if_true]
def GQ := gbq 27 UB (fun a => fb (sK a)) (fun a => fb (sO a)) s_l s_X
def DQ (ψ : BN) (a : ℕ) (k o : B1) := s_K a * isq (Op k o ψ - Op o k ψ) + s_S a * isq (Op k o ψ + Op o k ψ)
theorem ons_all (h : Ons.Facts) (ψ : BN) : ∃ v, Lf ψ GQ v ∧
    2 * (v + pt1 ψ (UB 27)) ≤ pt2 ψ wB + (sW 27 27 + 19 * wO) * IN (ψ * ψ) + ∑ a ∈ range 27, DQ ψ a (fb (sK a)) (fb (sO a)) := by
  refine onsager 27 wB wO UB _ _ s_l s_K s_S s_X sW (fun y => by simp [wB_fn, GS.ev, gs, WG, wO]) (fun x t b => ?_) h.1 ψ
  --> x : Config 19;  t : ℝ;  b : ℕ → ℝ
  --> ⊢ 2 * ∑ a ∈ range (27 + 1), ∑ i, BF.fn (UB a) (x i) * b a * t ≤ ∑ i, ∑ j, BF.fn wB (x i, x j) * (t * t) + S2 (27 + 1) fun a c => sW a c * (b a * b c)
  have := pk2 univ (fun _ => t) (fun i => parP (x i)) ((range (27 + 1)).sigma fun a => range (s_n a)) (fun p => b p.1 * s_w p.1 p.2) fun p => srcP p.1 p.2
  --> this : 2 * ∑ j ∈ (range (27 + 1)).sigma fun a => range (s_n a), ∑ i, b j.fst * s_w j.fst j.snd * PK (srcP j.fst j.snd) (parP (x i)) * t ≤ ∑ i, ∑ j, t * PK (parP (x i)) (parP (x j)) * t + ∑ i ∈ (range (27 + 1)).sigma fun a => range (s_n a), ∑ j ∈ (range (27 + 1)).sigma fun a => range (s_n a), b i.fst * s_w i.fst i.snd * PK (srcP i.fst i.snd) (srcP j.fst j.snd) * (b j.fst * s_w j.fst j.snd)
  simp only [sum_sigma] at this
  --> this : 2 * ∑ x_1 ∈ range (27 + 1), ∑ x_2 ∈ range (s_n x_1), ∑ x_3, b x_1 * s_w x_1 x_2 * PK (srcP x_1 x_2) (parP (x x_3)) * t ≤ … + ∑ x ∈ range (27 + 1), ∑ x_1 ∈ range (s_n x), ∑ x_2 ∈ range (27 + 1), ∑ x_3 ∈ range (s_n x_2), b x * s_w x x_1 * PK (srcP x x_1) (srcP x_2 x_3) * (b x_2 * s_w x_2 x_3)
  refine le_of_eq_of_le (congrArg _ (sum_congr rfl fun a _ => ?_)) (this.trans_eq (congrArg₂ _ ?_ (sum_congr rfl fun a _ => ?_)))
  --> a : ℕ;  x✝ : a ∈ range (27 + 1)
  --> ⊢ ∑ i, BF.fn (UB a) (x i) * b a * t = ∑ x_1 ∈ range (s_n a), ∑ x_2, b a * s_w a x_1 * PK (srcP a x_1) (parP (x x_2)) * t
  · rw [sum_comm]
    --> ⊢ ∑ i, BF.fn (UB a) (x i) * b a * t = ∑ y, ∑ x_1 ∈ range (s_n a), b a * s_w a x_1 * PK (srcP a x_1) (parP (x y)) * t
    refine sum_congr rfl fun i _ => ?_
    --> i : Fin 19;  x✝ : i ∈ univ
    --> ⊢ BF.fn (UB a) (x i) * b a * t = ∑ x_1 ∈ range (s_n a), b a * s_w a x_1 * PK (srcP a x_1) (parP (x i)) * t
    simp only [UB_fn, Comb.ev, Comb.ap, UC, sum_mul, PK_src, P3.ev_gau, parP, sUc, sUa]
    --> ⊢ ∑ i_1 ∈ range (s_n a), s_w a i_1 * sY (sT a i_1) (s_s a i_1) 0 * gs (1 / sZ (sT a i_1) (s_s a i_1) 0) (x i) (sPos a i_1) * b a * t = ∑ x_1 ∈ range (s_n a), b a * s_w a x_1 * (1 * (sY (sT a x_1) (s_s a x_1) 0 * gs (1 / sZ (sT a x_1) (s_s a x_1) 0) (sPos a x_1) (x i))) * t
    exact sum_congr rfl fun _ _ => by rw [gs_comm _ (x i)]; /-> x✝ : x✝¹ ∈ range (s_n a)  ⊢ s_w a x✝¹ * sY (sT a x✝¹) (s_s a x✝¹) 0 * gs (1 / sZ (sT a x✝¹) (s_s a x✝¹) 0) (sPos a x✝¹) (x i) * b a * t = b a * s_w a x✝¹ * (1 * (sY (sT a x✝¹) (s_s a x✝¹) 0 * gs (1 / sZ (sT a x✝¹) (s_s a x✝¹) 0) (sPos a x✝¹) (x i))) * t -/ ring
  --> ⊢ ∑ i, ∑ j, t * PK (parP (x i)) (parP (x j)) * t = ∑ i, ∑ j, BF.fn wB (x i, x j) * (t * t)
  · refine sum_congr rfl fun i _ => sum_congr rfl fun j _ => ?_
    --> i : Fin 19;  x✝¹ : i ∈ univ;  j : Fin 19;  x✝ : j ∈ univ
    --> ⊢ t * PK (parP (x i)) (parP (x j)) * t = BF.fn wB (x i, x j) * (t * t)
    simp only [wB_fn, PK, parP, one_mul, GS.ev, WG, wC, wA]; /-> ⊢ (t * ∑ t ∈ range 9, sY t 0 0 * gs (1 / sZ t 0 0) (x i) (x j)) * t = (∑ t ∈ range 9, sY t 0 0 * gs (1 / sZ t 0 0) (x i) (x j)) * (t * t) -/ ring
  --> a : ℕ;  x✝ : a ∈ range (27 + 1)
  --> ⊢ ∑ x ∈ range (s_n a), ∑ x_1 ∈ range (27 + 1), ∑ x_2 ∈ range (s_n x_1), b a * s_w a x * PK (srcP a x) (srcP x_1 x_2) * (b x_1 * s_w x_1 x_2) = ∑ b_1 ∈ range (27 + 1), (fun a c => sW a c * (b a * b c)) a b_1
  · rw [sum_comm]
    --> ⊢ ∑ y ∈ range (27 + 1), ∑ x ∈ range (s_n a), ∑ x_1 ∈ range (s_n y), b a * s_w a x * PK (srcP a x) (srcP y x_1) * (b y * s_w y x_1) = …
    refine sum_congr rfl fun c _ => ?_
    --> c : ℕ;  x✝ : c ∈ range (27 + 1)
    --> ⊢ ∑ x ∈ range (s_n a), ∑ x_1 ∈ range (s_n c), b a * s_w a x * PK (srcP a x) (srcP c x_1) * (b c * s_w c x_1) = (fun a c => sW a c * (b a * b c)) a c
    simp only [sW, sum_mul, PK_src]
    refine sum_congr rfl fun j _ => sum_congr rfl fun l _ => ?_
    --> j : ℕ;  x✝¹ : j ∈ range (s_n a);  l : ℕ;  x✝ : l ∈ range (s_n c)
    --> ⊢ b a * s_w a j * ((srcP c l).1 (sT a j) * (sY (sT a j) (s_s a j) (srcP c l).2.2 * gs (1 / sZ (sT a j) (s_s a j) (srcP c l).2.2) (sPos a j) (srcP c l).2.1)) * (b c * s_w c l) = (s_w a j * if sT a j = sT c l then sY (sT a j) (s_s a j) (s_s c l) * Real.exp (-(1 / sZ (sT a j) (s_s a j) (s_s c l)) * ((sX a j 0 - sX c l 0) ^ 2 + (sX a j 1 - sX c l 1) ^ 2 + (sX a j 2 - sX c l 2) ^ 2)) else 0) * s_w c l * (b a * b c)
    have : ‖sPos a j - sPos c l‖ ^ 2 = (sX a j 0 - sX c l 0) ^ 2 + (sX a j 1 - sX c l 1) ^ 2 + (sX a j 2 - sX c l 2) ^ 2 := nsq _ _
    simp only [srcP, gs, this]; /-> ⊢ b a * s_w a j * ((if sT a j = sT c l then 1 else 0) * (sY (sT a j) (s_s a j) (s_s c l) * …)) * (b c * s_w c l) = (s_w a j * if sT a j = sT c l then sY (sT a j) (s_s a j) (s_s c l) * Real.exp (-(1 / sZ (sT a j) (s_s a j) (s_s c l)) * ((sX a j 0 - sX c l 0) ^ 2 + (sX a j 1 - sX c l 1) ^ 2 + (sX a j 2 - sX c l 2) ^ 2)) else 0) * s_w c l * (b a * b c) -/ split_ifs <;> ring

def rT (r i : ℕ) : Fn := fun x => ff (rF r i) x * (UC (rA r i)).ev x
lemma rT_t (r i) : Rapid (rT r i) := (ff_r _).mul_slow (UC_g _).trial.slow
def rH (r : ℕ) : Fn := lc (rN r) (rC r) (rT r)
lemma rH_r (r) : Rapid (rH r) := lc_r _ _ fun i => rT_t r i
lemma rE_eq (r) : ip (fun x => rH r x + lc 190 (r_C r) ff x) (fun x => rH r x + lc 190 (r_C r) ff x) = rE r := by
  have m : ip (rH r) (rH r) = rM r := by
    refine ((HI.bil (rN r) (rN r) (rC r) (rC r) (f := rT r) (g := rT r) (w := fun _ => 1) (v := fun i j => rV (rF r i) (rA r i) (rF r j) (rA r j)) fun i j => ?_).cg
      fun _ => (mul_one _).symm).2
    --> i j : ℕ  ⊢ HI (fun x => rT r i x * rT r j x * 1) (rV (rF r i) (rA r i) (rF r j) (rA r j))
    exact (Comb.h4 (fm_g 0 (rF r i)) (UC_g (rA r i)) (fm_g 0 (rF r j)) (UC_g (rA r j))).cg (fun _ => mul_one _) rfl
  have p (q) : HI (fun x => rH r x * (pr 0 q).ev x) (rP r q) := by
    refine (HI.lin (rN r) (rC r) fun i => Comb.h2 (fm_g 0 (rF r i)) (UC_g (rA r i)) (c := 0) (by norm_num) (X := id) (F := (pr 0 q).ev)
      (v := fun p => (p.mul (pr 0 q)).I) fun p hp => ?_).cg (fun x => ?_) rfl
    --> i : ℕ;  p : P3;  hp : p.Gt 0  ⊢ HI (fun z => p.ev (id z) * (pr 0 q).ev z) (p.mul (pr 0 q)).I
    · exact ((hp.mul (q := pr 0 q) (b := 0) ⟨sA_p _, sA_p _, sA_p _⟩).mono (by norm_num)).hi.cg fun _ => (P3.ev_mul _ _ _).symm
    --> x : Space
    --> ⊢ rH r x * (pr 0 q).ev x = ∑ i ∈ range (rN r), rC r i * ((fm 0 (rF r i)).ev (id x) * (UC (rA r i)).ev (id x) * (pr 0 q).ev x)
    · simp only [rH, lc, sum_mul, rT, ff, mul_assoc, id]
  have b (b) : ip (rH r) (ff b) = ∑ s ∈ range (f_n 0 b), f_c 0 b s * rP r (fi 0 b s) :=
    ((HI.lin (f_n 0 b) (f_c 0 b) fun s => p (fi 0 b s)).cg fun x => by simp only [ff, Comb.ev, Comb.ap, fm, mul_sum, mul_left_comm]).2
  rw [bf_ip.q1 _ _ ff_r (rH_r r)]
  --> ⊢ ip (rH r) (rH r) + ∑ k ∈ range 190, r_C r k * (2 * ip (rH r) (ff k) + ∑ l ∈ range 190, r_C r l * ip (ff k) (ff l)) = rE r
  simp only [m, b, gS_eq, rE]
def rB (r : ℕ) (y z : ℕ → ℝ) := (∑ b ∈ range 190, r_C r b * y b + rE r / (4 * pz (r_m r)) * y (rK r)) * z (rK r)
lemma row_le (r) {u : Fn} (hu : Rapid u) : -rB r (fun a => ip (ff a) u) (fun a => ip (ff a) u) - pz (r_m r) * ip u u ≤ ip (rH r) u * ip (ff (rK r)) u := by
  have l := lc_r 190 (r_C r) ff_r
  --> l : Rapid (lc 190 (r_C r) ff)
  have d : Rapid fun x => rH r x + lc 190 (r_C r) ff x := by have := rH_r r; /-> this : Rapid (rH r) -/ fun_prop
  have m := pz_p (r_m r)
  --> m : 0 < pz (r_m r)
  rw [rB]
  --> ⊢ -((∑ b ∈ range 190, r_C r b * ip (ff b) u + rE r / (4 * pz (r_m r)) * ip (ff (rK r)) u) * ip (ff (rK r)) u) - pz (r_m r) * ip u u ≤ ip (rH r) u * ip (ff (rK r)) u
  generalize pz (r_m r) = μ, ip (ff (rK r)) u = κ at *
  --> μ κ : ℝ;  m : 0 < μ
  --> ⊢ -((∑ b ∈ range 190, r_C r b * ip (ff b) u + rE r / (4 * μ) * κ) * κ) - μ * ip u u ≤ ip (rH r) u * κ
  have := ((((hipr d d).mul (κ * κ / (4 * μ))).add ((hipr d hu).mul κ)).add ((hipr hu hu).mul μ)).nonneg fun x =>
    le_of_le_of_eq (b := (κ * (rH r x + lc 190 (r_C r) ff x) + 2 * μ * u x) ^ 2 / (4 * μ)) (by positivity) (by field_simp; /-> x : Space  ⊢ (κ * (rH r x + lc 190 (r_C r) ff x) + 2 * μ * u x) ^ 2 = κ * (rH r x + lc 190 (r_C r) ff x) * (κ * (rH r x + lc 190 (r_C r) ff x) + μ * u x * 4) + μ ^ 2 * u x ^ 2 * 4 -/ ring)
  --> this : 0 ≤ (κ * κ / (4 * μ) * ip (fun x => rH r x + lc 190 (r_C r) ff x) fun x => rH r x + lc 190 (r_C r) ff x) + κ * ip (fun x => rH r x + lc 190 (r_C r) ff x) u + μ * ip u u
  rw [rE_eq, bf_ip.add (rH_r r) l hu, bf_ip.lin _ _ ff_r hu] at this
  --> this : 0 ≤ κ * κ / (4 * μ) * rE r + κ * (ip (rH r) u + ∑ i ∈ range 190, r_C r i * ip (ff i) u) + μ * ip u u
  linear_combination this
def OB (y z : ℕ → ℝ) := ∑ r ∈ range 30, rB r y z + ∑ a ∈ range 27, ∑ b ∈ range 27, s_X a b * (gS (sK a) (sK b) * (y (sO a) * z (sO b)) + gS (sK a) (sO b) * (y (sO a) * z (sK b)) -
    gS (sO a) (sK b) * (y (sK a) * z (sO b)) - gS (sO a) (sO b) * (y (sK a) * z (sK b)))
lemma sum27 (F : ℕ → ℝ) : ∑ a ∈ range 27, F a = ∑ A ∈ range 3, ∑ j ∈ range 9, F (9 * A + j) := by
  simpa only [Nat.div_add_mod] using sum_range_div_mod 3 9 fun A j => F (9 * A + j)
theorem ons_low {u : B1} (hu : Rapid (un u)) : -OB (fun a => ip (ff a) (un u)) (fun a => ip (ff a) (un u)) - rZ * ip (un u) (un u) ≤ GQ u := by
  have := sum_le_sum (s := range 30) fun r _ => row_le r hu
  --> this : ∑ i ∈ range 30, ((-rB i (fun a => ip (ff a) (un u)) fun a => ip (ff a) (un u)) - pz (r_m i) * ip (un u) (un u)) ≤ ∑ i ∈ range 30, ip (rH i) (un u) * ip (ff (rK i)) (un u)
  have y (a) : av (fb a * u) = ip (ff a) (un u) := by rw [av_mul, un_fb]
  have t (r) : ip (rH r) (un u) = ∑ i ∈ range (rN r), rC r i * av (UB (rA r i) * fb (rF r i) * u) := by
    rw [rH, bf_ip.lin _ _ (fun i => rT_t r i) hu]
    --> ⊢ ∑ i ∈ range (rN r), rC r i * ip (rT r i) (un u) = …
    refine sum_congr rfl fun i _ => ?_
    --> i : ℕ;  x✝ : i ∈ range (rN r)
    --> ⊢ rC r i * ip (rT r i) (un u) = rC r i * av (UB (rA r i) * fb (rF r i) * u)
    rw [av_mul]; congr 2; ext x; have := rho_n x
    --> x : Space;  this : rho x ≠ 0  ⊢ rT r i x = un (UB (rA r i) * fb (rF r i)) x
    simp only [un, BF.mul_fn, UB_fn, fb_fn, rT]; /-> ⊢ ff (rF r i) x * (UC (rA r i)).ev x = rho x * ((UC (rA r i)).ev x * (ff (rF r i) x / rho x)) -/ field_simp
  have e : ∑ r ∈ range 30, ip (rH r) (un u) * ip (ff (rK r)) (un u) =
      ∑ a ∈ range 27, s_l a * (av (UB a * fb (sK a) * u) * ip (ff (sO a)) (un u) - av (UB a * fb (sO a) * u) * ip (ff (sK a)) (un u)) := by
    simp only [t, mul_sub, sum_sub_distrib]
    --> ⊢ ∑ x ∈ range 30, (∑ i ∈ range (rN x), rC x i * av (UB (rA x i) * fb (rF x i) * u)) * ip (ff (rK x)) (un u) = ∑ x ∈ range 27, s_l x * (av (UB x * fb (sK x) * u) * ip (ff (sO x)) (un u)) - ∑ x ∈ range 27, s_l x * (av (UB x * fb (sO x) * u) * ip (ff (sK x)) (un u))
    rw [sum_range_add _ 27 3, sub_eq_neg_add, ← sum_neg_distrib]
    --> ⊢ ∑ x ∈ range 27, … + ∑ x ∈ range 3, (∑ i ∈ range (rN (27 + x)), rC (27 + x) i * av (UB (rA (27 + x) i) * fb (rF (27 + x) i) * u)) * ip (ff (rK (27 + x))) (un u) = ∑ x ∈ range 27, -(s_l x * …) + ∑ x ∈ range 27, s_l x * (av (UB x * fb (sK x) * u) * ip (ff (sO x)) (un u))
    refine congrArg₂ _ (sum_congr rfl fun r hr => ?_) ?_
    --> r : ℕ;  hr : r ∈ range 27
    --> ⊢ (∑ i ∈ range (rN r), rC r i * av (UB (rA r i) * fb (rF r i) * u)) * ip (ff (rK r)) (un u) = -(s_l r * (av (UB r * fb (sO r) * u) * ip (ff (sK r)) (un u)))
    · simp [rN, rC, rA, rF, rK, mem_range.1 hr, mul_assoc]
    --> ⊢ ∑ x ∈ range 3, (∑ i ∈ range (rN (27 + x)), rC (27 + x) i * av (UB (rA (27 + x) i) * fb (rF (27 + x) i) * u)) * ip (ff (rK (27 + x))) (un u) = ∑ x ∈ range 27, s_l x * (av (UB x * fb (sK x) * u) * ip (ff (sO x)) (un u))
    · rw [sum27]
      --> ⊢ … = ∑ A ∈ range 3, ∑ j ∈ range 9, s_l (9 * A + j) * (av (UB (9 * A + j) * fb (sK (9 * A + j)) * u) * ip (ff (sO (9 * A + j))) (un u))
      refine sum_congr rfl fun A _ => ?_
      --> A : ℕ;  x✝ : A ∈ range 3
      --> ⊢ (∑ i ∈ range (rN (27 + A)), rC (27 + A) i * av (UB (rA (27 + A) i) * fb (rF (27 + A) i) * u)) * ip (ff (rK (27 + A))) (un u) = …
      have n : ¬27 + A < 27 := by omega
      simp only [rN, rC, rA, rF, rK, n, if_false, Nat.add_sub_cancel_left, sum_mul]
      --> ⊢ ∑ i ∈ range 9, s_l (9 * A + i) * av (UB (9 * A + i) * fb (sK (9 * A + i)) * u) * ip (ff (42 * A + 30)) (un u) = …
      refine sum_congr rfl fun j hj => ?_
      --> j : ℕ;  hj : j ∈ range 9
      --> ⊢ s_l (9 * A + j) * … * ip (ff (42 * A + 30)) (un u) = s_l (9 * A + j) * (av (UB (9 * A + j) * fb (sK (9 * A + j)) * u) * ip (ff (sO (9 * A + j))) (un u))
      rw [sO, show (9 * A + j) / 9 = A by rw [mem_range] at hj; omega, mul_assoc]
  rw [e, sum_sub_distrib, sum_neg_distrib, ← sum_mul] at this
  --> this : (-∑ x ∈ range 30, rB x (fun a => ip (ff a) (un u)) fun a => ip (ff a) (un u)) - (∑ i ∈ range 30, pz (r_m i)) * ip (un u) (un u) ≤ ∑ a ∈ range 27, s_l a * (av (UB a * fb (sK a) * u) * ip (ff (sO a)) (un u) - av (UB a * fb (sO a) * u) * ip (ff (sK a)) (un u))
  simp only [GQ, gbq, y, av_fb, OB, rZ]
  linarith
end
end

-- Module Ker
section
noncomputable section
open QM Numerics Finset
lemma hgs {s} (h : 0 < s) (c : Space) : HI (fun y => gs s y c) (√(Real.pi / s) ^ 3) := by
  refine (P3.gt_gau h c).hi.cg (fun y => (P3.ev_gau ..).symm) ?_
  --> ⊢ √(Real.pi / s) ^ 3 = (gau s c).I
  have e x : (ga1 s x).I = √(Real.pi / s) := by
    have : s * x * (s * x * (1 / s)) - s * x * x = 0 := by field_simp; /-> ⊢ s * x ^ 2 * (1 - 1) = 0 -/ ring
    simp only [P1.I, ga1, int1, this]; /-> ⊢ √(Real.pi * (1 / s)) * Real.exp 0 * mom 0 (s * x * (1 / s)) (0.5 * (1 / s)) = √(Real.pi / s) -/ simp [mom, div_eq_mul_inv]
  simp only [P3.I, gau, e]; /-> ⊢ √(Real.pi / s) ^ 3 = √(Real.pi / s) * √(Real.pi / s) * √(Real.pi / s) -/ ring
lemma hgs3 {m g k s} (e : s = m + g + k) (h : 0 < s) (R x z : Space) : HI (fun y => gs m y R * gs g x y * gs k y z)
    (gs (g * m / s) x R * gs (k * m / s) z R * gs (g * k / s) x z * √(Real.pi / s) ^ 3) := by
  refine ((hgs h ((1 / s) • (m • R + g • x + k • z))).mul _).cg (fun y => ?_) rfl
  --> y : Space  ⊢ gs m y R * gs g x y * gs k y z = … * gs s y ((1 / s) • (m • R + g • x + k • z))
  simp only [gs, ← Real.exp_add, nsq]; congr 1
  simp only [PiLp.smul_apply, PiLp.add_apply, smul_eq_mul]; field_simp; subst e; /-> h : 0 < m + g + k  ⊢ (long) -/ ring
lemma HI.sw {α} [MeasureSpace α] [SigmaFinite (volume : Measure α)] {F : α × Space → ℝ} {v} (h : HI F v) : HI (fun y => ∫ x, F (x, y)) v :=
  ⟨h.1.integral_prod_right, (integral_prod_symm _ h.1).symm.trans h.2⟩
structure KL where (n : ℕ) (c a b g : ℕ → ℝ)
namespace KL
def ev (K : KL) (R x y : Space) := ∑ t ∈ range K.n, K.c t * (gs (K.a t) x R * gs (K.b t) y R * gs (K.g t) x y)
def Ok (K : KL) (α β : ℝ) := ∀ t, α ≤ K.a t ∧ β ≤ K.b t ∧ 0 ≤ K.g t
def cm (K L : KL) (w : ℝ) (t : ℕ) := K.b (t / L.n) + L.a (t % L.n) + w
def cs (K L : KL) (w : ℝ) (t : ℕ) := cm K L w t + K.g (t / L.n) + L.g (t % L.n)
def cp (K L : KL) (w : ℝ) : KL := ⟨K.n * L.n, fun t => K.c (t / L.n) * L.c (t % L.n) * √(Real.pi / cs K L w t) ^ 3,
  fun t => K.a (t / L.n) + K.g (t / L.n) * cm K L w t / cs K L w t, fun t => L.b (t % L.n) + L.g (t % L.n) * cm K L w t / cs K L w t,
  fun t => K.g (t / L.n) * L.g (t % L.n) / cs K L w t⟩
variable {K L : KL} {α β α' β' : ℝ}
lemma Ok.cp (h : K.Ok α β) (k : L.Ok α' β') (w) (hw : 0 < β + α' + w) : (K.cp L w).Ok α β' ∧
    ∀ R x z, HI (fun y => K.ev R x y * L.ev R y z * gs w y R) ((K.cp L w).ev R x z) := by
  have m t : 0 < cm K L w t := by unfold cm; /-> ⊢ 0 < K.b (t / L.n) + L.a (t % L.n) + w -/ linarith [(h (t / L.n)).2.1, (k (t % L.n)).1]
  have s t : 0 < cs K L w t := by unfold cs; /-> ⊢ 0 < K.cm L w t + K.g (t / L.n) + L.g (t % L.n) -/ linarith [(h (t / L.n)).2.2, (k (t % L.n)).2.2, m t]
  refine ⟨fun t => ?_, fun R x z => ?_⟩
  --> t : ℕ  ⊢ α ≤ (K.cp L w).a t ∧ β' ≤ (K.cp L w).b t ∧ 0 ≤ (K.cp L w).g t
  · obtain ⟨a, -, _⟩ := h (t / L.n); obtain ⟨-, b, _⟩ := k (t % L.n); have := m t; have := s t
    --> a : α ≤ K.a (t / L.n);  right✝¹ : 0 ≤ K.g (t / L.n);  b : β' ≤ L.b (t % L.n)
    --> right✝ : 0 ≤ L.g (t % L.n);  this✝ : 0 < K.cm L w t;  this : 0 < K.cs L w t
    exact ⟨le_add_of_le_of_nonneg a (by positivity), le_add_of_le_of_nonneg b (by positivity), by dsimp only [KL.cp]; /-> ⊢ 0 ≤ K.g (t / L.n) * L.g (t % L.n) / K.cs L w t -/ positivity⟩
  --> R x z : Space
  refine (HI.lin (K.n * L.n) (fun t => K.c (t / L.n) * L.c (t % L.n) * gs (K.a (t / L.n)) x R * gs (L.b (t % L.n)) z R)
    fun t => hgs3 (m := cm K L w t) (g := K.g (t / L.n)) (k := L.g (t % L.n)) (s := cs K L w t) rfl (s t) R x z).cg (fun y => ?_) ?_
  --> y : Space
  --> ⊢ K.ev R x y * L.ev R y z * gs w y R = ∑ i ∈ range (K.n * L.n), K.c (i / L.n) * L.c (i % L.n) * gs (K.a (i / L.n)) x R * gs (L.b (i % L.n)) z R * (gs (K.cm L w i) y R * gs (K.g (i / L.n)) x y * gs (L.g (i % L.n)) y z)
  · rw [ev, ev, sum_mul_sum, ← sum_range_div_mod, sum_mul]; refine sum_congr rfl fun t _ => ?_
    --> t : ℕ;  x✝ : t ∈ range (K.n * L.n)
    --> ⊢ K.c (t / L.n) * (gs (K.a (t / L.n)) x R * gs (K.b (t / L.n)) y R * gs (K.g (t / L.n)) x y) * (L.c (t % L.n) * (gs (L.a (t % L.n)) y R * gs (L.b (t % L.n)) z R * gs (L.g (t % L.n)) y z)) * gs w y R = K.c (t / L.n) * L.c (t % L.n) * gs (K.a (t / L.n)) x R * gs (L.b (t % L.n)) z R * (gs (K.cm L w t) y R * gs (K.g (t / L.n)) x y * gs (L.g (t % L.n)) y z)
    simp only [cm, gs_add]; /-> ⊢ … = … * (gs (K.b (t / L.n)) y R * gs (L.a (t % L.n)) y R * gs w y R * gs (K.g (t / L.n)) x y * gs (L.g (t % L.n)) y z) -/ ring
  --> ⊢ (K.cp L w).ev R x z = ∑ i ∈ range (K.n * L.n), K.c (i / L.n) * L.c (i % L.n) * gs (K.a (i / L.n)) x R * gs (L.b (i % L.n)) z R * (gs (K.g (i / L.n) * K.cm L w i / K.cs L w i) x R * gs (L.g (i % L.n) * K.cm L w i / K.cs L w i) z R * gs (K.g (i / L.n) * L.g (i % L.n) / K.cs L w i) x z * √(Real.pi / K.cs L w i) ^ 3)
  · simp only [ev, KL.cp, gs_add]; /-> ⊢ ∑ t ∈ range (K.n * L.n), K.c (t / L.n) * L.c (t % L.n) * √(Real.pi / K.cs L w t) ^ 3 * (gs (K.a (t / L.n)) x R * gs (K.g (t / L.n) * K.cm L w t / K.cs L w t) x R * (gs (L.b (t % L.n)) z R * gs (L.g (t % L.n) * K.cm L w t / K.cs L w t) z R) * gs (K.g (t / L.n) * L.g (t % L.n) / K.cs L w t) x z) = … -/ exact sum_congr rfl fun t _ => by ring
lemma Ok.trial (h : K.Ok α β) (a : 0 < α) (R y) : Trial fun x => K.ev R x y := by
  have : (⟨K.n, fun t => K.c t * gs (K.b t) y R, fun t => (gau (K.a t) R).mul (gau (K.g t) y)⟩ : Comb).Gt 0 := fun t =>
    ((P3.gt_gau (a.trans_le (h t).1) R).mg _ _).mono (by linarith [(h t).2.2])
  convert this.trial using 1; funext x
  --> x : Space
  --> ⊢ K.ev R x y = { n := K.n, c := fun t => K.c t * gs (K.b t) y R, p := fun t => (gau (K.a t) R).mul (gau (K.g t) y) }.ev x
  simp only [ev, Comb.ev, Comb.ap, P3.ev_mul, P3.ev_gau]; /-> ⊢ ∑ t ∈ range K.n, K.c t * (gs (K.a t) x R * gs (K.b t) y R * gs (K.g t) x y) = ∑ x_1 ∈ range K.n, K.c x_1 * gs (K.b x_1) y R * (gs (K.a x_1) x R * gs (K.g x_1) x y) -/ exact sum_congr rfl fun t _ => by ring
def J (K : KL) (R : Space) (w : ℝ) (p q : P3) := ∑ t ∈ range K.n, K.c t * (p.mul (gau (K.a t) R)).J (q.mul (gau (K.b t + w) R)) (K.g t)
lemma Ok.hj (h : K.Ok α β) (R w) {F G : Comb} {b} (hF : F.Gt 0) (hG : G.Gt b) (a : 0 ≤ α) (hb : 0 ≤ b + β + w) :
    HI (fun z : Space × Space => F.ev z.1 * G.ev z.2 * (K.ev R z.1 z.2 * gs w z.2 R)) (F.ap fun p => G.ap (K.J R w p)) := by
  refine Comb.bil hF hG fun p q hp hq => ?_
  --> p q : P3;  hp : p.Gt 0;  hq : q.Gt b
  --> ⊢ HI (fun z => p.ev z.1 * q.ev z.2 * (K.ev R z.1 z.2 * gs w z.2 R)) (K.J R w p q)
  refine (HI.lin K.n K.c fun t => P3.hj (a := 0) (g := K.g t) ((hp.mg (K.a t) R).mono (by linarith [(h t).1]))
    ((hq.mg (K.b t + w) R).mono (by linarith [(h t).2.1])) le_rfl (by linarith [(h t).2.2])).cg fun z => ?_
  --> z : Space × Space
  --> ⊢ … = ∑ i ∈ range K.n, K.c i * ((p.mul (gau (K.a i) R)).ev z.1 * ((q.mul (gau (K.b i + w) R)).ev z.2 * gs (K.g i) z.1 z.2))
  simp only [ev, sum_mul, mul_sum, P3.ev_mul, P3.ev_gau, gs_add]; /-> ⊢ ∑ i ∈ range K.n, p.ev z.1 * q.ev z.2 * (K.c i * (gs (K.a i) z.1 R * gs (K.b i) z.2 R * gs (K.g i) z.1 z.2) * gs w z.2 R) = ∑ x ∈ range K.n, K.c x * (p.ev z.1 * gs (K.a x) z.1 R * (q.ev z.2 * (gs (K.b x) z.2 R * gs w z.2 R) * gs (K.g x) z.1 z.2)) -/ exact sum_congr rfl fun t _ => by ring
lemma Ok.hT (h : K.Ok α β) (R w) {F G : Comb} {b} (hF : F.Gt 0) (hG : G.Gt b) (a : 0 ≤ α) (hb : 0 ≤ b + β + w) :
    HI (fun y => G.ev y * gs w y R * ip F.ev fun x => K.ev R x y) (F.ap fun p => G.ap (K.J R w p)) :=
  (h.hj R w hF hG a hb).sw.cg fun y => by rw [ip, ← integral_const_mul]; congr 1; ext x; /-> x : Space  ⊢ G.ev y * gs w y R * (F.ev x * K.ev R x y) = F.ev (x, y).1 * G.ev (x, y).2 * (K.ev R (x, y).1 (x, y).2 * gs w (x, y).2 R) -/ ring
lemma Ok.tr (h : K.Ok α β) (R w) (a : 0 < α + β + w) :
    HI (fun y => gs w y R * K.ev R y y) (∑ t ∈ range K.n, K.c t * √(Real.pi / (K.a t + K.b t + w)) ^ 3) :=
  (HI.lin K.n K.c fun t => hgs (s := K.a t + K.b t + w) (by linarith [(h t).1, (h t).2.1]) R).cg fun y => by
    --> ⊢ gs w y R * K.ev R y y = ∑ i ∈ range K.n, K.c i * gs (K.a i + K.b i + w) y R
    have e a : gs a y y = 1 := by simp [gs]
    simp only [ev, mul_sum, gs_add, e]; /-> ⊢ ∑ i ∈ range K.n, gs w y R * (K.c i * (gs (K.a i) y R * gs (K.b i) y R * 1)) = ∑ x ∈ range K.n, K.c x * (gs (K.a x) y R * gs (K.b x) y R * gs w y R) -/ exact sum_congr rfl fun t _ => by ring
lemma Ok.bd (h : K.Ok α β) (a : 0 ≤ α) (R) : BM fun z : Space × Space => K.ev R z.1 z.2 * gs (-β) z.2 R := by
  convert bm_lin K.n K.c fun t => ((bm_gs (α := Space × Space) (a.trans (h t).1) measurable_fst (measurable_const (a := R))).mul
    (bm_gs (a := K.b t + -β) (by linarith [(h t).2.1]) measurable_snd (measurable_const (a := R)))).mul (bm_gs (h t).2.2 measurable_fst measurable_snd) using 1
  --> ⊢ (fun z => K.ev R z.1 z.2 * gs (-β) z.2 R) = fun x => ∑ i ∈ range K.n, K.c i * (gs (K.a i) x.1 R * gs (K.b i + -β) x.2 R * gs (K.g i) x.1 x.2)
  funext z; simp only [ev, sum_mul, gs_add]; /-> z : Space × Space  ⊢ ∑ i ∈ range K.n, K.c i * (gs (K.a i) z.1 R * gs (K.b i) z.2 R * gs (K.g i) z.1 z.2) * gs (-β) z.2 R = ∑ x ∈ range K.n, K.c x * (gs (K.a x) z.1 R * (gs (K.b x) z.2 R * gs (-β) z.2 R) * gs (K.g x) z.1 z.2) -/ exact sum_congr rfl fun t _ => by ring
lemma Ok.sq (h : K.Ok α α) (R w) (a : 0 ≤ α) (hw : 0 < α + α + w) (s : ∀ x y, K.ev R x y = K.ev R y x) {F : Comb} (hF : F.Gt 0) :
    HI (fun y => gs w y R * ((ip F.ev fun x => K.ev R x y) * ip F.ev fun x => K.ev R x y)) (F.ap fun p => F.ap ((K.cp K w).J R 0 p)) := by
  obtain ⟨o, c⟩ := h.cp h w hw
  --> o : (K.cp K w).Ok α α
  --> c : ∀ (R x z : Space), HI (fun y => K.ev R x y * K.ev R y z * gs w y R) ((K.cp K w).ev R x z)
  have j := o.hj R 0 hF hF a (by linarith)
  --> j : HI (fun z => F.ev z.1 * F.ev z.2 * ((K.cp K w).ev R z.1 z.2 * gs 0 z.2 R)) (F.ap fun p => F.ap ((K.cp K w).J R 0 p))
  have f : Integrable F.ev := (hF.hi fun p hp => hp.hi).1
  have I : Integrable fun z : (Space × Space) × Space => F.ev z.1.1 * F.ev z.1.2 * (K.ev R z.1.1 z.2 * K.ev R z.2 z.1.2 * gs w z.2 R) := by
    obtain ⟨m, C, b⟩ := h.bd a R
    --> m : Measurable fun z => K.ev R z.1 z.2 * gs (-α) z.2 R;  C : ℝ
    --> b : ∀ (x : Space × Space), |(fun z => K.ev R z.1 z.2 * gs (-α) z.2 R) x| ≤ C
    obtain ⟨m, C, b⟩ : BM fun z : (Space × Space) × Space => (K.ev R z.1.1 z.2 * gs (-α) z.2 R) * (K.ev R z.1.2 z.2 * gs (-α) z.2 R) :=
      BM.mul ⟨m.comp (f := fun z : (Space × Space) × Space => (z.1.1, z.2)) (by fun_prop), C, fun z => b (z.1.1, z.2)⟩
        ⟨m.comp (f := fun z : (Space × Space) × Space => (z.1.2, z.2)) (by fun_prop), C, fun z => b (z.1.2, z.2)⟩
    refine (((f.mul_prod f).mul_prod (hgs hw R).1).mul_bdd m.aestronglyMeasurable (.of_forall b)).congr (.of_forall fun z => ?_)
    --> z : (Space × Space) × Space
    --> ⊢ (fun x => F.ev x.1.1 * F.ev x.1.2 * gs (α + α + w) x.2 R * (K.ev R x.1.1 x.2 * gs (-α) x.2 R * (K.ev R x.1.2 x.2 * gs (-α) x.2 R))) z = … z
    have e : gs w z.2 R = gs (α + α + w) z.2 R * gs (-α) z.2 R * gs (-α) z.2 R := by simp only [← gs_add]; congr 1; /-> ⊢ w = α + α + w + -α + -α -/ ring
    simp only [e, s z.2]; /-> ⊢ F.ev z.1.1 * F.ev z.1.2 * gs (α + α + w) z.2 R * (K.ev R z.1.1 z.2 * gs (-α) z.2 R * (K.ev R z.1.2 z.2 * gs (-α) z.2 R)) = F.ev z.1.1 * F.ev z.1.2 * (K.ev R z.1.1 z.2 * K.ev R z.1.2 z.2 * (gs (α + α + w) z.2 R * gs (-α) z.2 R * gs (-α) z.2 R)) -/ ring
  refine (HI.sw ⟨I, (integral_prod _ I).trans (Eq.trans ?_ j.2)⟩).cg fun y => ?_
  --> ⊢ ∫ (x : Space × Space) (y : Space), F.ev (x, y).1.1 * F.ev (x, y).1.2 * (K.ev R (x, y).1.1 (x, y).2 * K.ev R (x, y).2 (x, y).1.2 * gs w (x, y).2 R) = ∫ (x : Space × Space), (fun z => F.ev z.1 * F.ev z.2 * ((K.cp K w).ev R z.1 z.2 * gs 0 z.2 R)) x
  · congr 1; funext z; dsimp only; rw [integral_const_mul, (c R _ _).2]; /-> z : Space × Space  ⊢ F.ev z.1 * F.ev z.2 * (K.cp K w).ev R z.1 z.2 = F.ev z.1 * F.ev z.2 * ((K.cp K w).ev R z.1 z.2 * gs 0 z.2 R) -/ simp [gs]
  --> y : Space
  --> ⊢ … = ∫ (x : Space × Space), F.ev (x, y).1.1 * F.ev (x, y).1.2 * (K.ev R (x, y).1.1 (x, y).2 * K.ev R (x, y).2 (x, y).1.2 * gs w (x, y).2 R)
  · rw [ip, ← integral_prod_mul, ← integral_const_mul]; congr 1; funext z; simp only [s y]; /-> z : Space × Space  ⊢ gs w y R * (F.ev z.1 * K.ev R z.1 y * (F.ev z.2 * K.ev R z.2 y)) = F.ev z.1 * F.ev z.2 * (K.ev R z.1 y * K.ev R z.2 y * gs w y R) -/ ring
end KL
lemma hKB (K : GS) (d) (h : ∀ t, 0 < K.a t) {f g : Fn} (hf : Integrable f) (hg : Integrable g) :
    HI (fun z : Space × Space => f z.1 * (g z.2 * K.ev z.1 z.2)) (K.B d f g - d * ip f g) := by
  have k t : HI (fun z : Space × Space => f z.1 * (g z.2 * gs (K.a t) z.1 z.2)) (Kf (K.a t) f g) :=
    ⟨by simp only [← mul_assoc]; exact int_gs (hf.mul_prod hg) (h t).le measurable_fst measurable_snd, rfl⟩
  refine (HI.lin K.n K.c k).cg (fun z => ?_) (by simp [GS.B])
  --> z : Space × Space
  --> ⊢ f z.1 * (g z.2 * K.ev z.1 z.2) = ∑ i ∈ range K.n, K.c i * (f z.1 * (g z.2 * gs (K.a i) z.1 z.2))
  simp only [GS.ev, mul_sum]; /-> ⊢ ∑ i ∈ range K.n, f z.1 * (g z.2 * (K.c i * gs (K.a i) z.1 z.2)) = … -/ exact sum_congr rfl fun t _ => by ring
lemma KB_eq (K : GS) (d) (h : ∀ t, 0 < K.a t) {f g u : Fn} (hf : Rapid f) (hg : Rapid g) (k : ∀ x, HI (fun y => g y * K.ev x y) (u x)) :
    K.B d f g = ip f u + d * ip f g := by
  have a := hKB K d h hf.integrable hg.integrable
  --> a : HI (fun z => f z.1 * (g z.2 * K.ev z.1 z.2)) (K.B d f g - d * ip f g)
  have b := (integral_prod _ a.1).symm.trans a.2
  --> b : ∫ (x : Space) (y : Space), f (x, y).1 * (g (x, y).2 * K.ev (x, y).1 (x, y).2) = K.B d f g - d * ip f g
  simp only [integral_const_mul, (k _).2] at b
  --> b : ∫ (x : Space), f x * u x = K.B d f g - d * ip f g
  exact eq_add_of_sub_eq b.symm
lemma GT_b : Bf GT := (GG_b 0).plus <| Bf.sum 190 _ fun k =>
  ⟨fun _ _ => mul_comm _ _, fun {f g u} hf hg _ => by simp only [ip_comm (ff _)]; rw [bf_ip.add hf hg (ff_r _)]; /-> ⊢ (ip f (ff (190 + k)) + ip g (ff (190 + k))) * ip u (ff (190 + k)) = ip f (ff (190 + k)) * ip u (ff (190 + k)) + ip g (ff (190 + k)) * ip u (ff (190 + k)) -/ ring,
    fun c f u => by simp only [ip_comm (ff _)]; rw [bf_ip.mul]; /-> ⊢ c * ip f (ff (190 + k)) * ip u (ff (190 + k)) = c * (ip f (ff (190 + k)) * ip u (ff (190 + k))) -/ ring⟩
end
end

-- Module Cnt
def Cnt.Facts : Prop :=
  (∀ «b» : ℕ, «b» < (Numerics.«c_n» (0 : ℕ)) → (∀ «k» : ℕ, «k» < (3 : ℕ) → (((Numerics.«cX» «b» «k» (0 : ℕ)) < (Numerics.«cX» «b» «k» (1 : ℕ))) ∧ (((Numerics.«cL» «b») / (Numerics.«pp» (5 : ℕ))) ≤ ((Real.pi / ((Numerics.«cX» «b» «k» (1 : ℕ)) - (Numerics.«cX» «b» «k» (0 : … (the rest restates the numerics in Lean)
section
noncomputable section
open QM Numerics Finset
lemma cPhi_d {a} (ha : 0 < a) (t) : HasDerivAt (cPhi a) (Real.exp (-a * t ^ 2)) t := by
  have c : Continuous fun t : ℝ => Real.exp (-t ^ 2) := by fun_prop
  have := ((((c.integral_hasStrictDerivAt 0 (√a * t)).hasDerivAt.comp t ((hasDerivAt_id' t).const_mul √a)).const_mul (2 / √Real.pi)).const_mul (√Real.pi / (2 * √a)))
  refine this.congr_deriv ?_
  have := Real.sqrt_pos.2 ha; have := Real.sqrt_pos.2 Real.pi_pos
  rw [mul_pow, Real.sq_sqrt ha.le, neg_mul]; field_simp
lemma cPsi_d {a} (ha : 0 < a) (t) : HasDerivAt (cPsi a) (cPhi a t) t := by
  refine (((hasDerivAt_id' t).mul (cPhi_d ha t)).add (((hasDerivAt_pow 2 t).const_mul (-a)).exp.div_const (2 * a))).congr_deriv ?_
  generalize Real.exp _ = e
  norm_num; field_simp; ring
lemma cG_d {A} (h : 0 < A) (B C n t) : HasDerivAt (cG n A B C) (P1.ev ⟨n, A, B, C⟩ t) t := by
  induction n using Nat.strong_induction_on with | _ n ih =>
  --> ih : ∀ m < n, HasDerivAt (cG m A B C) ({ n := m, A := A, B := B, C := C }.ev t) t
  cases n with
  | zero =>
    --> ih : ∀ m < 0, HasDerivAt (cG m A B C) ({ n := m, A := A, B := B, C := C }.ev t) t
    --> ⊢ HasDerivAt (cG 0 A B C) ({ n := 0, A := A, B := B, C := C }.ev t) t
    have e : cG 0 A B C = fun t => Real.exp (B * B / A - C) * cPhi A (t - B / A) := by funext t; rw [cG, cF]; simp
    rw [e]
    --> ⊢ HasDerivAt (fun t => Real.exp (B * B / A - C) * cPhi A (t - B / A)) … t
    refine (((cPhi_d h (t - B / A)).comp_sub_const t (B / A)).const_mul _).congr_deriv ?_
    --> ⊢ Real.exp (B * B / A - C) * Real.exp (-A * (t - B / A) ^ 2) = { n := 0, A := A, B := B, C := C }.ev t
    simp only [P1.ev, pow_zero, one_mul, ← Real.exp_add]; congr 1; field_simp; /-> ⊢ B ^ 2 - A * C + -(A * t - B) ^ 2 = A * (t * (-(A * t) + B * 2) - C) -/ ring
  | succ n =>
    --> ih : ∀ m < n + 1, HasDerivAt (cG m A B C) ({ n := m, A := A, B := B, C := C }.ev t) t
    --> ⊢ HasDerivAt (cG (n + 1) A B C) ({ n := n + 1, A := A, B := B, C := C }.ev t) t
    have e : cG (n + 1) A B C = fun t => (n * cG (n - 1) A B C t + 2 * B * cG n A B C t - P1.ev ⟨n, A, B, C⟩ t) / (2 * A) := by
      funext t; rw [cG, cF]; simp [cG, P1.ev]
    rw [e]
    --> ⊢ HasDerivAt (fun t => (↑n * cG (n - 1) A B C t + 2 * B * cG n A B C t - { n := n, A := A, B := B, C := C }.ev t) / (2 * A)) … t
    refine (((((ih (n - 1) (by omega)).const_mul _).add ((ih n (by omega)).const_mul _)).sub (P1.hd1 _ t)).div_const _).congr_deriv ?_
    --> ⊢ (↑n * { n := n - 1, A := A, B := B, C := C }.ev t + 2 * B * … - { n := n, A := A, B := B, C := C }.d1 t) / (2 * A) = … t
    simp only [P1.d1, P1.w]; field_simp; /-> ⊢ … - (↑n * { n := n - 1, A := A, B := B, C := C }.ev t + 2 * B * { n := n, A := A, B := B, C := C }.ev t - 2 * A * …) = 2 * A * { n := n + 1, A := A, B := B, C := C }.ev t -/ ring
def ind (a b t : ℝ) : ℝ := if a ≤ t ∧ t < b then 1 else 0
def Ant (f F : ℝ → ℝ) := (∀ t, HasDerivAt F (f t) t) ∧ Continuous f
lemma hind {a b} (h : a ≤ b) {f F : ℝ → ℝ} (d : Ant f F) : HI (fun t => ind a b t * f t) (F b - F a) := by
  have e : (fun t => ind a b t * f t) = (Set.Ico a b).indicator f := by funext t; /-> t : ℝ  ⊢ ind a b t * f t = (Set.Ico a b).indicator f t -/ simp [ind, Set.indicator_apply]
  rw [e]
  --> ⊢ HI ((Set.Ico a b).indicator f) (F b - F a)
  refine ⟨(integrable_indicator_iff measurableSet_Ico).2 (d.2.integrableOn_Icc.mono_set Set.Ico_subset_Icc_self), ?_⟩
  --> ⊢ ∫ (x : ℝ), (Set.Ico a b).indicator f x = F b - F a
  rw [integral_indicator measurableSet_Ico, integral_Ico_eq_integral_Ioc, ← intervalIntegral.integral_of_le h,
    intervalIntegral.integral_eq_sub_of_hasDerivAt (fun t _ => d.1 t) (d.2.intervalIntegrable _ _)]
lemma antG (p : P1) (h : 0 < p.A) : Ant p.ev (cG p.n p.A p.B p.C) := ⟨cG_d h _ _ _, by unfold P1.ev; /-> ⊢ Continuous fun t => t ^ p.n * Real.exp (-p.A * t ^ 2 + 2 * p.B * t - p.C) -/ fun_prop⟩
lemma antV (p : P1) (h : 0 < p.A) {g} (hg : 0 < g) : Ant (fun t => p.cv g (·.ev t)) (cV p.n p.A p.B p.C g) :=
  ⟨fun t => by unfold cV P1.cv; exact HasDerivAt.fun_sum fun k _ => (cG_d (by positivity) _ _ _ _).const_mul _, by simp only [P1.cv, P1.ev]; /-> ⊢ Continuous fun t => ∑ k ∈ range (p.n + 1), ↑(p.n.choose k) * (g * (1 / (p.A + g))) ^ k * { n := p.n - k, A := p.A + g, B := p.B, C := p.C }.I * (t ^ k * Real.exp (-(g * (1 / (p.A + g)) * p.A) * t ^ 2 + 2 * (g * (1 / (p.A + g)) * p.B) * t - 0)) -/ fun_prop⟩
def bx (b : ℕ) : Fn := sep (ind (cX b 0 0) (cX b 0 1)) (ind (cX b 1 0) (cX b 1 1)) (ind (cX b 2 0) (cX b 2 1))
def cord (x : Space) (k : ℕ) : ℝ := x (Fin.ofNat 3 k)
def inb (X : ℕ → ℕ → ℝ) (x : Space) := ∀ k < 3, X k 0 ≤ cord x k ∧ cord x k < X k 1
lemma inb_iff (X x) : inb X x ↔ x ∈ cuboid (fun k => X k 0) (fun k => X k 1) := by
  have e (k : Fin 3) : cord x k = x k := by fin_cases k <;> rfl
  have : inb X x ↔ ∀ k : Fin 3, X k 0 ≤ x k ∧ x k < X k 1 := by
    simp only [← e]; /-> ⊢ inb X x ↔ ∀ (k : Fin 3), X (↑k) 0 ≤ cord x ↑k ∧ cord x ↑k < X (↑k) 1 -/ exact ⟨fun h k => h k k.2, fun h k hk => h ⟨k, hk⟩⟩
  rw [this]; /-> ⊢ (∀ (k : Fin 3), X (↑k) 0 ≤ x.ofLp k ∧ x.ofLp k < X (↑k) 1) ↔ x ∈ cuboid (fun k => X (↑k) 0) fun k => X (↑k) 1 -/ simp [cuboid]
lemma bx_1 {b x} (h : inb (cX b) x) : bx b x = 1 := by
  have e k (hk : k < 3) : ind (cX b k 0) (cX b k 1) (cord x k) = 1 := if_pos (h k hk)
  change ind _ _ (cord x 0) * ind _ _ (cord x 1) * ind _ _ (cord x 2) = 1
  --> ⊢ ind (cX b 0 0) (cX b 0 1) (cord x 0) * ind (cX b 1 0) (cX b 1 1) (cord x 1) * ind (cX b 2 0) (cX b 2 1) (cord x 2) = 1
  simp [e]
lemma bx_0 {b x} (h : ¬inb (cX b) x) : bx b x = 0 := by
  obtain ⟨k, hk, e⟩ := not_forall₂.1 h
  --> k : ℕ;  hk : k < 3;  e : ¬(cX b k 0 ≤ cord x k ∧ cord x k < cX b k 1)
  have e : ind (cX b k 0) (cX b k 1) (cord x k) = 0 := if_neg e
  change ind _ _ (cord x 0) * ind _ _ (cord x 1) * ind _ _ (cord x 2) = 0
  --> ⊢ ind (cX b 0 0) (cX b 0 1) (cord x 0) * ind (cX b 1 0) (cX b 1 1) (cord x 1) * ind (cX b 2 0) (cX b 2 1) (cord x 2) = 0
  interval_cases k <;> simp [e]
lemma bx_p (b x) : 0 ≤ bx b x := by by_cases h : inb (cX b) x <;> simp [bx_0, bx_1, h]
@[fun_prop] lemma bx_r (b) : Rapid (bx b) := by
  let p (k : ℕ) : P1 := ⟨0, 1, (cX b k 0 + cX b k 1) / 2, cX b k 0 * cX b k 1⟩
  have m a b : Measurable (ind a b) := Measurable.ite measurableSet_Ico measurable_const measurable_const
  have e k t (h : cX b k 0 ≤ t ∧ t < cX b k 1) : 1 ≤ (p k).ev t := by
    simp only [p, P1.ev, pow_zero, one_mul]; /-> ⊢ 1 ≤ Real.exp (-1 * t ^ 2 + 2 * ((cX b k 0 + cX b k 1) / 2) * t - cX b k 0 * cX b k 1) -/ exact Real.one_le_exp (by nlinarith)
  refine (P3.Gt.trial (p := ⟨p 0, p 1, p 2⟩) ⟨one_pos, one_pos, one_pos⟩).rapid.mono (by unfold bx sep; fun_prop) fun x => ?_
  --> x : Space  ⊢ |bx b x| ≤ { x := p 0, y := p 1, z := p 2 }.ev x
  by_cases h : inb (cX b) x
  --> h : inb (cX b) x
  · rw [bx_1 h, abs_one]
    --> ⊢ 1 ≤ { x := p 0, y := p 1, z := p 2 }.ev x
    exact one_le_mul_of_one_le_of_one_le (one_le_mul_of_one_le_of_one_le (e 0 _ (h 0 (by omega))) (e 1 _ (h 1 (by omega)))) (e 2 _ (h 2 (by omega)))
  --> h : ¬inb (cX b) x
  · rw [bx_0 h, abs_zero]; simp only [P3.ev, sep, p, P1.ev, pow_zero]; /-> ⊢ 0 ≤ 1 * Real.exp (-1 * x.ofLp 0 ^ 2 + 2 * ((cX b 0 0 + cX b 0 1) / 2) * x.ofLp 0 - cX b 0 0 * cX b 0 1) * (1 * Real.exp (-1 * x.ofLp 1 ^ 2 + 2 * ((cX b 1 0 + cX b 1 1) / 2) * x.ofLp 1 - cX b 1 0 * cX b 1 1)) * (1 * Real.exp (-1 * x.ofLp 2 ^ 2 + 2 * ((cX b 2 0 + cX b 2 1) / 2) * x.ofLp 2 - cX b 2 0 * cX b 2 1)) -/ positivity
lemma gG_eq (a b j) : GG j (ff a) (ff b) = gG a b j := GS.cc _ _ (KK_p j) (fm_g 0 a) (fm_g 0 b)
lemma aff_le (c a : ℝ) {u v s : ℝ} (h : u ≤ s) (k : s ≤ v) : t_al c a (t_be c a u v) u v + t_be c a u v * s ≤ c * Real.exp (-a * s) := by
  unfold t_al; split_ifs with p
  --> p : 0 ≤ c
  --> ⊢ c * Real.exp (-a * ((u + v) / 2)) * (1 + a * ((u + v) / 2)) + t_be c a u v * s ≤ c * Real.exp (-a * s)
  · rw [t_be, if_pos p]; generalize (u + v) / 2 = m
    --> m : ℝ  ⊢ c * Real.exp (-a * m) * (1 + a * m) + -a * c * Real.exp (-a * m) * s ≤ c * Real.exp (-a * s)
    have := mul_le_mul_of_nonneg_left (Real.add_one_le_exp (-a * s + a * m)) (Real.exp_pos (-a * m)).le
    --> this : Real.exp (-a * m) * (-a * s + a * m + 1) ≤ Real.exp (-a * m) * Real.exp (-a * s + a * m)
    rw [← Real.exp_add, show -a * m + (-a * s + a * m) = -a * s by ring] at this
    --> this : Real.exp (-a * m) * (-a * s + a * m + 1) ≤ Real.exp (-a * s)
    nlinarith
  --> p : ¬0 ≤ c
  --> ⊢ min (c * Real.exp (-a * u) - t_be c a u v * u) (c * Real.exp (-a * v) - t_be c a u v * v) + t_be c a u v * s ≤ c * Real.exp (-a * s)
  · generalize t_be c a u v = b
    --> b : ℝ
    --> ⊢ min (c * Real.exp (-a * u) - b * u) (c * Real.exp (-a * v) - b * v) + b * s ≤ c * Real.exp (-a * s)
    obtain ⟨x, y, hx, hy, e, rfl⟩ := Icc_subset_segment (𝕜 := ℝ) ⟨h, k⟩
    --> x y : ℝ;  hx : 0 ≤ x;  hy : 0 ≤ y;  e : x + y = 1;  h : u ≤ x • u + y • v;  k : x • u + y • v ≤ v
    --> ⊢ … + b * (x • u + y • v) ≤ c * Real.exp (-a * (x • u + y • v))
    have := convexOn_exp.2 (Set.mem_univ (-a * u)) (Set.mem_univ (-a * v)) hx hy e
    --> this : Real.exp (x • (-a * u) + y • (-a * v)) ≤ x • Real.exp (-a * u) + y • Real.exp (-a * v)
    simp only [smul_eq_mul] at this ⊢
    --> this : Real.exp (x * (-a * u) + y * (-a * v)) ≤ x * Real.exp (-a * u) + y * Real.exp (-a * v)
    --> ⊢ … + b * (x * u + y * v) ≤ c * Real.exp (-a * (x * u + y * v))
    rw [show x * (-a * u) + y * (-a * v) = -a * (x * u + y * v) by ring] at this
    --> this : Real.exp (-a * (x * u + y * v)) ≤ x * Real.exp (-a * u) + y * Real.exp (-a * v)
    have A := mul_le_mul_of_nonneg_left (min_le_left (c * Real.exp (-a * u) - b * u) (c * Real.exp (-a * v) - b * v)) hx
    --> A : x * min (c * Real.exp (-a * u) - b * u) (c * Real.exp (-a * v) - b * v) ≤ x * (c * Real.exp (-a * u) - b * u)
    have B := mul_le_mul_of_nonneg_left (min_le_right (c * Real.exp (-a * u) - b * u) (c * Real.exp (-a * v) - b * v)) hy
    --> B : y * min (c * Real.exp (-a * u) - b * u) (c * Real.exp (-a * v) - b * v) ≤ y * (c * Real.exp (-a * v) - b * v)
    have C := add_le_add A B
    --> C : x * min (c * Real.exp (-a * u) - b * u) (c * Real.exp (-a * v) - b * v) + y * min (c * Real.exp (-a * u) - b * u) (c * Real.exp (-a * v) - b * v) ≤ x * (c * Real.exp (-a * u) - b * u) + y * (c * Real.exp (-a * v) - b * v)
    rw [← add_mul, e] at C
    --> C : 1 * min (c * Real.exp (-a * u) - b * u) (c * Real.exp (-a * v) - b * v) ≤ x * (c * Real.exp (-a * u) - b * u) + y * (c * Real.exp (-a * v) - b * v)
    linarith [mul_le_mul_of_nonpos_left this (not_le.1 p).le]
lemma qua_le (n) (b R : ℕ → ℝ) {l u y : ℝ} (h : l ≤ y ∧ y < u) : t_q (∑ t ∈ range n, b t * ((l + u) / 2 - R t) ^ 2) (∑ t ∈ range n, b t * ((l + u) / 2 - R t))
    (∑ t ∈ range n, b t) ((u - l) / 2) ≤ ∑ t ∈ range n, b t * (y - R t) ^ 2 := by
  have e (Q D B : ℝ) : t_q Q D B ((u - l) / 2) ≤ Q + D * (2 * (y - (l + u) / 2)) + B * (y - (l + u) / 2) ^ 2 := by
    have a := mul_nonneg (sub_nonneg.2 h.1) (sub_nonneg.2 (neg_abs_le D))
    --> a : 0 ≤ (y - l) * (D - -|D|)
    have b := mul_nonneg (sub_nonneg.2 h.2.le) (sub_nonneg.2 (le_abs_self D))
    --> b : 0 ≤ (u - y) * (|D| - D)
    have c := mul_nonneg (sub_nonneg.2 (min_le_left B 0)) (sq_nonneg (y - (l + u) / 2))
    --> c : 0 ≤ (B - min B 0) * (y - (l + u) / 2) ^ 2
    have d := mul_nonneg (sub_nonneg.2 (min_le_right B 0)) (mul_nonneg (sub_nonneg.2 h.1) (sub_nonneg.2 h.2.le))
    --> d : 0 ≤ (0 - min B 0) * ((y - l) * (u - y))
    unfold t_q; /-> ⊢ Q - 2 * |D| * ((u - l) / 2) + min B 0 * ((u - l) / 2) * ((u - l) / 2) ≤ … -/ linarith
  refine (e _ _ _).trans_eq ?_
  --> ⊢ ∑ t ∈ range n, b t * ((l + u) / 2 - R t) ^ 2 + … * (2 * (y - (l + u) / 2)) + (∑ t ∈ range n, b t) * (y - (l + u) / 2) ^ 2 = ∑ t ∈ range n, b t * (y - R t) ^ 2
  simp only [sum_mul, ← sum_add_distrib]; /-> ⊢ ∑ x ∈ range n, (b x * ((l + u) / 2 - R x) ^ 2 + b x * ((l + u) / 2 - R x) * (2 * (y - (l + u) / 2)) + b x * (y - (l + u) / 2) ^ 2) = ∑ t ∈ range n, b t * (y - R t) ^ 2 -/ exact sum_congr rfl fun _ _ => by ring
lemma vv_cord (j) (f : ℝ) (x) : f * (vv j).ev x = ∑ t ∈ range (v_n j), f * vC j t * Real.exp (-vA j t * ∑ k ∈ range 3, (cord x k - nX (v_r j t % 6) k) ^ 2) := by
  have e c : ∑ k ∈ range 3, (cord x k - nX c k) ^ 2 = ‖x - nR c‖ ^ 2 := by
    simp [EuclideanSpace.norm_sq_eq, Fin.sum_univ_three, sum_range_succ, cord, nR]; /-> ⊢ (x.ofLp ↑1 - nX c 1) ^ 2 = (x.ofLp 1 - nX c 1) ^ 2 -/ rfl
  simp only [e]
  --> ⊢ f * (vv j).ev x = ∑ x_1 ∈ range (v_n j), f * vC j x_1 * Real.exp (-vA j x_1 * ‖x - nR (v_r j x_1 % 6)‖ ^ 2)
  simp only [Comb.ev, Comb.ap, vv, P3.ev_gau, gs, mul_sum, mul_assoc]
lemma lb_le {n x} (h : inb (t_x n) x) (j f) : t_lb n j f ≤ f * (vv j).ev x := by
  have a c : t_s0 n c ≤ ∑ k ∈ range 3, (cord x k - nX c k) ^ 2 := sum_le_sum fun k hk => by
    --> c k : ℕ;  hk : k ∈ range 3
    --> ⊢ max (max (t_x n k 0 - nX c k) (nX c k - t_x n k 1)) 0 ^ 2 ≤ (cord x k - nX c k) ^ 2
    have := h k (mem_range.1 hk)
    --> this : t_x n k 0 ≤ cord x k ∧ cord x k < t_x n k 1
    rw [← sq_abs (cord x k - nX c k)]
    --> ⊢ max (max (t_x n k 0 - nX c k) (nX c k - t_x n k 1)) 0 ^ 2 ≤ |cord x k - nX c k| ^ 2
    exact pow_le_pow_left₀ (le_max_right _ _) (max_le (max_le (by linarith [le_abs_self (cord x k - nX c k)]) (by linarith [neg_abs_le (cord x k - nX c k)])) (abs_nonneg _)) 2
  have b c : ∑ k ∈ range 3, (cord x k - nX c k) ^ 2 ≤ t_s1 n c := sum_le_sum fun k hk => by
    --> c k : ℕ;  hk : k ∈ range 3
    --> ⊢ (cord x k - nX c k) ^ 2 ≤ max (nX c k - t_x n k 0) (t_x n k 1 - nX c k) ^ 2
    have := h k (mem_range.1 hk)
    --> this : t_x n k 0 ≤ cord x k ∧ cord x k < t_x n k 1
    exact sq_le_sq' (neg_le.1 (le_max_of_le_left (by linarith))) (le_max_of_le_right (by linarith))
  rw [vv_cord]
  --> ⊢ t_lb n j f ≤ ∑ t ∈ range (v_n j), f * vC j t * Real.exp (-vA j t * ∑ k ∈ range 3, (cord x k - nX (v_r j t % 6) k) ^ 2)
  refine le_trans ?_ (sum_le_sum fun t _ => aff_le _ _ (a _) (b _))
  --> ⊢ t_lb n j f ≤ ∑ i ∈ range (v_n j), (t_al (f * vC j i) (vA j i) (t_be (f * vC j i) (vA j i) (t_s0 n (v_r j i % 6)) (t_s1 n (v_r j i % 6))) (t_s0 n (v_r j i % 6)) (t_s1 n (v_r j i % 6)) + t_be (f * vC j i) (vA j i) (t_s0 n (v_r j i % 6)) (t_s1 n (v_r j i % 6)) * ∑ k ∈ range 3, (cord x k - nX (v_r j i % 6) k) ^ 2)
  simp only [sum_add_distrib, mul_sum]
  --> ⊢ t_lb n j f ≤ ∑ x ∈ range (v_n j), t_al (f * vC j x) (vA j x) (t_be (f * vC j x) (vA j x) (t_s0 n (v_r j x % 6)) (t_s1 n (v_r j x % 6))) (t_s0 n (v_r j x % 6)) (t_s1 n (v_r j x % 6)) + ∑ x_1 ∈ range (v_n j), ∑ i ∈ range 3, t_be (f * vC j x_1) (vA j x_1) (t_s0 n (v_r j x_1 % 6)) (t_s1 n (v_r j x_1 % 6)) * (cord x i - nX (v_r j x_1 % 6) i) ^ 2
  rw [sum_comm]
  --> ⊢ t_lb n j f ≤ … + ∑ y ∈ range 3, ∑ x_1 ∈ range (v_n j), … * (cord x y - nX (v_r j x_1 % 6) y) ^ 2
  exact add_le_add le_rfl (sum_le_sum fun k hk => qua_le _ _ (fun t => nX (v_r j t % 6) k) (h k (mem_range.1 hk)))
variable (h : Cnt.Facts)
include h
lemma cover (x) : 0 ≤ (vv 0).ev x - 2 * (vv 1).ev x + par 6 + ∑ b ∈ range (c_n 0), cL b * bx b x := by
  have p b (_ : b ∈ range (c_n 0)) : 0 ≤ cL b * bx b x := mul_nonneg (pz_p _).le (bx_p b x)
  have P := sum_nonneg p
  --> P : 0 ≤ ∑ i ∈ range (c_n 0), cL i * bx i x
  by_cases r : inb (t_x (c_n 1)) x
  --> r : inb (t_x (c_n 1)) x
  · refine (?_ : ∀ n < c_n 1 + 1, inb (t_x n) x → _) _ (Nat.lt_succ_self _) r
    --> ⊢ ∀ n < c_n 1 + 1, inb (t_x n) x → …
    intro n
    --> n : ℕ
    --> ⊢ n < c_n 1 + 1 → inb (t_x n) x → 0 ≤ (vv 0).ev x - 2 * (vv 1).ev x + par 6 + ∑ b ∈ range (c_n 0), cL b * bx b x
    induction n using Nat.strong_induction_on with | _ n ih =>
    --> ih : ∀ m < n, m < c_n 1 + 1 → inb (t_x m) x → 0 ≤ (vv 0).ev x - 2 * (vv 1).ev x + par 6 + ∑ b ∈ range (c_n 0), cL b * bx b x
    intro hn i
    --> hn : n < c_n 1 + 1;  i : inb (t_x n) x
    have A := lb_le i 0 1; have B := lb_le i 1 (-2)
    --> A : t_lb n 0 1 ≤ 1 * (vv 0).ev x;  B : t_lb n 1 (-2) ≤ -2 * (vv 1).ev x
    obtain ⟨_, l, r, s, e⟩ | ⟨_, e⟩ | ⟨b, s, e⟩ := h.2.2.1 n hn
    --> left✝ : t_k n 0 < 3;  l : t_k n 1 < n;  r : t_k n 2 < n
    --> s : t_x (t_k n 2) (t_k n 0) 0 ≤ t_x (t_k n 1) (t_k n 0) 1
    --> e : ∀ k < 3, t_x (t_k n 1) k 0 ≤ t_x n k 0 ∧ t_x n k 1 ≤ t_x (t_k n 2) k 1 ∧ (k = t_k n 0 ∨ t_x (t_k n 2) k 0 ≤ t_x n k 0 ∧ t_x n k 1 ≤ t_x (t_k n 1) k 1)
    · by_cases c : cord x (t_k n 0) < t_x (t_k n 1) (t_k n 0) 1
      --> c : cord x (t_k n 0) < t_x (t_k n 1) (t_k n 0) 1
      · refine ih _ l (by omega) fun k hk => ?_
        --> k : ℕ;  hk : k < 3  ⊢ t_x (t_k n 1) k 0 ≤ cord x k ∧ cord x k < t_x (t_k n 1) k 1
        have := i k hk
        --> this : t_x n k 0 ≤ cord x k ∧ cord x k < t_x n k 1
        obtain ⟨a, b, rfl | d⟩ := e k hk <;> constructor <;> linarith
      --> c : ¬cord x (t_k n 0) < t_x (t_k n 1) (t_k n 0) 1
      · refine ih _ r (by omega) fun k hk => ?_
        --> k : ℕ;  hk : k < 3  ⊢ t_x (t_k n 2) k 0 ≤ cord x k ∧ cord x k < t_x (t_k n 2) k 1
        have := i k hk
        --> this : t_x n k 0 ≤ cord x k ∧ cord x k < t_x n k 1
        obtain ⟨a, b, rfl | d⟩ := e k hk <;> constructor <;> linarith
    --> left✝ : t_k n 0 = 3;  e : 0 ≤ t_v n
    · unfold t_v at e; /-> e : 0 ≤ t_lb n 0 1 + t_lb n 1 (-2) + par 6 -/ linarith
    --> b : t_k n 1 < c_n 0;  s : ∀ k < 3, cX (t_k n 1) k 0 ≤ t_x n k 0 ∧ t_x n k 1 ≤ cX (t_k n 1) k 1
    --> e : 0 ≤ t_v n + cL (t_k n 1)
    · have := single_le_sum p (mem_range.2 b)
      --> this : cL (t_k n 1) * bx (t_k n 1) x ≤ ∑ x_1 ∈ range (c_n 0), cL x_1 * bx x_1 x
      rw [bx_1 fun k hk => ⟨(s k hk).1.trans (i k hk).1, (i k hk).2.trans_le (s k hk).2⟩] at this
      --> this : cL (t_k n 1) * 1 ≤ ∑ x_1 ∈ range (c_n 0), cL x_1 * bx x_1 x
      unfold t_v at e; /-> e : 0 ≤ t_lb n 0 1 + t_lb n 1 (-2) + par 6 + cL (t_k n 1) -/ linarith
  --> r : ¬inb (t_x (c_n 1)) x
  · obtain ⟨k, hk, e⟩ := not_forall₂.1 r
    --> k : ℕ;  hk : k < 3;  e : ¬(t_x (c_n 1) k 0 ≤ cord x k ∧ cord x k < t_x (c_n 1) k 1)
    have o j f : t_o j f ≤ f * (vv j).ev x := by
      rw [vv_cord]; refine sum_le_sum fun t _ => ?_
      --> t : ℕ;  x✝ : t ∈ range (v_n j)
      --> ⊢ -|f * vC j t| * Real.exp (-vA j t * 4000000) ≤ f * vC j t * Real.exp (-vA j t * ∑ k ∈ range 3, (cord x k - nX (v_r j t % 6) k) ^ 2)
      refine le_trans (mul_le_mul_of_nonpos_left (Real.exp_le_exp.2 (mul_le_mul_of_nonpos_left ?_ (neg_nonpos.2 (pz_p _).le))) (neg_nonpos.2 (abs_nonneg _)))
        (mul_le_mul_of_nonneg_right (neg_abs_le _) (Real.exp_pos _).le)
      --> ⊢ 4000000 ≤ ∑ k ∈ range 3, (cord x k - nX (v_r j t % 6) k) ^ 2
      refine le_trans ?_ (single_le_sum (fun _ _ => sq_nonneg _) (mem_range.2 hk))
      --> ⊢ 4000000 ≤ (cord x k - nX (v_r j t % 6) k) ^ 2
      have := h.2.2.2.1.1 (v_r j t % 6) (by omega) k hk
      --> this : t_x (c_n 1) k 0 ≤ nX (v_r j t % 6) k - 2000 ∧ nX (v_r j t % 6) k + 2000 ≤ t_x (c_n 1) k 1
      by_contra c; /-> c : ¬4000000 ≤ (cord x k - nX (v_r j t % 6) k) ^ 2  ⊢ False -/ exact e ⟨by nlinarith, by nlinarith⟩
    linarith [o 0 1, o 1 (-2), h.2.2.2.1.2]
variable {a b : ℕ} (ha : a < c_n 0) (hb : b < c_n 0)
include hb
lemma hbx {f g k F G K : ℝ → ℝ} {u : Fn} (x : Ant f F) (y : Ant g G) (z : Ant k K) (e : ∀ x, u x = sep f g k x) :
    HI (fun x => bx b x * u x) ((F (cX b 0 1) - F (cX b 0 0)) * (G (cX b 1 1) - G (cX b 1 0)) * (K (cX b 2 1) - K (cX b 2 0))) :=
  (HI.sep (hind (h.1 b hb 0 (by omega)).1.le x) (hind (h.1 b hb 1 (by omega)).1.le y) (hind (h.1 b hb 2 (by omega)).1.le z)).cg fun x => by
    --> ⊢ bx b x * u x = sep (fun t => ind (cX b 0 0) (cX b 0 1) t * f t) (fun t => ind (cX b 1 0) (cX b 1 1) t * g t) (fun t => ind (cX b 2 0) (cX b 2 1) t * k t) x
    simp only [e, bx, sep]; /-> ⊢ ind (cX b 0 0) (cX b 0 1) (x.ofLp 0) * ind (cX b 1 0) (cX b 1 1) (x.ofLp 1) * ind (cX b 2 0) (cX b 2 1) (x.ofLp 2) * (f (x.ofLp 0) * g (x.ofLp 1) * k (x.ofLp 2)) = ind (cX b 0 0) (cX b 0 1) (x.ofLp 0) * f (x.ofLp 0) * (ind (cX b 1 0) (cX b 1 1) (x.ofLp 1) * g (x.ofLp 1)) * (ind (cX b 2 0) (cX b 2 1) (x.ofLp 2) * k (x.ofLp 2)) -/ ring
lemma cBF_eq (a) : GG 1 (bx b) (ff a) = cBF b a := by
  refine ((GG_b 1).rin _ _ (fun s => (fm_g 0 a s).trial.rapid) (bx_r b)).trans (sum_congr rfl fun s _ => congrArg _ ?_)
  --> s : ℕ;  x✝ : s ∈ range (f_n 0 a)  ⊢ GG 1 (bx b) ((fm 0 a).p s).ev = cBP b (fi 0 a s)
  have g := fm_g 0 a s
  --> g : ((fm 0 a).p s).Gt 0
  refine congrArg₂ _ (sum_congr rfl fun t _ => congrArg _ ?_) (congrArg _ (hbx h hb (antG _ g.1) (antG _ g.2.1) (antG _ g.2.2) fun _ => rfl).2)
  --> t : ℕ;  x✝ : t ∈ range (KK 1).n
  --> ⊢ Kf ((KK 1).a t) (bx b) ((fm 0 a).p s).ev = cTd0 b (fi 0 a s) t * cTd1 b (fi 0 a s) t * cTd2 b (fi 0 a s) t
  have p := KK_p 1 t
  --> p : 0 < (KK 1).a t
  exact (Kf_eq p.le (bx_r b) g.trial.rapid (P3.hcv (g.mono (neg_nonpos.2 p.le)))).trans (hbx h hb (antV _ g.1 p) (antV _ g.2.1 p) (antV _ g.2.2 p) fun _ => rfl).2
include ha in
lemma bx_dj (n : a ≠ b) {x} (i : inb (cX a) x) : bx b x = 0 := bx_0 fun j => by
  --> ⊢ False
  have e k (hk : k < 3) (e : c_d a b k = 1) : False := by have := i k hk; have := j k hk; /-> this✝ : cX a k 0 ≤ cord x k ∧ cord x k < cX a k 1;  this : cX b k 0 ≤ cord x k ∧ cord x k < cX b k 1 -/ rcases ite10 e with e | e <;> linarith
  obtain c | c | c | c := h.2.1 a ha b hb
  --> c : a = b
  exacts [n c, e 2 (by omega) c, e 1 (by omega) c, e 0 (by omega) c]
include ha in
lemma cBB_eq : GG 1 (bx a) (bx b) = cBB a b := by
  refine congrArg₂ _ (sum_congr rfl fun t _ => congrArg _ ?_) (congrArg _ ?_)
  --> t : ℕ;  x✝ : t ∈ range (KK 1).n
  --> ⊢ Kf ((KK 1).a t) (bx a) (bx b) = cSd0 a b t * cSd1 a b t * cSd2 a b t
  · have p : 0 < kA 1 t := pz_p _
    have A x : Ant (fun y => Real.exp (-kA 1 t * (x - y) ^ 2)) fun y => -cPhi (kA 1 t) (x - y) :=
      ⟨fun y => ((cPhi_d p (x - y)).comp_const_sub x y).neg.congr_deriv (neg_neg _), by fun_prop⟩
    have c : Continuous (cPhi (kA 1 t)) := continuous_iff_continuousAt.2 fun x => (cPhi_d p x).continuousAt
    have B k : Ant (fun x => -cPhi (kA 1 t) (x - cX b k 1) - -cPhi (kA 1 t) (x - cX b k 0)) fun x => cPsi (kA 1 t) (x - cX b k 0) - cPsi (kA 1 t) (x - cX b k 1) :=
      ⟨fun x => (((cPsi_d p _).comp_sub_const x _).sub ((cPsi_d p _).comp_sub_const x _)).congr_deriv (by ring), by fun_prop⟩
    exact (Kf_eq p.le (bx_r a) (bx_r b) fun x => hbx h hb (A (x 0)) (A (x 1)) (A (x 2)) fun y => by rw [gs_eq]; rfl).trans (hbx h ha (B 0) (B 1) (B 2) fun _ => rfl).2
  --> ⊢ ip (bx a) (bx b) = if a = b then cW a else 0
  · split_ifs with n
    --> n : a = b  ⊢ ip (bx a) (bx b) = cW a
    · subst n
      --> hb : a < c_n 0  ⊢ ip (bx a) (bx a) = cW a
      have A : Ant (fun _ => 1) id := ⟨hasDerivAt_id, continuous_const⟩
      --> A : Ant (fun x => 1) id
      exact (hbx h hb A A A fun _ => rfl).eq fun x => by by_cases i : inb (cX a) x <;> simp [bx_0, bx_1, i, sep]
    --> n : ¬a = b  ⊢ ip (bx a) (bx b) = 0
    · refine (integral_congr_ae (ae_of_all _ fun x => ?_)).trans (integral_zero _ _)
      --> x : Space  ⊢ bx a x * bx b x = 0
      by_cases i : inb (cX a) x
      --> i : inb (cX a) x
      exacts [by simp [bx_dj h ha hb n i], by simp [bx_0 i]]
lemma poin {q : Fn} (hq : Trial q) : 0 ≤ pp 5 * (∫ x, bx b x * gradSq q x) - cL b * (∫ x, bx b x * q x ^ 2) + cL b / cW b * ip (bx b) q ^ 2 := by
  have w : Weight (bx b) := by have := bx_r b; /-> this : Rapid (bx b) -/ fun_prop
  refine dens_le hq w w w (fun x y z => pp 5 * x - cL b * y + cL b / cW b * z ^ 2) (by fun_prop) fun q hq => ?_
  --> hq✝ : Trial q✝;  hq : Test q
  have e (f : Fn) : ∫ x in cuboid (fun k => cX b k 0) (fun k => cX b k 1), f x = ∫ x, bx b x * f x := by
    rw [← integral_indicator (by apply measurableSet_cuboid)]; congr 1; funext x
    --> x : Space  ⊢ (cuboid (fun k => cX b (↑k) 0) fun k => cX b (↑k) 1).indicator f x = bx b x * f x
    by_cases i : inb (cX b) x
    --> i : inb (cX b) x
    · rw [bx_1 i, Set.indicator_of_mem ((inb_iff _ _).1 i), one_mul]
    --> i : ¬inb (cX b) x
    · rw [bx_0 i, Set.indicator_of_notMem (mt (inb_iff _ _).2 i), zero_mul]
  have H (k : Fin 3) := h.1 b hb k k.2
  --> H : ∀ (k : Fin 3), cX b (↑k) 0 < cX b (↑k) 1 ∧ cL b / pp 5 ≤ (Real.pi / (cX b (↑k) 1 - cX b (↑k) 0)) ^ 2
  have := (expands_cosine_box (a := fun k => cX b k 0) (b := fun k => cX b k 1) (fun k => (H k).1) hq).le (E := cL b / pp 5) {0} fun m hm => by
    --> m : Fin 3 → ℕ;  hm : m ∉ {0}
    --> ⊢ cL b / pp 5 ≤ ∑ k, (↑(m k) * Real.pi / (cX b (↑k) 1 - cX b (↑k) 0)) ^ 2
    obtain ⟨k, hk⟩ := Function.ne_iff.1 (notMem_singleton.1 hm)
    --> k : Fin 3;  hk : m k ≠ 0 k
    refine (H k).2.trans (le_trans ?_ (single_le_sum (fun _ _ => sq_nonneg _) (mem_univ k)))
    --> ⊢ (Real.pi / (cX b (↑k) 1 - cX b (↑k) 0)) ^ 2 ≤ (↑(m k) * Real.pi / (cX b (↑k) 1 - cX b (↑k) 0)) ^ 2
    have := sub_pos.2 (H k).1
    --> this : 0 < cX b (↑k) 1 - cX b (↑k) 0
    gcongr; /-> ⊢ Real.pi ≤ ↑(m k) * Real.pi -/ exact le_mul_of_one_le_left Real.pi_pos.le (Nat.one_le_cast.2 (Nat.pos_of_ne_zero hk))
  --> this : (cL b / pp 5 * ∫ (x : Space) in cuboid (fun k => cX b (↑k) 0) fun k => cX b (↑k) 1, q x ^ 2) - ∑ m ∈ {0}, (cL b / pp 5 - ∑ k, (↑(m k) * Real.pi / (cX b (↑k) 1 - cX b (↑k) 0)) ^ 2) * (∫ (x : Space) in cuboid (fun k => cX b (↑k) 0) fun k => cX b (↑k) 1, (∏ k, cosineMode (cX b (↑k) 0) (cX b (↑k) 1) (m k) (x.ofLp k)) * q x) ^ 2 ≤ ∫ (x : Space) in cuboid (fun k => cX b (↑k) 0) fun k => cX b (↑k) 1, gradSq q x
  have c x : ∏ k : Fin 3, cosineMode (cX b k 0) (cX b k 1) 0 ((x : Space) k) = ∏ k : Fin 3, 1 / √(cX b k 1 - cX b k 0) := by simp [cosineMode]
  have d : (∏ k : Fin 3, 1 / √(cX b k 1 - cX b k 0)) ^ 2 = 1 / cW b := by
    rw [← prod_pow]; simp only [div_pow, Real.sq_sqrt (sub_pos.2 (H _).1).le]
    --> ⊢ ∏ x, 1 ^ 2 / (cX b (↑x) 1 - cX b (↑x) 0) = 1 / cW b
    simp only [one_pow, Fin.prod_univ_three, div_mul_div_comm, mul_one]; /-> ⊢ 1 / ((cX b (↑0) 1 - cX b (↑0) 0) * (cX b (↑1) 1 - cX b (↑1) 0) * (cX b (↑2) 1 - cX b (↑2) 0)) = 1 / cW b -/ rfl
  simp only [sum_singleton, Pi.zero_apply, c, integral_const_mul, mul_pow, d, Nat.cast_zero, zero_mul, zero_div] at this
  --> this : … - (cL b / pp 5 - ∑ x, 0 ^ 2) * (1 / cW b * (∫ (a : Space) in …, q a) ^ 2) ≤ …
  simp only [e, Fin.sum_univ_three] at this
  --> this : (cL b / pp 5 * ∫ (x : Space), bx b x * q x ^ 2) - (cL b / pp 5 - (0 ^ 2 + 0 ^ 2 + 0 ^ 2)) * (1 / cW b * (∫ (x : Space), bx b x * q x) ^ 2) ≤ ∫ (x : Space), bx b x * gradSq q x
  have p : 0 < pp 5 := pz_p _
  refine (mul_nonneg p.le (sub_nonneg.2 this)).trans_eq ?_
  --> ⊢ pp 5 * ((∫ (x : Space), bx b x * gradSq q x) - ((cL b / pp 5 * ∫ (x : Space), bx b x * q x ^ 2) - (cL b / pp 5 - (0 ^ 2 + 0 ^ 2 + 0 ^ 2)) * (1 / cW b * (∫ (x : Space), bx b x * q x) ^ 2))) = …
  unfold ip; field_simp; /-> ⊢ … - ((cL b * ∫ (x : Space), bx b x * q x ^ 2) - (cL b - pp 5 * 0 ^ 2 * (1 + 1 + 1)) * (∫ (x : Space), bx b x * q x) ^ 2 / cW b) = ((pp 5 * ∫ (x : Space), bx b x * gradSq q x) - …) + cL b * (∫ (x : Space), bx b x * q x) ^ 2 / cW b -/ ring
omit hb in
theorem count (H : ∀ r : ℝ, 0 < r → (KK 0).sy (pp 0) (r ^ 2) + (KK 1).sy (pp 1) (r ^ 2) ≤ (KK 0).sy (pp 0) (r ^ 2) * (KK 1).sy (pp 1) (r ^ 2) * ((par 2 - pp 5) * r ^ 2 + (par 3 - pp 4 - par 6)))
    (q g : Fn) (hq : Trial q) (hg : Rapid g) (o : ∀ a < 190, ip (ff a) q = 0) : pp 4 * ip q q ≤ QQ 2 q g := by
  obtain ⟨r, hr, r1, r2⟩ := (GG_b 1).defl (c_n 0) 190 (fun b => -(cL b / cW b * ip (bx b) q)) cd1 bx_r ff_r hq.rapid o
  --> r : Space → ℝ;  hr : Rapid r
  --> r1 : ip r q = ∑ a ∈ range (c_n 0), -(cL a / cW a * ip (bx a) q) * ip (bx a) q
  --> r2 : GG 1 r r = quad (c_n 0) (fun a b => GG 1 (bx a) (bx b) + ∑ k ∈ range 190, cd1 a k * (2 * GG 1 (bx b) (ff k) + ∑ l ∈ range 190, cd1 b l * GG 1 (ff k) (ff l))) fun b => -(cL b / cW b * ip (bx b) q)
  have F := four _ _ _ _ _ _ (KK_p 0) (KK_p 1) (KK_s 0) (KK_s 1) H hg hr hq
  --> F : 0 ≤ ((par 2 - pp 5) * ∫ (x : Space), gradSq q x) + (par 3 - pp 4 - par 6) * ip q q + 2 * (ip g q + ip r q) + (KK 0).B (pp 0) g g + (KK 1).B (pp 1) r r
  have r3 : GG 1 r r ≤ ∑ b ∈ range (c_n 0), cL b / cW b * ip (bx b) q ^ 2 := by
    refine (r2.trans ?_).trans_le ((quad_le h.2.2.2.2.1 fun b => -(cL b / cW b * ip (bx b) q)).trans_eq ?_)
    --> ⊢ (quad (c_n 0) (fun a b => GG 1 (bx a) (bx b) + ∑ k ∈ range 190, cd1 a k * (2 * GG 1 (bx b) (ff k) + ∑ l ∈ range 190, cd1 b l * GG 1 (ff k) (ff l))) fun b => -(cL b / cW b * ip (bx b) q)) = quad (c_n 0) (fun i j => cBB i j + ∑ k ∈ range 190, cd1 i k * cd2 j k) fun b => -(cL b / cW b * ip (bx b) q)
    · refine sum_congr rfl fun a ha => sum_congr rfl fun b hb => ?_
      --> a : ℕ;  ha : a ∈ range (c_n 0);  b : ℕ;  hb : b ∈ range (c_n 0)
      --> ⊢ (fun b => -(cL b / cW b * ip (bx b) q)) a * … a b * (fun b => -(cL b / cW b * ip (bx b) q)) b = (fun b => -(cL b / cW b * ip (bx b) q)) a * … a b * (fun b => -(cL b / cW b * ip (bx b) q)) b
      simp only [cBB_eq h (mem_range.1 ha) (mem_range.1 hb), cBF_eq h (mem_range.1 hb), gG_eq, cd2]
    --> ⊢ (quad (c_n 0) (fun i j => if i = j then cW i / cL i else 0) fun b => -(cL b / cW b * ip (bx b) q)) = …
    · rw [quad_diagonal]; refine sum_congr rfl fun b _ => ?_
      --> b : ℕ;  x✝ : b ∈ range (c_n 0)
      --> ⊢ cW b / cL b * (-(cL b / cW b * ip (bx b) q)) ^ 2 = cL b / cW b * ip (bx b) q ^ 2
      have : 0 < cL b := pz_p _
      by_cases w : cW b = 0
      --> w : cW b = 0
      · simp [w]
      --> w : ¬cW b = 0
      · field_simp
  have r4 : ip r q = -∑ b ∈ range (c_n 0), cL b / cW b * ip (bx b) q ^ 2 := by
    rw [r1, ← sum_neg_distrib]; /-> ⊢ ∑ a ∈ range (c_n 0), -(cL a / cW a * ip (bx a) q) * ip (bx a) q = ∑ x ∈ range (c_n 0), -(cL x / cW x * ip (bx x) q ^ 2) -/ exact sum_congr rfl fun _ _ => by ring
  have P := sum_nonneg fun b hb => poin h (mem_range.1 hb) hq
  --> P : 0 ≤ ∑ i ∈ range (c_n 0), (((pp 5 * ∫ (x : Space), bx i x * gradSq q x) - cL i * ∫ (x : Space), bx i x * q x ^ 2) + cL i / cW i * ip (bx i) q ^ 2)
  rw [sum_add_distrib, sum_sub_distrib, ← mul_sum] at P
  --> P : 0 ≤ ((pp 5 * ∑ i ∈ range (c_n 0), ∫ (x : Space), bx i x * gradSq q x) - ∑ x ∈ range (c_n 0), cL x * ∫ (x_1 : Space), bx x x_1 * q x_1 ^ 2) + ∑ x ∈ range (c_n 0), cL x / cW x * ip (bx x) q ^ 2
  have i : HI (fun x => gradSq q x) _ := ⟨Decays.integrable (by fun_prop), rfl⟩
  --> i : HI (fun x => gradSq q x) (∫ (x : Space), (fun x => gradSq q x) x)
  have A := (HI.sum (s := range (c_n 0)) fun b _ => HI.of (f := fun x => bx b x * gradSq q x) (by fun_prop)).le i fun x => by
    --> x : Space  ⊢ ∑ i ∈ range (c_n 0), bx i x * gradSq q x ≤ gradSq q x
    rw [← sum_mul]; refine mul_le_of_le_one_left (by unfold gradSq; positivity) ?_
    --> ⊢ ∑ i ∈ range (c_n 0), bx i x ≤ 1
    by_cases e : ∃ a < c_n 0, inb (cX a) x
    --> e : ∃ a < c_n 0, inb (cX a) x
    · obtain ⟨a, ha, i⟩ := e
      --> a : ℕ;  ha : a < c_n 0;  i : inb (cX a) x
      rw [sum_eq_single_of_mem a (mem_range.2 ha) fun b hb n => bx_dj h ha (mem_range.1 hb) n.symm i, bx_1 i]
    --> e : ¬∃ a < c_n 0, inb (cX a) x
    · rw [sum_eq_zero fun b hb => bx_0 fun i => e ⟨b, mem_range.1 hb, i⟩]; /-> ⊢ 0 ≤ 1 -/ exact zero_le_one
  --> A : ∑ i ∈ range (c_n 0), ∫ (x : Space), bx i x * gradSq q x ≤ ∫ (x : Space), (fun x => gradSq q x) x
  have B := (((hQQ 2 (par 3) hq).add (HI.lin (c_n 0) cL fun b => HI.of (f := fun x => bx b x * q x ^ 2) (by fun_prop))).add ((hip hq hq).mul (par 6 - par 3))).nonneg fun x => by
    --> x : Space
    --> ⊢ 0 ≤ ((vv 0).ev x - 2 * (vv 1).ev x + par 3) * q x ^ 2 + ∑ i ∈ range (c_n 0), cL i * (bx i x * q x ^ 2) + (par 6 - par 3) * (q x * q x)
    simp only [← mul_assoc, ← sum_mul]; /-> ⊢ 0 ≤ … + (∑ i ∈ range (c_n 0), cL i * bx i x) * q x ^ 2 + (par 6 - par 3) * q x * q x -/ linarith [mul_nonneg (cover h x) (sq_nonneg (q x))]
  --> B : 0 ≤ ((∫ (x : Space), ((vv 0).ev x - 2 * (vv 1).ev x + par 3) * q x ^ 2) + ∑ i ∈ range (c_n 0), cL i * ∫ (x : Space), bx i x * q x ^ 2) + (par 6 - par 3) * ip q q
  have := mul_le_mul_of_nonneg_left A (show 0 < pp 5 from pz_p _).le
  --> this : pp 5 * ∑ i ∈ range (c_n 0), ∫ (x : Space), bx i x * gradSq q x ≤ pp 5 * ∫ (x : Space), (fun x => gradSq q x) x
  unfold QQ GG at *
  --> r2 : (KK 1).B (pp 1) r r = quad (c_n 0) (fun a b => (KK 1).B (pp 1) (bx a) (bx b) + ∑ k ∈ range 190, cd1 a k * (2 * (KK 1).B (pp 1) (bx b) (ff k) + ∑ l ∈ range 190, cd1 b l * (KK 1).B (pp 1) (ff k) (ff l))) …
  --> r3 : (KK 1).B (pp 1) r r ≤ ∑ b ∈ range (c_n 0), cL b / cW b * ip (bx b) q ^ 2
  --> ⊢ pp 4 * ip q q ≤ ((par 2 * ∫ (x : Space), gradSq q x) + ∫ (x : Space), ((vv 0).ev x - 2 * (vv 1).ev x + par 3) * q x ^ 2) + 2 * ip g q + (KK 0).B (pp 0) g g
  linarith
end
end

-- Module Baz
section
noncomputable section
open QM Numerics Finset
def PP : GS := ⟨18, b_c, bS⟩
def bwe (B : ℕ) (x : Space) := Real.exp (2 * b_l B * x 2 - b_o B)
def Om (A : ℕ) (z : Space × Space) := PP.ev z.1 z.2 * ∑ B ∈ range 3, bwe B z.1 / bwe A z.1 * (bwe B z.2 / bwe A z.2)
def bsh (A B : ℕ) (p : P3) : P3 := ⟨p.x, p.y, ⟨p.z.n, p.z.A, p.z.B + (b_l B - b_l A), p.z.C + (b_o B - b_o A)⟩⟩
lemma bsh_ev (A B p x) : (bsh A B p).ev x = p.ev x * (bwe B x / bwe A x) := by
  have : (bsh A B p).z.ev (x 2) = p.z.ev (x 2) * (bwe B x / bwe A x) := by
    simp only [bsh, P1.ev, bwe]; rw [mul_assoc _ (Real.exp _), ← Real.exp_sub, ← Real.exp_add]; congr 2; /-> ⊢ -p.z.A * x.ofLp 2 ^ 2 + 2 * (p.z.B + (b_l B - b_l A)) * x.ofLp 2 - (p.z.C + (b_o B - b_o A)) = -p.z.A * x.ofLp 2 ^ 2 + 2 * p.z.B * x.ofLp 2 - p.z.C + (2 * b_l B * x.ofLp 2 - b_o B - (2 * b_l A * x.ofLp 2 - b_o A)) -/ ring
  simp only [P3.ev, sep, this]; simp only [bsh]; /-> ⊢ p.x.ev (x.ofLp 0) * p.y.ev (x.ofLp 1) * (p.z.ev (x.ofLp 2) * (bwe B x / bwe A x)) = p.x.ev (x.ofLp 0) * p.y.ev (x.ofLp 1) * p.z.ev (x.ofLp 2) * (bwe B x / bwe A x) -/ ring
def bZ1 (A k : ℕ) (p q : P1) (g : ℝ) := bZ A k p.n p.A p.B p.C q.n q.A q.B q.C g
def OJ (A : ℕ) (g : ℝ) (p q : P3) := ∑ t ∈ range 18, b_c t * (bZ1 A 0 p.x q.x (g + bS t) * bZ1 A 1 p.y q.y (g + bS t) * bZ1 A 2 p.z q.z (g + bS t))
lemma hOJ (A g) {p q : P3} {a} (hp : p.Gt a) (hq : q.Gt a) (h0 : 0 ≤ a) (h : 2.42 ≤ a + 2 * g) :
    HI (fun z : Space × Space => p.ev z.1 * q.ev z.2 * gs g z.1 z.2 * Om A z) (OJ A g p q) := by
  have s t : -1.21 ≤ bS t := by unfold bS; /-> ⊢ -1.21 ≤ max (b_s t) (-1.21) -/ exact le_trans (by norm_num) (le_max_right _ _)
  refine (HI.lin 18 b_c fun t => HI.sum (s := range 3) fun B _ =>
    P3.hj (p := bsh A B p) (q := bsh A B q) (a := a) (g := g + bS t) hp hq h0 (by linarith [s t])).cg (fun z => ?_) ?_
  --> z : Space × Space
  --> ⊢ … = ∑ i ∈ range 18, b_c i * ∑ i_1 ∈ range 3, (bsh A i_1 p).ev z.1 * ((bsh A i_1 q).ev z.2 * gs (g + bS i) z.1 z.2)
  · rw [Om, GS.ev, sum_mul_sum]; simp only [mul_sum, bsh_ev, gs_add, PP]
    --> ⊢ ∑ x ∈ range 18, ∑ i ∈ range 3, p.ev z.1 * q.ev z.2 * gs g z.1 z.2 * (b_c x * gs (bS x) z.1 z.2 * (bwe i z.1 / bwe A z.1 * (bwe i z.2 / bwe A z.2))) = ∑ x ∈ range 18, ∑ i ∈ range 3, b_c x * (p.ev z.1 * (bwe i z.1 / bwe A z.1) * (q.ev z.2 * (bwe i z.2 / bwe A z.2) * (gs g z.1 z.2 * gs (bS x) z.1 z.2)))
    exact sum_congr rfl fun _ _ => sum_congr rfl fun _ _ => by ring
  --> ⊢ OJ A g p q = ∑ i ∈ range 18, b_c i * ∑ i_1 ∈ range 3, (bsh A i_1 p).J (bsh A i_1 q) (g + bS i)
  · simp only [P3.J, bsh, ← mul_sum]; /-> ⊢ OJ A g p q = ∑ x ∈ range 18, b_c x * (p.x.J q.x (g + bS x) * p.y.J q.y (g + bS x) * ∑ i ∈ range 3, { n := p.z.n, A := p.z.A, B := p.z.B + (b_l i - b_l A), C := p.z.C + (b_o i - b_o A) }.J { n := q.z.n, A := q.z.A, B := q.z.B + (b_l i - b_l A), C := q.z.C + (b_o i - b_o A) } (g + bS x)) -/ rfl
def bZf (A P : ℕ) : Space → Space → ℝ := if P < 465 then zt A P else EE A
lemma hbG (hF : Fam.Facts) {A} (hA : A < 3) (P Q) : HI (fun z : Space × Space => bZf A P z.1 z.2 * bZf A Q z.1 z.2 * Om A z) (bG P Q A) := by
  have g a := (ll_p hF hA a).1
  --> g : ∀ (a : ℕ), (ll A a).Gt 1.21
  have F a b c d : HI (fun z : Space × Space => (ll A a).ev z.1 * (ll A b).ev z.1 * ((ll A c).ev z.2 * (ll A d).ev z.2 * Om A z)) (bF A a b c d) := by
    have e : bF A a b c d = (ll A a).a2 (ll A b) fun p => (ll A c).a2 (ll A d) (OJ A 0 p) := by
      simp only [ll, fm_a2 hF (show A + 1 < 7 by omega)]; rfl
    rw [e]
    --> ⊢ HI … ((ll A a).a2 (ll A b) fun p => (ll A c).a2 (ll A d) (OJ A 0 p))
    refine Comb.h2 (X := Prod.fst) (c := 2.42) (g a) (g b) (by norm_num) fun p hp => ?_
    --> p : P3;  hp : p.Gt 2.42
    --> ⊢ HI (fun z => p.ev z.1 * ((ll A c).ev z.2 * (ll A d).ev z.2 * Om A z)) ((ll A c).a2 (ll A d) (OJ A 0 p))
    exact (Comb.h2 (X := Prod.snd) (c := 2.42) (F := fun z => p.ev z.1 * Om A z) (v := OJ A 0 p) (g c) (g d) (by norm_num) fun q hq =>
      (hOJ A 0 hp hq (by norm_num) (by norm_num)).cg fun z => by simp [gs]; ring).cg fun z => by ring
  have K a b : HI (fun z : Space × Space => (ll A a).ev z.1 * (ll A b).ev z.2 * (EE A z.1 z.2 * Om A z)) (bK (a % 30) (b % 30) A) := by
    refine Comb.bil (v := fun p q => ∑ u ∈ range 24, e_c A u * OJ A (xG A u) (p.mul (gau (xA A u) (nR A))) (q.mul (gau (xA A u) (nR A)))) (g a) (g b) fun p q hp hq => ?_
    --> p q : P3;  hp : p.Gt 1.21;  hq : q.Gt 1.21
    --> ⊢ HI (fun z => p.ev z.1 * q.ev z.2 * (EE A z.1 z.2 * Om A z)) (∑ u ∈ range 24, e_c A u * OJ A (xG A u) (p.mul (gau (xA A u) (nR A))) (q.mul (gau (xA A u) (nR A))))
    refine (HI.lin 24 (e_c A) fun u => hOJ A (xG A u) (hp.mg (xA A u) (nR A)) (hq.mg (xA A u) (nR A)) (by linarith [xA_ge A u]) (by linarith [xA_ge A u, xG_ge A u])).cg fun z => ?_
    --> z : Space × Space
    --> ⊢ … = ∑ i ∈ range 24, e_c A i * ((p.mul (gau (xA A i) (nR A))).ev z.1 * (q.mul (gau (xA A i) (nR A))).ev z.2 * gs (xG A i) z.1 z.2 * Om A z)
    simp only [EE, sum_mul, mul_sum, P3.ev_mul, P3.ev_gau]; /-> ⊢ ∑ i ∈ range 24, p.ev z.1 * q.ev z.2 * (e_c A i * (gs (xA A i) z.1 (nR A) * gs (xA A i) z.2 (nR A) * gs (xG A i) z.1 z.2) * Om A z) = ∑ x ∈ range 24, e_c A x * (p.ev z.1 * gs (xA A x) z.1 (nR A) * (q.ev z.2 * gs (xA A x) z.2 (nR A)) * gs (xG A x) z.1 z.2 * Om A z) -/ exact sum_congr rfl fun _ _ => by ring
  have M P : HI (fun z : Space × Space => zt A P z.1 z.2 * EE A z.1 z.2 * Om A z) (bM A P) :=
    ((K (pU P) (pV P)).add (K (pV P) (pU P))).cg fun z => by rw [zt]; /-> z : Space × Space  ⊢ ((ll A (pU P)).ev z.1 * (ll A (pV P)).ev z.2 + (ll A (pV P)).ev z.1 * (ll A (pU P)).ev z.2) * EE A z.1 z.2 * Om A z = (ll A (pU P)).ev z.1 * (ll A (pV P)).ev z.2 * (EE A z.1 z.2 * Om A z) + (ll A (pV P)).ev z.1 * (ll A (pU P)).ev z.2 * (EE A z.1 z.2 * Om A z) -/ ring
  unfold bZf bG; split_ifs
  --> h✝¹ : P < 465;  h✝ : Q < 465
  --> ⊢ HI (fun z => zt A P z.1 z.2 * zt A Q z.1 z.2 * Om A z) (bN A (pU P) (pV P) (pU Q) (pV Q))
  · exact ((((F (pU P) (pU Q) (pV P) (pV Q)).add (F (pU P) (pV Q) (pV P) (pU Q))).add (F (pV P) (pU Q) (pU P) (pV Q))).add (F (pV P) (pV Q) (pU P) (pU Q))).cg fun z => by simp only [zt]; /-> z : Space × Space  ⊢ (long) -/ ring
  --> h✝¹ : P < 465;  h✝ : ¬Q < 465  ⊢ HI (fun z => zt A P z.1 z.2 * EE A z.1 z.2 * Om A z) (bM A P)
  · exact M P
  --> h✝¹ : ¬P < 465;  h✝ : Q < 465  ⊢ HI (fun z => EE A z.1 z.2 * zt A Q z.1 z.2 * Om A z) (bM A Q)
  · exact (M Q).cg fun z => by ring
  --> h✝¹ : ¬P < 465;  h✝ : ¬Q < 465  ⊢ HI (fun z => EE A z.1 z.2 * EE A z.1 z.2 * Om A z) (bL A)
  · unfold EE bL; refine HI.bil 24 24 _ _ fun e f => ?_
    --> e f : ℕ
    --> ⊢ HI (fun x => gs (xA A e) x.1 (nR A) * gs (xA A e) x.2 (nR A) * gs (xG A e) x.1 x.2 * (gs (xA A f) x.1 (nR A) * gs (xA A f) x.2 (nR A) * gs (xG A f) x.1 x.2) * Om A x) (bL1 A (xA A e) (xA A f) (xG A e + xG A f))
    have p := (P3.gt_gau (show 0.4 < xA A e by linarith [xA_ge A e]) (nR A)).mg (xA A f) (nR A)
    --> p : ((gau (xA A e) (nR A)).mul (gau (xA A f) (nR A))).Gt (0.4 + xA A f)
    exact (hOJ A (xG A e + xG A f) p p (by linarith [xA_ge A f]) (by linarith [xA_ge A f, xG_ge A e, xG_ge A f])).cg fun z => by
      --> z : Space × Space
      --> ⊢ gs (xA A e) z.1 (nR A) * gs (xA A e) z.2 (nR A) * gs (xG A e) z.1 z.2 * (gs (xA A f) z.1 (nR A) * gs (xA A f) z.2 (nR A) * gs (xG A f) z.1 z.2) * Om A z = ((gau (xA A e) (nR A)).mul (gau (xA A f) (nR A))).ev z.1 * ((gau (xA A e) (nR A)).mul (gau (xA A f) (nR A))).ev z.2 * gs (xG A e + xG A f) z.1 z.2 * Om A z
      simp only [P3.ev_mul, P3.ev_gau, gs_add]; /-> ⊢ … = gs (xA A e) z.1 (nR A) * gs (xA A f) z.1 (nR A) * (gs (xA A e) z.2 (nR A) * gs (xA A f) z.2 (nR A)) * (gs (xG A e) z.1 z.2 * gs (xG A f) z.1 z.2) * Om A z -/ ring
lemma baz_pt (z : Space × Space) (hp : 0 < PP.ev z.1 z.2) (t : ℕ → ℝ) (V : ℝ) :
    ∑ A ∈ range 3, (2 * (t A * V) - t A * t A * Om A z) ≤ V * V / PP.ev z.1 z.2 := by
  obtain ⟨w, hw⟩ : ∃ w : ℕ → ℝ, ∀ B, bwe B z.1 * bwe B z.2 = w B := ⟨_, fun _ => rfl⟩
  have wp B : 0 < w B := by rw [← hw]; unfold bwe; /-> ⊢ 0 < Real.exp (2 * b_l B * z.1.ofLp 2 - b_o B) * Real.exp (2 * b_l B * z.2.ofLp 2 - b_o B) -/ positivity
  have sp : 0 < ∑ B ∈ range 3, w B := sum_pos (fun B _ => wp B) (by simp)
  simp only [Om, div_mul_div_comm, hw, ← sum_div]
  --> ⊢ ∑ x ∈ range 3, (2 * (t x * V) - t x * t x * (PP.ev z.1 z.2 * ((∑ i ∈ range 3, w i) / w x))) ≤ V * V / PP.ev z.1 z.2
  generalize PP.ev z.1 z.2 = p at *
  --> p : ℝ;  hp : 0 < p
  --> ⊢ ∑ x ∈ range 3, (2 * (t x * V) - t x * t x * (p * ((∑ i ∈ range 3, w i) / w x))) ≤ V * V / p
  rw [show V * V / p = ∑ A ∈ range 3, w A * (V * V / (p * ∑ B ∈ range 3, w B)) by rw [← sum_mul]; /-> ⊢ V * V / p = (∑ i ∈ range 3, w i) * (V * V / (p * ∑ B ∈ range 3, w B)) -/ field_simp]
  --> ⊢ … ≤ ∑ A ∈ range 3, w A * (V * V / (p * ∑ B ∈ range 3, w B))
  generalize ∑ B ∈ range 3, w B = s at *
  --> s : ℝ;  sp : 0 < s
  --> ⊢ ∑ x ∈ range 3, (2 * (t x * V) - t x * t x * (p * (s / w x))) ≤ ∑ A ∈ range 3, w A * (V * V / (p * s))
  refine sum_le_sum fun A _ => sub_nonneg.1 ?_
  --> A : ℕ;  x✝ : A ∈ range 3
  --> ⊢ 0 ≤ w A * (V * V / (p * s)) - (2 * (t A * V) - t A * t A * (p * (s / w A)))
  have := wp A
  --> this : 0 < w A
  exact le_of_le_of_eq (show 0 ≤ (w A * V - t A * p * s) ^ 2 / (w A * p * s) by positivity) (by field_simp; /-> ⊢ (w A * V - t A * p * s) ^ 2 = w A ^ 2 * V ^ 2 - t A * p * s * (w A * V * 2 - t A * p * s) -/ ring)
lemma baz_alg (A) (y x : ℕ → ℝ) (hx : ∀ P, x P = ∑ Q ∈ range 466, y Q * bX A P Q) (e : ℝ) :
    S2 466 (fun P Q => bW P Q A * (y P * y Q)) + 2 * (y 465 * e) =
    2 * ∑ P ∈ range 466, x P * (if P < 465 then 2 * y P else e - ∑ P ∈ range 465, e_C A P * (2 * y P)) - ∑ P ∈ range 466, x P * ∑ Q ∈ range 466, x Q * bG P Q A := by
  have l : x 465 = y 465 := by simp [hx, bX]
  have a : ∑ P ∈ range 466, x P * ∑ Q ∈ range 466, x Q * bG P Q A = S2 466 fun P Q => (∑ R ∈ range 466, bX A R P * bY R Q A) * (y P * y Q) := by
    have := quad_tr 466 466 (fun P Q => bG P Q A) (bX A) y
    --> this : (quad 466 (fun P Q => bG P Q A) fun a => ∑ k ∈ range 466, y k * bX A a k) = quad 466 (fun k l => ∑ a ∈ range 466, bX A a k * ∑ b ∈ range 466, bG a b A * bX A b l) y
    simp only [← hx, quad] at this
    --> this : ∑ x_1 ∈ range 466, ∑ x_2 ∈ range 466, x x_1 * bG x_1 x_2 A * x x_2 = ∑ x ∈ range 466, ∑ x_1 ∈ range 466, (y x * ∑ a ∈ range 466, bX A a x * ∑ b ∈ range 466, bG a b A * bX A b x_1) * y x_1
    refine Eq.trans ?_ (this.trans ?_)
    --> ⊢ … = ∑ x_1 ∈ range 466, ∑ x_2 ∈ range 466, x x_1 * bG x_1 x_2 A * x x_2
    · simp only [mul_sum]; /-> ⊢ ∑ x_1 ∈ range 466, ∑ i ∈ range 466, x x_1 * (x i * bG x_1 i A) = … -/ exact sum_congr rfl fun _ _ => sum_congr rfl fun _ _ => by ring
    --> ⊢ ∑ x ∈ range 466, ∑ x_1 ∈ range 466, (y x * ∑ a ∈ range 466, bX A a x * ∑ b ∈ range 466, bG a b A * bX A b x_1) * y x_1 = …
    · unfold S2 bY; /-> ⊢ … = ∑ a ∈ range 466, ∑ b ∈ range 466, (fun P Q => (∑ R ∈ range 466, bX A R P * ∑ R_1 ∈ range 466, bG R R_1 A * bX A R_1 Q) * (y P * y Q)) a b -/ exact sum_congr rfl fun _ _ => sum_congr rfl fun _ _ => by ring
  have b P : ∑ Q ∈ range 466, (if P < 465 then 4 * (bX A P Q - e_C A P * bX A 465 Q) else 0) * (y P * y Q) =
      if P < 465 then 2 * (x P * (2 * y P)) - 2 * x 465 * (e_C A P * (2 * y P)) else 0 := by
    split_ifs
    --> h✝ : P < 465  ⊢ ∑ x ∈ range 466, 4 * (bX A P x - e_C A P * bX A 465 x) * (y P * y x) = …
    · simp only [hx, sum_mul, mul_sum, ← sum_sub_distrib]; /-> ⊢ … = ∑ x ∈ range 466, (2 * (y x * bX A P x * (2 * y P)) - 2 * (y x * bX A 465 x) * (e_C A P * (2 * y P))) -/ exact sum_congr rfl fun _ _ => by ring
    --> h✝ : ¬P < 465  ⊢ ∑ x ∈ range 466, 0 * (y P * y x) = 0
    · simp
  have c (f g : ℕ → ℝ) : ∑ P ∈ range 466, (if P < 465 then f P else g P) = ∑ P ∈ range 465, f P + g 465 := by
    rw [sum_range_succ, if_neg (by omega), sum_congr rfl fun P h => if_pos (mem_range.1 h)]
  rw [a]; unfold bW S2
  --> ⊢ ∑ a ∈ range 466, ∑ b ∈ range 466, (fun P Q => ((if P < 465 then 4 * (bX A P Q - e_C A P * bX A 465 Q) else 0) - ∑ R ∈ range 466, bX A R P * bY R Q A) * (y P * y Q)) a b + 2 * (y 465 * e) = … - ∑ a ∈ range 466, ∑ b ∈ range 466, (fun P Q => (∑ R ∈ range 466, bX A R P * bY R Q A) * (y P * y Q)) a b
  simp only [sub_mul _ _ (y _ * y _), sum_sub_distrib, b, mul_ite, c]
  --> ⊢ ∑ x_1 ∈ range 465, 2 * (x x_1 * (2 * y x_1)) - ∑ x_1 ∈ range 465, 2 * x 465 * (e_C A x_1 * (2 * y x_1)) + 0 - ∑ x ∈ range 466, ∑ x_1 ∈ range 466, (∑ R ∈ range 466, bX A R x * bY R x_1 A) * (y x * y x_1) + 2 * (y 465 * e) = 2 * (∑ P ∈ range 465, x P * (2 * y P) + x 465 * (e - …)) - ∑ x ∈ range 466, ∑ x_1 ∈ range 466, (∑ R ∈ range 466, bX A R x * bY R x_1 A) * (y x * y x_1)
  simp only [← mul_sum, l]; /-> ⊢ 2 * ∑ i ∈ range 465, x i * (2 * y i) - 2 * y 465 * ∑ i ∈ range 465, e_C A i * (2 * y i) + 0 - … + 2 * (y 465 * e) = 2 * (∑ i ∈ range 465, x i * (2 * y i) + y 465 * (e - ∑ i ∈ range 465, e_C A i * (2 * y i))) - … -/ ring
theorem baz (hF : Fam.Facts) (hp : ∀ x y, 0 < PP.ev x y) (k : B2) (hk : ∀ z, k z = 1 / PP.ev z.1 z.2) {ψ : BN} (hb : Bose ψ) :
    ∑ A ∈ range 3, (S2 466 (fun P Q => bW P Q A * rd2 ψ (fb (42 * A + pU P)) (fb (42 * A + pV P)) (fb (42 * A + pU Q)) (fb (42 * A + pV Q))) +
      2 * cu ψ (chiB A) (fb (42 * A + 41))) ≤ pt2 ψ k := by
  refine bazley k chiB (fun A => fb (42 * A + 41)) 466 (fun A P Q => bW P Q A) (fun A P => fb (42 * A + pU P)) (fun A P => fb (42 * A + pV P)) hb fun v hv => ?_
  --> v : B2;  hv : ∀ (x y : Space), BF.fn v (x, y) = BF.fn v (y, x)
  --> ⊢ ∑ A ∈ range 3, ((S2 466 fun P Q => bW P Q A * (av2 (ten (fb (42 * A + pU P)) (fb (42 * A + pV P)) * v) * av2 (ten (fb (42 * A + pU Q)) (fb (42 * A + pV Q)) * v))) + 2 * (av2 (ten (fb (42 * A + 41)) (fb (42 * A + 41)) * v) * av2 (chiB A * v))) ≤ av2 (k * (v * v))
  obtain ⟨V, hV⟩ : ∃ V : Space × Space → ℝ, ∀ z, V z = rho z.1 * rho z.2 * v z := ⟨_, fun _ => rfl⟩
  obtain ⟨y, hy⟩ : ∃ y : ℕ → ℕ → ℝ, ∀ A P, av2 (ten (fb (42 * A + pU P)) (fb (42 * A + pV P)) * v) = y A P := ⟨_, fun _ _ => rfl⟩
  obtain ⟨x, hx⟩ : ∃ x : ℕ → ℕ → ℝ, ∀ A P, x A P = ∑ Q ∈ range 466, y A Q * bX A P Q := ⟨_, fun _ _ => rfl⟩
  have U := hF.2.2.1
  --> U : (∀ P < 465, p_u P % 42 < 30 ∧ p_v P % 42 < 30) ∧ p_u 465 = 41 ∧ p_v 465 = 41
  have l A : av2 (ten (fb (42 * A + 41)) (fb (42 * A + 41)) * v) = y A 465 := by rw [← hy, pU, pV, U.2.1, U.2.2]
  simp only [hy, l, fun A => baz_alg A (y A) (x A) (hx A)]
  --> ⊢ ∑ x_1 ∈ range 3, ((2 * ∑ P ∈ range 466, x x_1 P * if P < 465 then 2 * y x_1 P else av2 (chiB x_1 * v) - ∑ P ∈ range 465, e_C x_1 P * (2 * y x_1 P)) - ∑ P ∈ range 466, x x_1 P * ∑ Q ∈ range 466, x x_1 Q * bG P Q x_1) ≤ av2 (k * (v * v))
  have Z {A} (hA : A < 3) P (hP : P < 465) : HI (fun z : Space × Space => zt A P z.1 z.2 * V z) (2 * y A P) := by
    have u : pU P % 30 = pU P := Nat.mod_eq_of_lt (U.1 P hP).1
    have w : pV P % 30 = pV P := Nat.mod_eq_of_lt (U.1 P hP).2
    have a : HI (fun z : Space × Space => (ll A (pU P)).ev z.1 * (ll A (pV P)).ev z.2 * V z) (y A P) := (hav2 _).cg (fun z => by
      --> z : Space × Space
      --> ⊢ (ll A (pU P)).ev z.1 * (ll A (pV P)).ev z.2 * V z = rho z.1 * rho z.1 * (rho z.2 * rho z.2) * BF.fn (ten (fb (42 * A + pU P)) (fb (42 * A + pV P)) * v) z
      simp only [(ll_p hF hA _).2, u, w, BF.mul_fn, ten_fn, fb_fn, hV]; have := rho_n z.1; have := rho_n z.2; field_simp) (hy A P).symm
    have b : HI (fun z : Space × Space => (ll A (pU P)).ev z.2 * (ll A (pV P)).ev z.1 * V (z.2, z.1)) (y A P) :=
      ⟨a.1.swap, (integral_prod_swap (fun z : Space × Space => (ll A (pU P)).ev z.1 * (ll A (pV P)).ev z.2 * V z)).trans a.2⟩
    exact (a.add b).cg (fun z => by simp only [zt, hV, hv z.2 z.1]; ring) (two_mul _)
  have T {A} (hA : A < 3) P : HI (fun z : Space × Space => bZf A P z.1 z.2 * V z) (if P < 465 then 2 * y A P else av2 (chiB A * v) - ∑ P ∈ range 465, e_C A P * (2 * y A P)) := by
    unfold bZf; split_ifs with h
    --> h : P < 465  ⊢ HI (fun z => zt A P z.1 z.2 * V z) (2 * y A P)
    · exact Z hA P h
    --> h : ¬P < 465
    --> ⊢ HI (fun z => EE A z.1 z.2 * V z) (av2 (chiB A * v) - ∑ P ∈ range 465, e_C A P * (2 * y A P))
    refine ((hav2 (chiB A * v)).sub (HI.sum (s := range 465) fun P h => (Z hA P (mem_range.1 h)).mul (e_C A P))).cg fun z => ?_
    --> z : Space × Space
    --> ⊢ EE A z.1 z.2 * V z = rho z.1 * rho z.1 * (rho z.2 * rho z.2) * BF.fn (chiB A * v) z - ∑ i ∈ range 465, e_C A i * (zt A i z.1 z.2 * V z)
    simp only [BF.mul_fn, chi_fn, XX, ← mul_assoc, ← sum_mul, hV]; have := rho_n z.1; have := rho_n z.2; field_simp; /-> this✝ : rho z.1 ≠ 0;  this : rho z.2 ≠ 0  ⊢ EE A z.1 z.2 * BF.fn v z = BF.fn v z * (EE A z.1 z.2 + ∑ x ∈ range 465, e_C A x * zt A x z.1 z.2 - ∑ x ∈ range 465, e_C A x * zt A x z.1 z.2) -/ ring
  refine (HI.sum (s := range 3) fun A hA => ((HI.lin 466 (x A) (T (mem_range.1 hA))).mul 2).sub (HI.bil 466 466 (x A) (x A) (hbG hF (mem_range.1 hA)))).le (hav2 _) fun z => ?_
  --> z : Space × Space
  --> ⊢ ∑ i ∈ range 3, (2 * ∑ i_1 ∈ range 466, x i i_1 * (bZf i i_1 z.1 z.2 * V z) - ((∑ i_1 ∈ range 466, x i i_1 * bZf i i_1 z.1 z.2) * ∑ j ∈ range 466, x i j * bZf i j z.1 z.2) * Om i z) ≤ rho z.1 * rho z.1 * (rho z.2 * rho z.2) * BF.fn (k * (v * v)) z
  simp only [← mul_assoc (x _ _), ← sum_mul]
  --> ⊢ ∑ x_1 ∈ range 3, (2 * ((∑ i ∈ range 466, x x_1 i * bZf x_1 i z.1 z.2) * V z) - ((∑ i ∈ range 466, x x_1 i * bZf x_1 i z.1 z.2) * ∑ i ∈ range 466, x x_1 i * bZf x_1 i z.1 z.2) * Om x_1 z) ≤ …
  refine (baz_pt z (hp _ _) _ _).trans_eq ?_
  --> ⊢ V z * V z / PP.ev z.1 z.2 = rho z.1 * rho z.1 * (rho z.2 * rho z.2) * BF.fn (k * (v * v)) z
  simp only [BF.mul_fn, hk, hV]; /-> ⊢ rho z.1 * rho z.2 * BF.fn v z * (rho z.1 * rho z.2 * BF.fn v z) / PP.ev z.1 z.2 = … * (1 / PP.ev z.1 z.2 * (BF.fn v z * BF.fn v z)) -/ ring
end
end

-- Module Cusp
def Cusp.Facts : Prop :=
  (∀ «A» : ℕ, «A» < (3 : ℕ) → (((Numerics.«f_n» (0 : ℕ) (((42 : ℕ) * «A») + (31 : ℕ))) = (9 : ℕ)) ∧ (∀ «t» : ℕ, «t» < (9 : ℕ) → (((0.6 : ℝ) < (Numerics.«eA» (0 : ℕ) (2 : ℕ) (Numerics.«kFe» «A» (2 : ℕ) «t»))) ∧ (∀ «k» : ℕ, «k» < (3 : ℕ) → (((Numerics.«f_en» (0 : ℕ) «k» … (the rest restates the numerics in Lean)
section
noncomputable section
open QM Numerics Finset

lemma tr_lim {α} [NormedAddCommGroup α] [MeasureSpace α] [OpensMeasurableSpace α] {F : α → ℝ} (h : Integrable F) {G : ℕ → α → ℝ}
    (e : ∀ (n : ℕ) x, G n x = if ‖x‖ ≤ n then F x else 0) : Filter.Tendsto (fun n => ∫ x, G n x) Filter.atTop (nhds (∫ x, F x)) := by
  refine tendsto_integral_of_dominated_convergence (fun x => ‖F x‖) (fun n => ?_) h.norm (fun n => .of_forall fun x => ?_) (.of_forall fun x => ?_)
  --> n : ℕ  ⊢ AEStronglyMeasurable (G n) volume
  · have : G n = Set.indicator {x | ‖x‖ ≤ n} F := by ext x; /-> x : α  ⊢ G n x = {x | ‖x‖ ≤ ↑n}.indicator F x -/ simp [e, Set.indicator]
    rw [this]; /-> ⊢ AEStronglyMeasurable ({x | ‖x‖ ≤ ↑n}.indicator F) volume -/ exact h.1.indicator (measurableSet_le measurable_norm measurable_const)
  --> n : ℕ;  x : α  ⊢ ‖G n x‖ ≤ ‖F x‖
  · rw [e]; /-> ⊢ ‖if ‖x‖ ≤ ↑n then F x else 0‖ ≤ ‖F x‖ -/ split_ifs <;> simp
  --> x : α  ⊢ Filter.Tendsto (fun n => G n x) Filter.atTop (nhds (F x))
  · refine tendsto_atTop_of_eventually_const (i₀ := ⌈‖x‖⌉₊) fun n hn => ?_
    --> n : ℕ;  hn : n ≥ ⌈‖x‖⌉₊  ⊢ G n x = F x
    rw [e, if_pos (Nat.ceil_le.1 hn)]
lemma GT_ext {u : Fn} (hu : BM u) {c : ℝ} (H : ∀ g : Fn, Rapid g → c ≤ 2 * ip g u + GT g g) {g : Fn} (hb : BM g) (hi : Integrable g) : c ≤ 2 * ip g u + GT g g := by
  let t (n : ℕ) : Fn := fun x => if ‖x‖ ≤ n then g x else 0
  have r (n) : Rapid (t n) := by
    obtain ⟨m, C, hC⟩ := hb
    --> m : Measurable g;  C : ℝ;  hC : ∀ (x : Space), |g x| ≤ C
    refine ⟨Measurable.ite (measurableSet_le measurable_norm measurable_const) m measurable_const, fun k => ⟨(1 + n) ^ k * C, fun x => ?_⟩⟩
    --> k : ℕ;  x : Space  ⊢ (1 + ‖x‖) ^ k * |t n x| ≤ (1 + ↑n) ^ k * C
    have := (abs_nonneg _).trans (hC x)
    --> this : 0 ≤ C
    simp only [t]; split_ifs
    --> h✝ : ‖x‖ ≤ ↑n  ⊢ (1 + ‖x‖) ^ k * |g x| ≤ (1 + ↑n) ^ k * C
    · gcongr; /-> ⊢ |g x| ≤ C -/ exact hC x
    --> h✝ : ¬‖x‖ ≤ ↑n  ⊢ (1 + ‖x‖) ^ k * |0| ≤ (1 + ↑n) ^ k * C
    · simp; /-> ⊢ 0 ≤ (1 + ↑n) ^ k * C -/ positivity
  have a {v : Fn} (hv : BM v) : Filter.Tendsto (fun n => ip (t n) v) Filter.atTop (nhds (ip g v)) :=
    tr_lim (hv.ig hi) fun n x => by simp [t]
  have b : Filter.Tendsto (fun n => ip (t n) (t n)) Filter.atTop (nhds (ip g g)) :=
    tr_lim (hb.ig hi) fun n x => by simp only [t]; /-> n : ℕ;  x : Space  ⊢ ((if ‖x‖ ≤ ↑n then g x else 0) * if ‖x‖ ≤ ↑n then g x else 0) = if ‖x‖ ≤ ↑n then g x * g x else 0 -/ split_ifs <;> simp
  have k (j) : Filter.Tendsto (fun n => Kf ((KK 0).a j) (t n) (t n)) Filter.atTop (nhds (Kf ((KK 0).a j) g g)) := by
    refine tr_lim (α := Space × Space) ?_ fun n z => ?_
    --> ⊢ Integrable (fun z => g z.1 * (g z.2 * gs ((KK 0).a j) z.1 z.2)) volume
    · simpa only [mul_assoc] using! (bm_gs (KK_p 0 j).le measurable_fst measurable_snd).ig (hi.mul_prod hi)
    --> n : ℕ;  z : Space × Space
    --> ⊢ t n z.1 * (t n z.2 * gs ((KK 0).a j) z.1 z.2) = if ‖z‖ ≤ ↑n then g z.1 * (g z.2 * gs ((KK 0).a j) z.1 z.2) else 0
    · simp only [t, Prod.norm_def, max_le_iff]
      --> ⊢ (if ‖z.1‖ ≤ ↑n then g z.1 else 0) * ((if ‖z.2‖ ≤ ↑n then g z.2 else 0) * gs ((KK 0).a j) z.1 z.2) = if ‖z.1‖ ≤ ↑n ∧ ‖z.2‖ ≤ ↑n then … else 0
      by_cases p : ‖z.1‖ ≤ n <;> by_cases q : ‖z.2‖ ≤ n <;> simp [p, q]
  have a' (j) : Filter.Tendsto (fun n => ip (ff j) (t n)) Filter.atTop (nhds (ip (ff j) g)) := by
    simpa only [ip_comm (ff j)] using a (bm_tr (ff_t j))
  exact ge_of_tendsto' (((a hu).const_mul 2).add (((tendsto_finsetSum _ fun j _ => (k j).const_mul _).add (b.const_mul _)).add
    (tendsto_finsetSum _ fun j _ => ((a' (190 + j)).mul (a' (190 + j))).const_mul _))) fun n => H _ (r n)
lemma un_bm (g : B1) : BM (un g) := rho_b.mul g.bm
lemma un_ig (g : B1) : Integrable (un g) := g.bm.ig rho_i
lemma ex_GB : ∃ Z : GB, ∀ g, Z.B g g = GT (un g) (un g) := by
  have l (j) {p : Space × Space → Space} (hp : Measurable p) : BM fun z => ff j (p z) := by
    obtain ⟨m, C, hC⟩ := bm_tr (ff_t j); /-> m : Measurable (ff j);  C : ℝ;  hC : ∀ (x : Space), |ff j x| ≤ C -/ exact ⟨m.comp hp, C, fun _ => hC _⟩
  have b : BM fun z : Space × Space => (KK 0).ev z.1 z.2 + ∑ k ∈ range 190, 1 / pz (z_z k) * (ff (190 + k) z.1 * ff (190 + k) z.2) :=
    (bm_K _ fun t => (KK_p 0 t).le).add (bm_lin _ _ fun k => (l _ measurable_fst).mul (l _ measurable_snd))
  obtain ⟨K, hK⟩ := (fun f (b : BM f) => (⟨_, b.mk_fn⟩ : ∃ K : B2, ∀ z, K z = f z)) _ b
  --> K : B2
  --> hK : ∀ (z : Space × Space), BF.fn K z = (KK 0).ev z.1 z.2 + ∑ k ∈ range 190, 1 / pz (z_z k) * (ff (190 + k) z.1 * ff (190 + k) z.2)
  refine mkGB K (pp 0) (fun x y => ?_) _ (fun g => ?_) fun g => ?_
  --> x y : Space  ⊢ BF.fn K (x, y) = BF.fn K (y, x)
  · simp only [hK, GS.ev, gs_comm _ x y, mul_comm (ff _ x)]
  --> g : B1  ⊢ 0 ≤ GT (un g) (un g)
  · have := GT_ext (u := fun _ => 0) (BM.const 0) (c := 0) (fun g hg => ?_) (un_bm g) (un_ig g)
    --> this : 0 ≤ (2 * ip (un g) fun x => 0) + GT (un g) (un g)
    · simpa [ip] using this
    --> g : Space → ℝ;  hg : Rapid g  ⊢ 0 ≤ (2 * ip g fun x => 0) + GT g g
    · have : 0 ≤ GT g g := add_nonneg ((ft_B (KK 0) (pp 0) (KK_p 0) hg).nonneg fun w => mul_nonneg (KK_s 0 _).le (sq_nonneg _))
        (sum_nonneg fun k _ => mul_nonneg (one_div_pos.2 (pz_p _)).le (mul_self_nonneg _))
      simpa [ip] using this
  --> g : B1  ⊢ HI (fun z => un g z.1 * (un g z.2 * BF.fn K z)) (GT (un g) (un g) - pp 0 * av (g * g))
  · have m (j) : HI (fun z : Space × Space => (un g z.1 * ff j z.1) * (un g z.2 * ff j z.2)) (ip (ff j) (un g) * ip (ff j) (un g)) := by
      have i := (bm_tr (ff_t j)).ig (un_ig g)
      --> i : Integrable (fun x => un g x * ff j x) volume
      rw [ip_comm]; /-> ⊢ HI (fun z => un g z.1 * ff j z.1 * (un g z.2 * ff j z.2)) (ip (un g) (ff j) * ip (un g) (ff j)) -/ exact ⟨i.mul_prod i, integral_prod_mul (fun x => un g x * ff j x) (fun x => un g x * ff j x)⟩
    refine ((hKB (KK 0) (pp 0) (KK_p 0) (un_ig g) (un_ig g)).add (HI.lin 190 (fun k => 1 / pz (z_z k)) fun k => m (190 + k))).cg (fun z => ?_) ?_
    --> z : Space × Space
    --> ⊢ un g z.1 * (un g z.2 * BF.fn K z) = un g z.1 * (un g z.2 * (KK 0).ev z.1 z.2) + ∑ i ∈ range 190, 1 / pz (z_z i) * (un g z.1 * ff (190 + i) z.1 * (un g z.2 * ff (190 + i) z.2))
    · simp only [hK, mul_add, mul_sum]; congr 1; /-> ⊢ ∑ i ∈ range 190, un g z.1 * (un g z.2 * (1 / pz (z_z i) * (ff (190 + i) z.1 * ff (190 + i) z.2))) = … -/ exact sum_congr rfl fun _ _ => by ring
    --> ⊢ GT (un g) (un g) - pp 0 * av (g * g) = (KK 0).B (pp 0) (un g) (un g) - pp 0 * ip (un g) (un g) + ∑ i ∈ range 190, 1 / pz (z_z i) * (ip (ff (190 + i)) (un g) * ip (ff (190 + i)) (un g))
    · simp only [GT, GG, av_mul]; /-> ⊢ (KK 0).B (pp 0) (un g) (un g) + ∑ k ∈ range 190, 1 / pz (z_z k) * (ip (ff (190 + k)) (un g) * ip (ff (190 + k)) (un g)) - pp 0 * ip (un g) (un g) = … + ∑ k ∈ range 190, 1 / pz (z_z k) * (ip (ff (190 + k)) (un g) * ip (ff (190 + k)) (un g)) -/ ring

def KE (A : ℕ) : KL := ⟨kE_n A, kE_c A, kE_a A, kE_b A, kE_g A⟩
def KG (A : ℕ) : KL := ⟨kG_n A, kG_c A, kG_a A, kG_b A, kG_g A⟩
def KF (A : ℕ) : KL := ⟨kF_n A, kF_c A, kF_a A, kF_b A, kF_g A⟩
lemma KE_ok (A) : (KE A).Ok 0.401 0.401 := fun t => ⟨xA_ge A t, xA_ge A t, le_trans (by norm_num) (xG_ge A t)⟩
lemma KG_ok (A) : (KG A).Ok 0 0 := fun t => ⟨le_rfl, le_rfl, (KK_p 0 t).le⟩
lemma KF_ok (A) : (KF A).Ok 0 0 := fun _ => ⟨(pz_p _).le, le_rfl, le_rfl⟩
lemma KE_ev (A x y) : (KE A).ev (nR A) x y = EE A x y := rfl
lemma EE_sym (A x y) : EE A x y = EE A y x := sum_congr rfl fun _ _ => by rw [gs_comm _ x y]; /-> ⊢ e_c A x✝¹ * (gs (xA A x✝¹) x (nR A) * gs (xA A x✝¹) y (nR A) * gs (xG A x✝¹) y x) = e_c A x✝¹ * (gs (xA A x✝¹) y (nR A) * gs (xA A x✝¹) x (nR A) * gs (xG A x✝¹) y x) -/ ring
lemma gs_zer (x y) : gs 0 x y = 1 := by simp [gs]
lemma EE_rap (A y) : Rapid fun x => EE A x y := ((KE_ok A).trial (by norm_num) (nR A) y).rapid
lemma sum930 (F : ℕ → ℕ → ℕ → ℝ) : ∑ k ∈ range 930, F (k / 2) (mU k) (mV k) = ∑ P ∈ range 465, (F P (pU P) (pV P) + F P (pV P) (pU P)) :=
  (sum_range_div_mod 465 2 fun P j => F P (if j = 0 then pU P else pV P) (if j = 0 then pV P else pU P)).trans (sum_congr rfl fun _ _ => by simp [sum_range_succ])
lemma XX_lc (A x y) : XX A x y = EE A x y + lc 930 (fun k => e_C A (k / 2) * (ll A (mV k)).ev y) (fun k => (ll A (mU k)).ev) x := by
  refine congrArg (EE A x y + ·) ((sum930 fun P u v => e_C A P * (ll A v).ev y * (ll A u).ev x).trans (sum_congr rfl fun _ _ => ?_)).symm
  --> x✝ : x✝¹ ∈ range 465
  --> ⊢ e_C A x✝¹ * (ll A (pV x✝¹)).ev y * (ll A (pU x✝¹)).ev x + e_C A x✝¹ * (ll A (pU x✝¹)).ev y * (ll A (pV x✝¹)).ev x = e_C A x✝¹ * zt A x✝¹ x y
  rw [zt]; /-> ⊢ … = e_C A x✝¹ * ((ll A (pU x✝¹)).ev x * (ll A (pV x✝¹)).ev y + (ll A (pV x✝¹)).ev x * (ll A (pU x✝¹)).ev y) -/ ring
lemma GT_E (A y) {f : Fn} (hf : Rapid f) : GT f (fun x => EE A x y) = ip f (fun x => ((KG A).cp (KE A) 0).ev (nR A) x y) + pp 0 * ip f (fun x => EE A x y) +
    ∑ k ∈ range 190, 1 / pz (z_z k) * (ip (ff (190 + k)) f * ip (ff (190 + k)) fun x => EE A x y) := by
  rw [GT, GG, KB_eq (KK 0) (pp 0) (KK_p 0) hf (EE_rap A y) fun x => (((KG_ok A).cp (KE_ok A) 0 (by norm_num)).2 (nR A) x y).cg fun z => ?_]
  --> x z : Space  ⊢ EE A z y * (KK 0).ev x z = (KG A).ev (nR A) x z * (KE A).ev (nR A) z y * gs 0 z (nR A)
  have : (KG A).ev (nR A) x z = (KK 0).ev x z := by simp only [KL.ev, KG, kG_a, kG_b, gs_zer, one_mul]; /-> ⊢ ∑ t ∈ range (kG_n A), kG_c A t * gs (kG_g A t) x z = (KK 0).ev x z -/ rfl
  rw [this, KE_ev, gs_zer]; /-> ⊢ EE A z y * (KK 0).ev x z = (KK 0).ev x z * EE A z y * 1 -/ ring
lemma hT0 (A) : HI (fun y => gs (-bet) y (nR A) * GT (fun x => EE A x y) (fun x => EE A x y)) (mT0 A) := by
  have H := ((KG_ok A).cp (KE_ok A) 0 (by norm_num)).1
  --> H : ((KG A).cp (KE A) 0).Ok 0 0.401
  obtain ⟨I, hI⟩ := (KE_ok A).cp H 0 (by norm_num)
  --> I : ((KE A).cp ((KG A).cp (KE A) 0) 0).Ok 0.401 0.401
  --> hI : ∀ (R x z : Space), HI (fun y => (KE A).ev R x y * ((KG A).cp (KE A) 0).ev R y z * gs 0 y R) (((KE A).cp ((KG A).cp (KE A) 0) 0).ev R x z)
  obtain ⟨J, hJ⟩ := (KE_ok A).cp (KE_ok A) 0 (by norm_num)
  --> J : ((KE A).cp (KE A) 0).Ok 0.401 0.401
  --> hJ : ∀ (R x z : Space), HI (fun y => (KE A).ev R x y * (KE A).ev R y z * gs 0 y R) (((KE A).cp (KE A) 0).ev R x z)
  have w : (0 : ℝ) < 0.401 + 0.401 + -bet := by norm_num [bet]
  refine (((I.tr (nR A) _ w).add ((J.tr (nR A) _ w).mul (pp 0))).add (HI.lin 190 (fun k => 1 / pz (z_z k)) fun k =>
    (KE_ok A).sq (nR A) (-bet) (by norm_num) w (EE_sym A) (fm_g 0 (190 + k)))).cg (fun y => ?_) rfl
  --> y : Space
  --> ⊢ (gs (-bet) y (nR A) * …) = gs (-bet) y (nR A) * ((KE A).cp ((KG A).cp (KE A) 0) 0).ev (nR A) y y + pp 0 * (gs (-bet) y (nR A) * ((KE A).cp (KE A) 0).ev (nR A) y y) + ∑ i ∈ range 190, 1 / pz (z_z i) * (gs (-bet) y (nR A) * ((ip (fm 0 (190 + i)).ev fun x => (KE A).ev (nR A) x y) * ip (fm 0 (190 + i)).ev fun x => (KE A).ev (nR A) x y))
  rw [GT_E A y (EE_rap A y), ← (hI (nR A) y y).2, ← (hJ (nR A) y y).2, mul_add, mul_sum]
  simp only [KE_ev, gs_zer, mul_one, EE_sym A y]
  congr 1
  --> ⊢ gs (-bet) y (nR A) * ((ip (fun x => EE A x y) fun x => ((KG A).cp (KE A) 0).ev (nR A) x y) + pp 0 * ip (fun x => EE A x y) fun x => EE A x y) = (gs (-bet) y (nR A) * ∫ (x : Space), EE A x y * ((KG A).cp (KE A) 0).ev (nR A) x y) + pp 0 * (gs (-bet) y (nR A) * ∫ (x : Space), EE A x y * EE A x y)
  · simp only [ip]; /-> ⊢ gs (-bet) y (nR A) * ((∫ (x : Space), …) + pp 0 * ∫ (x : Space), EE A x y * EE A x y) = (gs (-bet) y (nR A) * ∫ (x : Space), EE A x y * ((KG A).cp (KE A) 0).ev (nR A) x y) + … -/ ring
  --> ⊢ ∑ i ∈ range 190, gs (-bet) y (nR A) * (1 / pz (z_z i) * ((ip (ff (190 + i)) fun x => EE A x y) * ip (ff (190 + i)) fun x => EE A x y)) = ∑ i ∈ range 190, 1 / pz (z_z i) * (gs (-bet) y (nR A) * ((ip (fm 0 (190 + i)).ev fun x => EE A x y) * ip (fm 0 (190 + i)).ev fun x => EE A x y))
  · exact sum_congr rfl fun _ _ => by simp only [ff]; /-> x✝ : x✝¹ ∈ range 190  ⊢ gs (-bet) y (nR A) * (1 / pz (z_z x✝¹) * ((ip (fm 0 (190 + x✝¹)).ev fun x => EE A x y) * ip (fm 0 (190 + x✝¹)).ev fun x => EE A x y)) = 1 / pz (z_z x✝¹) * (gs (-bet) y (nR A) * ((ip (fm 0 (190 + x✝¹)).ev fun x => EE A x y) * ip (fm 0 (190 + x✝¹)).ev fun x => EE A x y)) -/ ring
def PH (A : ℕ) : Comb := ⟨9, kF_c A, fun t => gau (kF_a A t) (nR A)⟩
def EP (A : ℕ) : Comb := ⟨kP_n A, kP_c A, fun t => gau (kP_a A t) (nR A)⟩
lemma PH_g (A) : (PH A).Gt 0 := fun _ => P3.gt_gau (pz_p _) _
lemma EP_g (A) : (EP A).Gt 0 := fun t => P3.gt_gau (lt_of_lt_of_le (by norm_num) (((KE_ok A).cp (KF_ok A) 0 (by norm_num)).1 t).1) _
lemma hEP (A x) : HI (fun y => XX A x y * (PH A).ev y) ((EP A).ev x + lc 930 (mC A) (fun k => (ll A (mU k)).ev) x) := by
  have a : HI (fun y => EE A x y * (PH A).ev y) ((EP A).ev x) := by
    refine (((KE_ok A).cp (KF_ok A) 0 (by norm_num)).2 (nR A) x 0).cg (fun y => ?_) ?_
    --> y : Space  ⊢ EE A x y * (PH A).ev y = (KE A).ev (nR A) x y * (KF A).ev (nR A) y 0 * gs 0 y (nR A)
    · rw [KE_ev]; /-> ⊢ EE A x y * (PH A).ev y = EE A x y * (KF A).ev (nR A) y 0 * gs 0 y (nR A) -/ simp only [KL.ev, KF, kF_b, kF_g, kF_n, gs_zer, mul_one, Comb.ev, Comb.ap, PH, P3.ev_gau]
    --> ⊢ (EP A).ev x = ((KE A).cp (KF A) 0).ev (nR A) x 0
    · simp only [Comb.ev, Comb.ap, KL.ev]
      --> ⊢ ∑ x_1 ∈ range (EP A).n, (EP A).c x_1 * ((EP A).p x_1).ev x = ∑ t ∈ range ((KE A).cp (KF A) 0).n, ((KE A).cp (KF A) 0).c t * (gs (((KE A).cp (KF A) 0).a t) x (nR A) * gs (((KE A).cp (KF A) 0).b t) 0 (nR A) * gs (((KE A).cp (KF A) 0).g t) x 0)
      refine sum_congr rfl fun t _ => ?_
      --> t : ℕ;  x✝ : t ∈ range ((KE A).cp (KF A) 0).n  ⊢ (EP A).c t * ((EP A).p t).ev x = …
      have b : ((KE A).cp (KF A) 0).b t = 0 := by simp [KL.cp, KF, kF_b, kF_g]
      have g : ((KE A).cp (KF A) 0).g t = 0 := by simp [KL.cp, KF, kF_g]
      simp only [b, g, gs_zer, mul_one, EP, P3.ev_gau]; /-> ⊢ kP_c A t * gs (kP_a A t) x (nR A) = ((KE A).cp (KF A) 0).c t * gs (((KE A).cp (KF A) 0).a t) x (nR A) -/ rfl
  have b (a) : HI (fun y => (ll A a).ev y * (PH A).ev y) (mF (a % 30) A) := Comb.hS (fm_g _ _) (PH_g A)
  refine (a.add (HI.sum (s := range 930) fun k _ => ((b (mV k)).mul (e_C A (k / 2))).mr ((ll A (mU k)).ev x))).cg (fun y => ?_) rfl
  --> y : Space
  --> ⊢ XX A x y * (PH A).ev y = EE A x y * (PH A).ev y + ∑ i ∈ range 930, e_C A (i / 2) * ((ll A (mV i)).ev y * (PH A).ev y) * (ll A (mU i)).ev x
  simp only [XX_lc, lc, add_mul, sum_mul]; congr 1; /-> ⊢ ∑ i ∈ range 930, e_C A (i / 2) * (ll A (mV i)).ev y * (ll A (mU i)).ev x * (PH A).ev y = … -/ exact sum_congr rfl fun _ _ => by ring
def gam (A : ℕ) : B1 := mkB fun y => gs bet y (nR A)
lemma gam_fn (A y) : gam A y = gs bet y (nR A) := (bm_gs (by norm_num [bet]) measurable_id measurable_const).mk_fn y

section
variable (hF : Fam.Facts) {A : ℕ} (hA : A < 3)
include hF hA
lemma mK_eq (a b) : GT (ll A a).ev (ll A b).ev = mK (a % 30) (b % 30) A := by
  simp only [(ll_p hF hA _).2, GT, gG_eq, gS_eq, mK]
lemma hmX (a b) : HI (fun y => (ll A b).ev y * gs (-bet) y (nR A) * GT (fun x => EE A x y) (ll A a).ev) (mX (a % 30) (b % 30) A) := by
  have H := ((KG_ok A).cp (KE_ok A) 0 (by norm_num)).1
  --> H : ((KG A).cp (KE A) 0).Ok 0 0.401
  have w : (0 : ℝ) ≤ 1.21 + 0.401 + -bet := by norm_num [bet]
  have e (c) : HI (fun y => (ll A b).ev y * gs (-bet) y (nR A) * ip (ff c) fun x => EE A x y) (mE c (b % 30) A) :=
    (KE_ok A).hT (nR A) (-bet) (fm_g 0 c) (ll_p hF hA b).1 (by norm_num) w
  have k : HI _ (mH (a % 30) (b % 30) A) := H.hT (nR A) (-bet) (F := ll A a) (fm_g _ _) (ll_p hF hA b).1 le_rfl w
  --> k : HI (fun y => (ll A b).ev y * gs (-bet) y (nR A) * ip (ll A a).ev fun x => ((KG A).cp (KE A) 0).ev (nR A) x y) (mH (a % 30) (b % 30) A)
  refine ((k.add ((e (42 * A + a % 30)).mul (pp 0))).add (HI.lin 190 (fun k => 1 / pz (z_z k)) fun k => (e (190 + k)).mul (gS (190 + k) (42 * A + a % 30)))).cg (fun y => ?_) rfl
  --> y : Space
  --> ⊢ … = ((ll A b).ev y * gs (-bet) y (nR A) * ip (ll A a).ev fun x => ((KG A).cp (KE A) 0).ev (nR A) x y) + pp 0 * ((ll A b).ev y * gs (-bet) y (nR A) * ip (ff (42 * A + a % 30)) fun x => EE A x y) + ∑ i ∈ range 190, 1 / pz (z_z i) * (gS (190 + i) (42 * A + a % 30) * ((ll A b).ev y * gs (-bet) y (nR A) * ip (ff (190 + i)) fun x => EE A x y))
  rw [GT_b.sym, GT_E A y (ll_tr A a).rapid, mul_add, mul_sum]
  --> ⊢ (ll A b).ev y * gs (-bet) y (nR A) * ((ip (ll A a).ev …) + pp 0 * ip (ll A a).ev fun x => EE A x y) + ∑ i ∈ range 190, (ll A b).ev y * gs (-bet) y (nR A) * (1 / pz (z_z i) * (ip (ff (190 + i)) (ll A a).ev * ip (ff (190 + i)) fun x => EE A x y)) = ((ll A b).ev y * gs (-bet) y (nR A) * ip (ll A a).ev fun x => ((KG A).cp (KE A) 0).ev (nR A) x y) + … + …
  simp only [(ll_p hF hA a).2, gS_eq]
  congr 1
  --> ⊢ (ll A b).ev y * gs (-bet) y (nR A) * ((ip (ff (42 * A + a % 30)) …) + pp 0 * …) = ((ll A b).ev y * gs (-bet) y (nR A) * ip (ff (42 * A + a % 30)) fun x => ((KG A).cp (KE A) 0).ev (nR A) x y) + pp 0 * ((ll A b).ev y * gs (-bet) y (nR A) * ip (ff (42 * A + a % 30)) fun x => EE A x y)
  · ring
  --> ⊢ ∑ x ∈ range 190, (ll A b).ev y * gs (-bet) y (nR A) * (1 / pz (z_z x) * (gS (190 + x) (42 * A + a % 30) * ip (ff (190 + x)) fun x => EE A x y)) = …
  · exact sum_congr rfl fun _ _ => by ring
lemma hmSh (a b) : HI (fun y => (ll A a).ev y * (ll A b).ev y * gs (-bet) y (nR A)) (mSh (a % 30) (b % 30) A) := by
  refine (Comb.h2 (ll_p hF hA a).1 (ll_p hF hA b).1 (c := 1) (by norm_num) (X := id) (F := fun y => gs (-bet) y (nR A)) (v := fun p => (p.mul (gau (-bet) (nR A))).I)
    fun p hp => ?_).cg (fun _ => rfl) (Eq.symm (fm_a2 hF (by omega) _ _ _))
  --> p : P3;  hp : p.Gt 1  ⊢ HI (fun z => p.ev (id z) * gs (-bet) z (nR A)) (p.mul (gau (-bet) (nR A))).I
  exact ((hp.mg (-bet) (nR A)).mono (by norm_num [bet])).hi.cg fun y => by simp [P3.ev_mul, P3.ev_gau]
lemma hmT : HI (fun y => gs (-bet) y (nR A) * GT (fun x => XX A x y) (fun x => XX A x y)) (mT A) := by
  refine ((hT0 A).add (HI.lin 930 (fun k => e_C A (k / 2)) fun k => ((hmX hF hA (mU k) (mV k)).mul 2).add
    (HI.lin 930 (fun l => e_C A (l / 2)) fun l => (hmSh hF hA (mV k) (mV l)).mul (mK (mU k % 30) (mU l % 30) A)))).cg (fun y => ?_) rfl
  --> y : Space
  --> ⊢ (gs (-bet) y (nR A) * …) = (gs (-bet) y (nR A) * GT (fun x => EE A x y) fun x => EE A x y) + ∑ i ∈ range 930, e_C A (i / 2) * (2 * ((ll A (mV i)).ev y * gs (-bet) y (nR A) * GT (fun x => EE A x y) (ll A (mU i)).ev) + ∑ i_1 ∈ range 930, e_C A (i_1 / 2) * (mK (mU i % 30) (mU i_1 % 30) A * ((ll A (mV i)).ev y * (ll A (mV i_1)).ev y * gs (-bet) y (nR A))))
  simp only [XX_lc]
  --> ⊢ (gs (-bet) y (nR A) * GT (fun x => EE A x y + lc 930 (fun k => e_C A (k / 2) * (ll A (mV k)).ev y) (fun k => (ll A (mU k)).ev) x) fun x => EE A x y + lc 930 (fun k => e_C A (k / 2) * (ll A (mV k)).ev y) (fun k => (ll A (mU k)).ev) x) = …
  rw [GT_b.q1 _ _ (fun _ => (ll_tr _ _).rapid) (EE_rap A y), mul_add, mul_sum]
  --> ⊢ … + ∑ i ∈ range 930, gs (-bet) y (nR A) * (e_C A (i / 2) * (ll A (mV i)).ev y * (2 * … + ∑ l ∈ range 930, e_C A (l / 2) * (ll A (mV l)).ev y * GT (ll A (mU i)).ev (ll A (mU l)).ev)) = (gs (-bet) y (nR A) * GT (fun x => EE A x y) fun x => EE A x y) + ∑ i ∈ range 930, e_C A (i / 2) * (2 * ((ll A (mV i)).ev y * gs (-bet) y (nR A) * GT (fun x => EE A x y) (ll A (mU i)).ev) + …)
  refine congrArg _ (sum_congr rfl fun k _ => ?_)
  --> k : ℕ;  x✝ : k ∈ range 930  ⊢ (long)
  simp only [mul_add, mul_sum, mK_eq hF hA]
  exact congrArg₂ _ (by ring) (sum_congr rfl fun _ _ => by ring)
lemma mSg_eq : GT (fun x => (EP A).ev x + lc 930 (mC A) (fun k => (ll A (mU k)).ev) x) (fun x => (EP A).ev x + lc 930 (mC A) (fun k => (ll A (mU k)).ev) x) = mSg A := by
  have p (k) : ip (ff (190 + k)) (EP A).ev = mP k A := (Comb.hS (fm_g _ _) (EP_g A)).2
  have d : GT (EP A).ev (EP A).ev = mD A := by
    simp only [GT, p, GG, GS.cc _ _ (KK_p 0) (EP_g A) (EP_g A)]; /-> ⊢ ((EP A).ap fun p => (EP A).ap ((KK 0).P (pp 0) p)) + ∑ x ∈ range 190, 1 / pz (z_z x) * (mP x A * mP x A) = mD A -/ rfl
  have g (a) : GT (EP A).ev (ll A a).ev = mG (a % 30) A := by
    rw [GT_b.sym, GT, GG, GS.cc _ _ (KK_p 0) (F := ll A a) (fm_g _ _) (EP_g A)]
    --> ⊢ ((ll A a).ap fun p => (EP A).ap ((KK 0).P (pp 0) p)) + ∑ k ∈ range 190, 1 / pz (z_z k) * (ip (ff (190 + k)) (ll A a).ev * ip (ff (190 + k)) (EP A).ev) = mG (a % 30) A
    simp only [p, (ll_p hF hA a).2, gS_eq]; /-> ⊢ … + ∑ x ∈ range 190, 1 / pz (z_z x) * (gS (190 + x) (42 * A + a % 30) * mP x A) = mG (a % 30) A -/ rfl
  rw [GT_b.q1 _ _ (fun _ => (ll_tr _ _).rapid) (EP_g A).trial.rapid]
  --> ⊢ GT (EP A).ev (EP A).ev + ∑ k ∈ range 930, mC A k * (2 * GT (EP A).ev (ll A (mU k)).ev + ∑ l ∈ range 930, mC A l * GT (ll A (mU k)).ev (ll A (mU l)).ev) = mSg A
  simp only [d, g, mK_eq hF hA, mSg]
end

lemma gam_PH (h : Cusp.Facts) {A} (hA : A < 3) : gam A * nf (PH A).ev = fb (42 * A + 31) := by
  ext x
  --> x : Space  ⊢ BF.fn (gam A * nf (PH A).ev) x = BF.fn (fb (42 * A + 31)) x
  rw [BF.mul_fn, gam_fn, fb_fn, nf_fn (PH_g A).trial, ← mul_div_assoc]
  --> ⊢ gs bet x (nR A) * (PH A).ev x / rho x = ff (42 * A + 31) x / rho x
  obtain ⟨n, H⟩ := h.1 A hA
  --> n : f_n 0 (42 * A + 31) = 9
  --> H : ∀ t < 9, 0.6 < eA 0 2 (kFe A 2 t) ∧ ∀ k < 3, f_en 0 k (kFe A k t) = 0 ∧ f_sa (f_es 0 k (kFe A k t)) = f_sa (f_es 0 2 (kFe A 2 t)) ∧ (f_sc (f_es 0 k (kFe A k t)) = A ∨ nX (f_sc (f_es 0 k (kFe A k t))) k = nX A k)
  simp only [ff, Comb.ev, Comb.ap, fm, n, PH, mul_sum]
  --> ⊢ (∑ i ∈ range 9, gs bet x (nR A) * (kF_c A i * (gau (kF_a A i) (nR A)).ev x)) / rho x = (∑ x_1 ∈ range 9, f_c 0 (42 * A + 31) x_1 * (pr 0 (fi 0 (42 * A + 31) x_1)).ev x) / rho x
  refine congrArg (· / _) (sum_congr rfl fun t ht => ?_)
  --> t : ℕ;  ht : t ∈ range 9
  --> ⊢ gs bet x (nR A) * (kF_c A t * (gau (kF_a A t) (nR A)).ev x) = f_c 0 (42 * A + 31) t * (pr 0 (fi 0 (42 * A + 31) t)).ev x
  obtain ⟨a, b⟩ := H t (mem_range.1 ht)
  --> a : 0.6 < eA 0 2 (kFe A 2 t)
  --> b : ∀ k < 3, f_en 0 k (kFe A k t) = 0 ∧ f_sa (f_es 0 k (kFe A k t)) = f_sa (f_es 0 2 (kFe A 2 t)) ∧ (f_sc (f_es 0 k (kFe A k t)) = A ∨ nX (f_sc (f_es 0 k (kFe A k t))) k = nX A k)
  have e (k) (hk : k < 3) : pr1 0 k (kFe A k t) = ga1 (eA 0 2 (kFe A 2 t)) (nX A k) := by
    obtain ⟨b, c, d⟩ := b k hk
    --> b : f_en 0 k (kFe A k t) = 0;  c : f_sa (f_es 0 k (kFe A k t)) = f_sa (f_es 0 2 (kFe A 2 t))
    --> d : f_sc (f_es 0 k (kFe A k t)) = A ∨ nX (f_sc (f_es 0 k (kFe A k t))) k = nX A k
    have d : nX (f_sc (f_es 0 k (kFe A k t))) k = nX A k := d.elim (fun d => by rw [d]) id
    simp only [pr1, ga1, b, eA, eB, eC, sC, sB, sA, c, d]
  have : pr 0 (fi 0 (42 * A + 31) t) = gau (eA 0 2 (kFe A 2 t)) (nR A) :=
    congr(P3.mk $(e 0 (by norm_num)) $(e 1 (by norm_num)) $(e 2 (by norm_num)))
  rw [this, P3.ev_gau, P3.ev_gau, mul_left_comm, ← gs_add, kF_a, pz, max_eq_left (by norm_num [bet] at a ⊢; linarith), add_sub_cancel, kF_c]
lemma gam_le (h : Cusp.Facts) (y) : ∑ A ∈ range 3, m_g A * gam A y ≤ 1 := by
  obtain ⟨-, p, -, ⟨b, g⟩, -⟩ := h
  --> p : ∀ A < 3, 0 < m_g A ∧ 0 < m_T A ∧ 0 < m_e A ∧ 0 < mS A;  b : ∀ A < 3, -10 ≤ nX A 2 ∧ nX A 2 ≤ 10
  --> g : ∀ i < 2001, ∑ A ∈ range 3, m_g A * Real.exp (-bet * max 0 (max (mZ i - nX A 2) (nX A 2 - mZ (i + 1))) ^ 2) ≤ 1
  obtain ⟨i, hi, l, u⟩ := grid_ex mZ (s := max (-10) (min (y 2) 10)) (by simp [mZ]) 2001 (by norm_num [mZ])
  --> i : ℕ;  hi : i < 2001;  l : mZ i ≤ max (-10) (min (y.ofLp 2) 10)
  --> u : max (-10) (min (y.ofLp 2) 10) < mZ (i + 1)
  refine le_trans (sum_le_sum fun A hA => ?_) (g i hi)
  --> A : ℕ;  hA : A ∈ range 3
  --> ⊢ m_g A * BF.fn (gam A) y ≤ m_g A * Real.exp (-bet * max 0 (max (mZ i - nX A 2) (nX A 2 - mZ (i + 1))) ^ 2)
  rw [mem_range] at hA
  --> hA : A < 3
  refine mul_le_mul_of_nonneg_left ?_ (p A hA).1.le
  --> ⊢ BF.fn (gam A) y ≤ Real.exp (-bet * max 0 (max (mZ i - nX A 2) (nX A 2 - mZ (i + 1))) ^ 2)
  rw [gam_fn, gs]
  --> ⊢ Real.exp (-bet * ‖y - nR A‖ ^ 2) ≤ Real.exp (-bet * max 0 (max (mZ i - nX A 2) (nX A 2 - mZ (i + 1))) ^ 2)
  refine Real.exp_le_exp.2 (mul_le_mul_of_nonpos_left ?_ (by norm_num [bet]))
  --> ⊢ max 0 (max (mZ i - nX A 2) (nX A 2 - mZ (i + 1))) ^ 2 ≤ ‖y - nR A‖ ^ 2
  have : max 0 (max (mZ i - nX A 2) (nX A 2 - mZ (i + 1))) ≤ |y 2 - nX A 2| := by
    have := b A hA
    --> this : -10 ≤ nX A 2 ∧ nX A 2 ≤ 10
    generalize mZ i = s, mZ (i + 1) = t, nX A 2 = z, y 2 = w at *
    --> s t z w : ℝ;  l : s ≤ max (-10) (min w 10);  u : max (-10) (min w 10) < t;  this : -10 ≤ z ∧ z ≤ 10
    --> ⊢ max 0 (max (s - z) (z - t)) ≤ |w - z|
    clear p b g; grind
  refine (pow_le_pow_left₀ (le_max_left _ _) this 2).trans ?_
  --> ⊢ |y.ofLp 2 - nX A 2| ^ 2 ≤ ‖y - nR A‖ ^ 2
  rw [sq_abs, nsq]
  --> ⊢ (y.ofLp 2 - nX A 2) ^ 2 ≤ (y.ofLp 0 - (nR A).ofLp 0) ^ 2 + (y.ofLp 1 - (nR A).ofLp 1) ^ 2 + (y.ofLp 2 - (nR A).ofLp 2) ^ 2
  exact le_add_of_nonneg_left (by positivity)

theorem cusp_all (hF : Fam.Facts) (h : Cusp.Facts) {ψ : BN} {q : B1 → ℝ} {v} (hq : Lf ψ q v)
    (H : ∀ i x (g : Fn), Rapid g → 76.5 * ∑ A ∈ range 3, ((1 + m_e A) * m_T A * (av (gam A * (sl i ψ x * sl i ψ x)) - av (fb (42 * A + 31) * sl i ψ x) ^ 2 / mS A) +
      (1 + 1 / m_e A) * m_s A * av (fb (42 * A + 31) * sl i ψ x) ^ 2 / mS A ^ 2) - q (sl i ψ x) ≤ 2 * ip g (un (sl i ψ x)) + GT g g) :
    0 ≤ v + ∑ A ∈ range 3, (cu ψ (chiB A) (fb (42 * A + 41)) + m_T A / m_g A / 4 * rd2 ψ (fb (42 * A + 41)) (fb (42 * A + 41)) (fb (42 * A + 41)) (fb (42 * A + 41))) := by
  obtain ⟨Z, hZ⟩ := ex_GB
  --> Z : GB;  hZ : ∀ (g : B1), (Z.B g) g = GT (un g) (un g)
  have u (A) := un_nf (PH_g A).trial
  --> u : ∀ (A : ℕ), un (nf (PH A).ev) = (PH A).ev
  refine cusp (ω := fun A => fb (42 * A + 41)) Z chiB gam (fun A => nf (PH A).ev) m_g m_T m_e m_s mS hq (by simpa only [av_fb, Nat.cast_ite, Nat.cast_one, Nat.cast_zero] using h.2.2.2.2.1)
    (fun A y => by rw [gam_fn]; exact Real.exp_pos _) (gam_le h) h.2.1 (fun A hA => ?_) (fun A hA => ⟨_, (h.2.2.1 A hA).2, (hmT hF hA).cg fun y => ?_⟩) (fun A hA => ?_) fun i x g => ?_
  --> A : ℕ;  hA : A < 3  ⊢ av (gam A * (nf (PH A).ev * nf (PH A).ev)) = mS A
  · rw [← mul_assoc, gam_PH h hA, av_mul, un_fb, u]; /-> ⊢ ip (ff (42 * A + 31)) (PH A).ev = mS A -/ exact (Comb.hS (fm_g _ _) (PH_g A)).2
  --> A : ℕ;  hA : A < 3;  y : Space
  --> ⊢ rho y * rho y * ((Z.B (col (chiB A) y)) (col (chiB A) y) / BF.fn (gam A) y) = gs (-bet) y (nR A) * GT (fun x => XX A x y) fun x => XX A x y
  · have : un (col (chiB A) y) = fun x => (rho y)⁻¹ * XX A x y := by
      ext x; have := rho_n x; simp only [un, col_fn, chi_fn]; /-> x : Space;  this : rho x ≠ 0  ⊢ rho x * (XX A x y / (rho x * rho y)) = (rho y)⁻¹ * XX A x y -/ field_simp
    rw [hZ, this, GT_b.sm, gam_fn]
    --> ⊢ rho y * rho y * (((rho y)⁻¹ * (rho y)⁻¹ * …) / gs bet y (nR A)) = gs (-bet) y (nR A) * GT (fun x => XX A x y) fun x => XX A x y
    have := rho_n y
    --> this : rho y ≠ 0
    simp only [gs, neg_mul, Real.exp_neg]; /-> ⊢ rho y * rho y * (… / (Real.exp (bet * ‖y - nR A‖ ^ 2))⁻¹) = (Real.exp (bet * ‖y - nR A‖ ^ 2))⁻¹⁻¹ * … -/ field_simp
  --> A : ℕ;  hA : A < 3  ⊢ (Z.B (app (chiB A) (nf (PH A).ev))) (app (chiB A) (nf (PH A).ev)) ≤ m_s A
  · have : un (app (chiB A) (nf (PH A).ev)) = fun x => (EP A).ev x + lc 930 (mC A) (fun k => (ll A (mU k)).ev) x := by
      ext x; rw [← (hEP A x).2, un, app_fn, ← integral_const_mul]
      --> x : Space
      --> ⊢ ∫ (a : Space), rho x * (rho a * rho a * (BF.fn (nf (PH A).ev) a * BF.fn (chiB A) (x, a))) = ∫ (x_1 : Space), (fun y => XX A x y * (PH A).ev y) x_1
      congr 1; ext y; have := rho_n x; have := rho_n y
      --> y : Space;  this✝ : rho x ≠ 0;  this : rho y ≠ 0
      --> ⊢ rho x * (rho y * rho y * (BF.fn (nf (PH A).ev) y * BF.fn (chiB A) (x, y))) = (fun y => XX A x y * (PH A).ev y) y
      simp only [chi_fn, nf_fn (PH_g A).trial]; /-> ⊢ rho x * (rho y * rho y * ((PH A).ev y / rho y * (XX A x y / (rho x * rho y)))) = XX A x y * (PH A).ev y -/ field_simp
    rw [hZ, this, mSg_eq hF hA]; /-> ⊢ mSg A ≤ m_s A -/ exact (h.2.2.1 A hA).1
  --> i : Ix;  x : Config 19;  g : B1
  --> ⊢ 76.5 * ∑ A ∈ range 3, ((1 + m_e A) * m_T A * (av (gam A * (sl i ψ x * sl i ψ x)) - av (gam A * nf (PH A).ev * sl i ψ x) ^ 2 / mS A) + (1 + 1 / m_e A) * m_s A * av (gam A * nf (PH A).ev * sl i ψ x) ^ 2 / mS A ^ 2) ≤ q (sl i ψ x) + 2 * av (g * sl i ψ x) + (Z.B g) g
  · have := GT_ext (un_bm _) (H i x) (un_bm g) (un_ig g)
    --> this : 76.5 * ∑ A ∈ range 3, ((1 + m_e A) * m_T A * (av (gam A * (sl i ψ x * sl i ψ x)) - av (fb (42 * A + 31) * sl i ψ x) ^ 2 / mS A) + (1 + 1 / m_e A) * m_s A * av (fb (42 * A + 31) * sl i ψ x) ^ 2 / mS A ^ 2) - q (sl i ψ x) ≤ 2 * ip (un g) (un (sl i ψ x)) + GT (un g) (un g)
    rw [hZ, av_mul g, sum_congr rfl fun A hA => by rw [gam_PH h (mem_range.1 hA)]]
    --> ⊢ 76.5 * ∑ A ∈ range 3, ((1 + m_e A) * m_T A * (av (gam A * (sl i ψ x * sl i ψ x)) - av (fb (42 * A + 31) * sl i ψ x) ^ 2 / mS A) + (1 + 1 / m_e A) * m_s A * av (fb (42 * A + 31) * sl i ψ x) ^ 2 / mS A ^ 2) ≤ q (sl i ψ x) + 2 * ip (un g) (un (sl i ψ x)) + GT (un g) (un g)
    linarith
end
end

-- Module Rad
def Rad.Facts : Prop :=
  (((0 : ℝ) ≤ (Numerics.«dlt»)) ∧ ((0 : ℝ) < (∑ «t» ∈ Finset.range (18 : ℕ), (Numerics.«b_c» «t»)))) ∧
  (((((∑ «t» ∈ Finset.range (18 : ℕ), (Numerics.«tmb» (0 : ℕ) (Numerics.«b_c» «t») (Numerics.«bDf» «t») (0 : ℕ))) + (Numerics.«tmb» (0 : ℕ) (-(Numerics.«pp» (16 : ℕ))) … (the rest restates the numerics in Lean)
section
noncomputable section
open QM Numerics Finset

lemma TL.gate (p : Prop) [Decidable p] (c a m) : TL fun F => if p then F c a m else 0 := by
  split_ifs
  --> h✝ : p  ⊢ TL fun F => F c a m
  · exact TL.one _ _ _
  --> h✝ : ¬p  ⊢ TL fun F => 0
  · simpa using TL.sum (n := 0) fun _ => TL.one c a m
lemma bDf_e (t) (s : ℝ) : Real.exp (-bDf t * s) = Real.exp (-bS t * s) * Real.exp (bS 0 * s) := by
  rw [← Real.exp_add, bDf]; congr 1; split_ifs with h
  --> h : t = 0  ⊢ -0 * s = -bS t * s + bS 0 * s
  · subst h; /-> ⊢ -0 * s = -bS 0 * s + bS 0 * s -/ ring
  --> h : ¬t = 0  ⊢ -(bS t - bS 0) * s = -bS t * s + bS 0 * s
  · ring
lemma PP_pos (h : Rad.Facts) (x y) : 0 < PP.ev x y := by
  by_cases n : x = y
  --> n : x = y
  · simpa [GS.ev, PP, gs, n] using h.1.2
  --> n : ¬x = y
  have := chk (fun F => ∑ t ∈ range 18, F (b_c t) (bDf t) 0 + F (-pp 16) (-bS 0) 0) (gg 2) h.2.1.1 h.2.1.2 (by tl) (norm_sub_pos_iff.2 n)
  --> this : 0 ≤ ∑ t ∈ range 18, (fun c a m => c * Real.exp (-a * ‖x - y‖ ^ 2) / ‖x - y‖ ^ m) (b_c t) (bDf t) 0 + (fun c a m => c * Real.exp (-a * ‖x - y‖ ^ 2) / ‖x - y‖ ^ m) (-pp 16) (-bS 0) 0
  simp only [pow_zero, div_one, bDf_e, neg_neg, ← mul_assoc, ← sum_mul, ← add_mul] at this
  --> this : 0 ≤ (∑ i ∈ range 18, b_c i * Real.exp (-bS i * ‖x - y‖ ^ 2) + -pp 16) * Real.exp (bS 0 * ‖x - y‖ ^ 2)
  have := nonneg_of_mul_nonneg_left this (Real.exp_pos _)
  --> this : 0 ≤ ∑ i ∈ range 18, b_c i * Real.exp (-bS i * ‖x - y‖ ^ 2) + -pp 16
  have : 0 < pp 16 := pz_p _
  simp only [GS.ev, PP, gs]; /-> ⊢ 0 < ∑ t ∈ range 18, b_c t * Real.exp (-bS t * ‖x - y‖ ^ 2) -/ linarith
lemma PP_le (h : Rad.Facts) {x y} (n : x ≠ y) : WG.ev x y + 1 / PP.ev x y - par 9 ≤ 1 / ‖x - y‖ := by
  have := chk (fun F => ∑ t ∈ range 18, (F (b_c t) (bDf t) 1 + F (b_c t * par 9) (bDf t) 0 + ∑ u ∈ range 9, F (-(b_c t * wC u)) (bDf t + wA u) 0) + F (-1) (-bS 0) 0)
    (gg 3) h.2.2.1.1 h.2.2.1.2 (by tl) (norm_sub_pos_iff.2 n)
  --> this : 0 ≤ ∑ t ∈ range 18, ((fun c a m => c * Real.exp (-a * ‖x - y‖ ^ 2) / ‖x - y‖ ^ m) (b_c t) (bDf t) 1 + (fun c a m => c * Real.exp (-a * ‖x - y‖ ^ 2) / ‖x - y‖ ^ m) (b_c t * par 9) (bDf t) 0 + ∑ u ∈ range 9, (fun c a m => c * Real.exp (-a * ‖x - y‖ ^ 2) / ‖x - y‖ ^ m) (-(b_c t * wC u)) (bDf t + wA u) 0) + (fun c a m => c * Real.exp (-a * ‖x - y‖ ^ 2) / ‖x - y‖ ^ m) (-1) (-bS 0) 0
  have k : 0 ≤ (PP.ev x y * (1 / ‖x - y‖ + par 9 + -WG.ev x y) + -1) * Real.exp (bS 0 * ‖x - y‖ ^ 2) := by
    refine this.trans_eq ?_
    --> ⊢ ∑ t ∈ range 18, ((fun c a m => c * Real.exp (-a * ‖x - y‖ ^ 2) / ‖x - y‖ ^ m) (b_c t) (bDf t) 1 + (fun c a m => c * Real.exp (-a * ‖x - y‖ ^ 2) / ‖x - y‖ ^ m) (b_c t * par 9) (bDf t) 0 + ∑ u ∈ range 9, (fun c a m => c * Real.exp (-a * ‖x - y‖ ^ 2) / ‖x - y‖ ^ m) (-(b_c t * wC u)) (bDf t + wA u) 0) + (fun c a m => c * Real.exp (-a * ‖x - y‖ ^ 2) / ‖x - y‖ ^ m) (-1) (-bS 0) 0 = …
    rw [add_mul]
    --> ⊢ … = … * Real.exp (bS 0 * ‖x - y‖ ^ 2) + -1 * Real.exp (bS 0 * ‖x - y‖ ^ 2)
    refine congrArg₂ _ ?_ (by simp)
    --> ⊢ ∑ t ∈ range 18, ((fun c a m => c * Real.exp (-a * ‖x - y‖ ^ 2) / ‖x - y‖ ^ m) (b_c t) (bDf t) 1 + (fun c a m => c * Real.exp (-a * ‖x - y‖ ^ 2) / ‖x - y‖ ^ m) (b_c t * par 9) (bDf t) 0 + ∑ u ∈ range 9, (fun c a m => c * Real.exp (-a * ‖x - y‖ ^ 2) / ‖x - y‖ ^ m) (-(b_c t * wC u)) (bDf t + wA u) 0) = PP.ev x y * (1 / ‖x - y‖ + par 9 + -WG.ev x y) * Real.exp (bS 0 * ‖x - y‖ ^ 2)
    rw [GS.ev, sum_mul, sum_mul]
    --> ⊢ … = ∑ i ∈ range PP.n, PP.c i * gs (PP.a i) x y * (1 / ‖x - y‖ + par 9 + -WG.ev x y) * Real.exp (bS 0 * ‖x - y‖ ^ 2)
    refine sum_congr rfl fun t _ => ?_
    --> t : ℕ;  x✝ : t ∈ range PP.n
    --> ⊢ … + … = PP.c t * gs (PP.a t) x y * (1 / ‖x - y‖ + par 9 + -WG.ev x y) * Real.exp (bS 0 * ‖x - y‖ ^ 2)
    rw [mul_add, add_mul]
    --> ⊢ … = PP.c t * gs (PP.a t) x y * (1 / ‖x - y‖ + par 9) * Real.exp (bS 0 * ‖x - y‖ ^ 2) + PP.c t * gs (PP.a t) x y * -WG.ev x y * Real.exp (bS 0 * ‖x - y‖ ^ 2)
    refine congrArg₂ _ ?_ ?_
    --> ⊢ (fun c a m => c * Real.exp (-a * ‖x - y‖ ^ 2) / ‖x - y‖ ^ m) (b_c t) (bDf t) 1 + (fun c a m => c * Real.exp (-a * ‖x - y‖ ^ 2) / ‖x - y‖ ^ m) (b_c t * par 9) (bDf t) 0 = PP.c t * gs (PP.a t) x y * (1 / ‖x - y‖ + par 9) * Real.exp (bS 0 * ‖x - y‖ ^ 2)
    · simp only [bDf_e, PP, gs]; /-> ⊢ b_c t * (Real.exp (-bS t * ‖x - y‖ ^ 2) * Real.exp (bS 0 * ‖x - y‖ ^ 2)) / ‖x - y‖ ^ 1 + b_c t * par 9 * (Real.exp (-bS t * ‖x - y‖ ^ 2) * Real.exp (bS 0 * ‖x - y‖ ^ 2)) / ‖x - y‖ ^ 0 = b_c t * Real.exp (-bS t * ‖x - y‖ ^ 2) * (1 / ‖x - y‖ + par 9) * Real.exp (bS 0 * ‖x - y‖ ^ 2) -/ ring
    --> ⊢ ∑ u ∈ range 9, (fun c a m => c * Real.exp (-a * ‖x - y‖ ^ 2) / ‖x - y‖ ^ m) (-(b_c t * wC u)) (bDf t + wA u) 0 = PP.c t * gs (PP.a t) x y * -WG.ev x y * Real.exp (bS 0 * ‖x - y‖ ^ 2)
    · rw [GS.ev, ← sum_neg_distrib, mul_sum, sum_mul]
      --> ⊢ … = ∑ i ∈ range WG.n, PP.c t * gs (PP.a t) x y * -(WG.c i * gs (WG.a i) x y) * Real.exp (bS 0 * ‖x - y‖ ^ 2)
      refine sum_congr rfl fun u _ => ?_
      --> u : ℕ;  x✝ : u ∈ range WG.n
      --> ⊢ … = PP.c t * gs (PP.a t) x y * -(WG.c u * gs (WG.a u) x y) * Real.exp (bS 0 * ‖x - y‖ ^ 2)
      simp only [neg_add, add_mul, Real.exp_add, bDf_e, PP, WG, gs]; /-> ⊢ -(b_c t * wC u) * (Real.exp (-bS t * ‖x - y‖ ^ 2) * Real.exp (bS 0 * ‖x - y‖ ^ 2) * Real.exp (-wA u * ‖x - y‖ ^ 2)) / ‖x - y‖ ^ 0 = b_c t * Real.exp (-bS t * ‖x - y‖ ^ 2) * -(wC u * Real.exp (-wA u * ‖x - y‖ ^ 2)) * Real.exp (bS 0 * ‖x - y‖ ^ 2) -/ ring
  have := nonneg_of_mul_nonneg_left k (Real.exp_pos _)
  --> this : 0 ≤ PP.ev x y * (1 / ‖x - y‖ + par 9 + -WG.ev x y) + -1
  have : 1 / PP.ev x y ≤ 1 / ‖x - y‖ + par 9 + -WG.ev x y := by rw [div_le_iff₀ (PP_pos h x y)]; /-> ⊢ 1 ≤ (1 / ‖x - y‖ + par 9 + -WG.ev x y) * PP.ev x y -/ linarith
  linarith
lemma PP_bm (h : Rad.Facts) : BM fun z : Space × Space => 1 / PP.ev z.1 z.2 := by
  refine ⟨by simp only [GS.ev, gs]; fun_prop, 1 / min (pp 16) (∑ t ∈ range 18, b_c t), fun ⟨x, y⟩ => ?_⟩
  --> x✝ : Space × Space;  x y : Space
  --> ⊢ |(fun z => 1 / PP.ev z.1 z.2) (x, y)| ≤ 1 / min (pp 16) (∑ t ∈ range 18, b_c t)
  rw [abs_of_pos (one_div_pos.2 (PP_pos h _ _))]
  --> ⊢ 1 / PP.ev (x, y).1 (x, y).2 ≤ 1 / min (pp 16) (∑ t ∈ range 18, b_c t)
  refine one_div_le_one_div_of_le (lt_min (pz_p _) h.1.2) ?_
  --> ⊢ min (pp 16) (∑ t ∈ range 18, b_c t) ≤ PP.ev (x, y).1 (x, y).2
  by_cases n : x = y
  --> n : x = y
  · simp [GS.ev, PP, gs, n]
  --> n : ¬x = y
  have := chk (fun F => ∑ t ∈ range 18, F (b_c t) (bDf t) 0 + F (-pp 16) (-bS 0) 0) (gg 2) h.2.1.1 h.2.1.2 (by tl) (norm_sub_pos_iff.2 n)
  --> this : 0 ≤ ∑ t ∈ range 18, (fun c a m => c * Real.exp (-a * ‖x - y‖ ^ 2) / ‖x - y‖ ^ m) (b_c t) (bDf t) 0 + (fun c a m => c * Real.exp (-a * ‖x - y‖ ^ 2) / ‖x - y‖ ^ m) (-pp 16) (-bS 0) 0
  simp only [pow_zero, div_one, bDf_e, neg_neg, ← mul_assoc, ← sum_mul, ← add_mul] at this
  --> this : 0 ≤ (∑ i ∈ range 18, b_c i * Real.exp (-bS i * ‖x - y‖ ^ 2) + -pp 16) * Real.exp (bS 0 * ‖x - y‖ ^ 2)
  have := nonneg_of_mul_nonneg_left this (Real.exp_pos _)
  --> this : 0 ≤ ∑ i ∈ range 18, b_c i * Real.exp (-bS i * ‖x - y‖ ^ 2) + -pp 16
  refine (min_le_left _ _).trans ?_
  --> ⊢ pp 16 ≤ PP.ev (x, y).1 (x, y).2
  simp only [GS.ev, PP, gs]; /-> ⊢ pp 16 ≤ ∑ t ∈ range 18, b_c t * Real.exp (-bS t * ‖x - y‖ ^ 2) -/ linarith
lemma gate_sum (n) (r : ℕ → ℕ) (c a : ℕ → ℝ) (y) :
    ∑ k ∈ range 6, ∑ t ∈ range n, (if r t % 6 = k then c t * Real.exp (-a t * ‖y - nR k‖ ^ 2) else 0) = ∑ t ∈ range n, c t * gs (a t) y (nR (r t % 6)) := by
  rw [sum_comm]
  --> ⊢ (∑ y_1 ∈ range n, ∑ x ∈ range 6, if r y_1 % 6 = x then c y_1 * Real.exp (-a y_1 * ‖y - nR x‖ ^ 2) else 0) = …
  refine sum_congr rfl fun t _ => ?_
  --> t : ℕ;  x✝ : t ∈ range n
  --> ⊢ (∑ x ∈ range 6, if r t % 6 = x then c t * Real.exp (-a t * ‖y - nR x‖ ^ 2) else 0) = c t * gs (a t) y (nR (r t % 6))
  rw [sum_ite_eq, if_pos (mem_range.2 (Nat.mod_lt _ (by norm_num)))]; /-> ⊢ c t * Real.exp (-a t * ‖y - nR (r t % 6)‖ ^ 2) = c t * gs (a t) y (nR (r t % 6)) -/ rfl
lemma V_le (h : Rad.Facts) (y) (n : ∀ c, y ≠ nR c) :
    (vv 0).ev y - (vv 1).ev y - dZ - (UC 27).ev y + ∑ A ∈ range 3, kap A * gs bet y (nR A) + vn y ≤ ∑ c ∈ range 6, dlt * (1 / ‖y - nR c‖ ^ 2) := by
  have := sum_nonneg (s := range 6) fun c hc => chk (fun F => ∑ t ∈ range (v_n 0), (if v_r 0 t % 6 = c then F (-vC 0 t) (vA 0 t) 0 else 0) +
    ∑ t ∈ range (v_n 1), (if v_r 1 t % 6 = c then F (vC 1 t) (vA 1 t) 0 else 0) + ∑ t ∈ range (s_n 27), (if s_r t % 6 = c then F (sUc 27 t) (sUa 27 t) 0 else 0) +
    F (-kaq c) bet 0 + F (par (10 + c)) 0 0 + F (-nZ c) 0 1 + F dlt 0 2) (gg (4 + c)) (h.2.2.2.1 c (mem_range.1 hc)).1 (h.2.2.2.1 c (mem_range.1 hc)).2
    (by tl; all_goals exact TL.gate _ _ _ _) (norm_sub_pos_iff.2 (n c))
  simp only [pow_zero, div_one, neg_zero, zero_mul, Real.exp_zero, pow_one, sum_add_distrib, gate_sum, mul_one] at this
  --> this : 0 ≤ ∑ t ∈ range (v_n 0), -vC 0 t * gs (vA 0 t) y (nR (v_r 0 t % 6)) + ∑ t ∈ range (v_n 1), vC 1 t * gs (vA 1 t) y (nR (v_r 1 t % 6)) + ∑ t ∈ range (s_n 27), sUc 27 t * gs (sUa 27 t) y (nR (s_r t % 6)) + ∑ x ∈ range 6, -kaq x * Real.exp (-bet * ‖y - nR x‖ ^ 2) + ∑ x ∈ range 6, par (10 + x) + ∑ x ∈ range 6, -nZ x / ‖y - nR x‖ + ∑ x ∈ range 6, dlt / ‖y - nR x‖ ^ 2
  have e : ∑ c ∈ range 6, -kaq c * Real.exp (-bet * ‖y - nR c‖ ^ 2) = -∑ A ∈ range 3, kap A * gs bet y (nR A) := by
    simp [sum_range_succ, kaq, gs]
  have p (j) : sPos 27 j = nR (s_r j % 6) := by simp [sPos, sX, nR]
  rw [e] at this
  --> this : 0 ≤ … + -∑ A ∈ range 3, kap A * gs bet y (nR A) + ∑ x ∈ range 6, par (10 + x) + ∑ x ∈ range 6, -nZ x / ‖y - nR x‖ + ∑ x ∈ range 6, dlt / ‖y - nR x‖ ^ 2
  simp only [neg_mul, neg_div, sum_neg_distrib] at this
  --> this : 0 ≤ -∑ x ∈ range (v_n 0), vC 0 x * gs (vA 0 x) y (nR (v_r 0 x % 6)) + … + … + … + ∑ x ∈ range 6, par (10 + x) + -∑ x ∈ range 6, nZ x / ‖y - nR x‖ + ∑ x ∈ range 6, dlt / ‖y - nR x‖ ^ 2
  simp only [Comb.ev, Comb.ap, vv, UC, P3.ev_gau, p, vn, dZ, mul_one_div]; /-> ⊢ ∑ s ∈ range (v_n 0), vC 0 s * gs (vA 0 s) y (nR (v_r 0 s % 6)) - ∑ s ∈ range (v_n 1), vC 1 s * gs (vA 1 s) y (nR (v_r 1 s % 6)) - ∑ c ∈ range 6, par (10 + c) - ∑ x ∈ range (s_n 27), sUc 27 x * gs (sUa 27 x) y (nR (s_r x % 6)) + … + ∑ c ∈ range 6, nZ c / ‖y - nR c‖ ≤ ∑ x ∈ range 6, dlt / ‖y - nR x‖ ^ 2 -/ linarith
end
end

-- Module Fra
def Fra.Facts : Prop :=
  ((∀ «a» : ℕ, «a» < (42 : ℕ) → (∀ «b» : ℕ, «b» < (42 : ℕ) → ((∑ «P» ∈ Finset.range (903 : ℕ), ((Numerics.«yd» (Numerics.«pU» «P») (Numerics.«pV» «P») «a» «b» (Numerics.«yw» «P»)) + (Numerics.«yd» (Numerics.«pV» «P») (Numerics.«pU» «P») «a» «b» (Numerics.«yw» «P»)))) = (1 : ℝ)))) ∧ (((Numerics.«pU» (465 : ℕ)) = (41 : ℕ)) ∧ ((Numerics.«pV» (465 : ℕ)) = (41 : ℕ)))) ∧
  (∀ «A» : ℕ, «A» < (3 : ℕ) → (((Numerics.«y_E» «A») ≤ (0 : ℝ)) ∧ ((Numerics.psd (42 : ℕ) fun «i» «j» : ℕ => ((Numerics.«yS» «A» «i» «j») - (if («i» = «j») then (0.0000000000000001 : ℝ) else (0 : ℝ)))) ∧ (Numerics.psd (42 : ℕ) fun «i» «j» : ℕ => (Numerics.«yY» (0 : ℕ) «A» «i» «j»))))) ∧
  (∀ «k» : ℕ, «k» < (54 : ℕ) → (Numerics.psd (903 : ℕ) fun «P» «Q» : ℕ => (Numerics.«yM» («k» % (3 : ℕ)) ((«k» / (3 : ℕ)) + (1 : ℕ)) «P» «Q»))) ∧
  True
section
noncomputable section
open QM Numerics Finset

section
variable (Z : Fr) (F : BN)
lemma OO_add (G H : ℕ → ℕ → ℕ → ℕ → ℝ) : Z.OO (fun p q r s => G p q r s + H p q r s) F = Z.OO G F + Z.OO H F := by
  simp only [Fr.OO, S4, add_mul, S2_add]
lemma OO_mul (c : ℝ) (G : ℕ → ℕ → ℕ → ℕ → ℝ) : Z.OO (fun p q r s => c * G p q r s) F = c * Z.OO G F := by
  simp only [Fr.OO, S4, S2, mul_sum, mul_assoc]
lemma OO_sum (n) (G : ℕ → ℕ → ℕ → ℕ → ℕ → ℝ) : Z.OO (fun p q r s => ∑ i ∈ range n, G i p q r s) F = ∑ i ∈ range n, Z.OO (G i) F := by
  induction n with
  --> ⊢ Z.OO (fun p q r s => ∑ i ∈ range 0, G i p q r s) F = ∑ i ∈ range 0, Z.OO (G i) F
  | zero => simp [Fr.OO, S4, S2]
  --> h : Z.OO (fun p q r s => ∑ i ∈ range n, G i p q r s) F = ∑ i ∈ range n, Z.OO (G i) F
  --> ⊢ Z.OO (fun p q r s => ∑ i ∈ range (n + 1), G i p q r s) F = ∑ i ∈ range (n + 1), Z.OO (G i) F
  | succ n h => simp only [sum_range_succ, OO_add, h]
lemma OO_sq (C : ℕ → ℕ → ℝ) : Z.OO (fun p q r s => C p q * C r s) F = isq (∑ p ∈ range Z.m, ∑ q ∈ range Z.m, C p q • Op (Z.f p) (Z.f q) F) := by
  simp only [isq, sum_mul]
  --> ⊢ … = IN (∑ x ∈ range Z.m, ∑ i ∈ range Z.m, C x i • Op (Z.f x) (Z.f i) F * ∑ p ∈ range Z.m, …)
  simp only [mul_sum, map_sum, smul_mul_smul_comm, map_smul, smul_eq_mul, Fr.OO, S4, S2]
end
lemma isq_nn (F) : 0 ≤ isq F := integral_nonneg fun x => mul_nonneg (mul_self_nonneg _) (mul_self_nonneg (F x))
lemma yd_sum {M} [AddCommGroup M] [Module ℝ M] {m a b} (ha : a < m) (hb : b < m) (x) (f : ℕ → ℕ → M) :
    ∑ p ∈ range m, ∑ q ∈ range m, yd p q a b x • f p q = x • f a b := by
  simp [yd, ite_and, ha, hb]
lemma yT_eq (A k) : ∀ i j, yT k i j A = eliminate (yS A) k i j := by
  induction k with
  --> ⊢ ∀ (i j : ℕ), yT 0 i j A = eliminate (yS A) 0 i j
  | zero => intro i j; rw [yT]; /-> i j : ℕ  ⊢ (if 0 = 0 then yS A i j else qm_eliminate (0 - 1) i j (yT (0 - 1) i j A) (yT (0 - 1) i (0 - 1) A) (yT (0 - 1) (0 - 1) j A) (yT (0 - 1) (0 - 1) (0 - 1) A)) = eliminate (yS A) 0 i j -/ simp [eliminate]
  --> h : ∀ (i j : ℕ), yT k i j A = eliminate (yS A) k i j
  --> ⊢ ∀ (i j : ℕ), yT (k + 1) i j A = eliminate (yS A) (k + 1) i j
  | succ k h => intro i j; rw [yT]; /-> i j : ℕ  ⊢ (if k + 1 = 0 then yS A i j else qm_eliminate (k + 1 - 1) i j (yT (k + 1 - 1) i j A) (yT (k + 1 - 1) i (k + 1 - 1) A) (yT (k + 1 - 1) (k + 1 - 1) j A) (yT (k + 1 - 1) (k + 1 - 1) (k + 1 - 1) A)) = eliminate (yS A) (k + 1) i j -/ simp [eliminate, h]
lemma yO_eq (A) : yO A = fun p q r s => ∑ j ∈ range 9, (s_K (9 * A + j) / 2 * (yk j (-1) p q * yk j (-1) r s) + s_S (9 * A + j) / 2 * (yk j 1 p q * yk j 1 r s)) := by
  ext p q r s
  --> p q r s : ℕ  ⊢ yO A p q r s = …
  rw [yO]; split_ifs with h
  --> h : (p = 30 ∨ q = 30) ∧ (r = 30 ∨ s = 30)
  --> ⊢ … = ∑ j ∈ range 9, (s_K (9 * A + j) / 2 * (yk j (-1) p q * yk j (-1) r s) + s_S (9 * A + j) / 2 * (yk j 1 p q * yk j 1 r s))
  · rfl
  --> h : ¬((p = 30 ∨ q = 30) ∧ (r = 30 ∨ s = 30))
  --> ⊢ 0 = ∑ j ∈ range 9, (s_K (9 * A + j) / 2 * (yk j (-1) p q * yk j (-1) r s) + s_S (9 * A + j) / 2 * (yk j 1 p q * yk j 1 r s))
  · rw [not_and_or, not_or, not_or] at h
    --> h : ¬p = 30 ∧ ¬q = 30 ∨ ¬r = 30 ∧ ¬s = 30
    rcases h with h | h <;> simp [yk, yd, h.1, h.2]
lemma yG_eq (A n) : yG A n = fun p q r s => yO A p q r s + ∑ l ∈ range 4, ∑ i ∈ range (y_r l),
    (if y_l p q % 4 = l then yC n A p q i else 0) * (if y_l r s % 4 = l then yC n A r s i else 0) := by
  ext p q r s
  --> p q r s : ℕ  ⊢ yG A n p q r s = …
  rw [yG, sum_eq_single_of_mem (y_l p q % 4) (mem_range.2 (Nat.mod_lt _ (by norm_num))) fun l _ h => by simp [h.symm]]
  --> ⊢ (yO A p q r s + if y_l r s % 4 = y_l p q % 4 then ∑ i ∈ range (y_r (y_l p q % 4)), yC n A p q i * yC n A r s i else 0) = yO A p q r s + ∑ i ∈ range (y_r (y_l p q % 4)), (if y_l p q % 4 = y_l p q % 4 then yC n A p q i else 0) * if y_l r s % 4 = y_l p q % 4 then yC n A r s i else 0
  split_ifs <;> simp_all
theorem fra (h : Fra.Facts) {ψ : BN} (hb : Bose ψ) {A} (hA : A < 3) :
    y_E A * IN (ψ * ψ) + (∑ j ∈ range 9, DQ ψ (9 * A + j) (fb (sK (9 * A + j))) (fb (sO (9 * A + j)))) / 2 +
      m_T A / m_g A / 4 * rd2 ψ (fb (42 * A + 41)) (fb (42 * A + 41)) (fb (42 * A + 41)) (fb (42 * A + 41)) ≤
    S2 42 (fun p q => y_y A p q * rd1 ψ (fb (42 * A + p)) (fb (42 * A + q))) +
      S2 466 (fun P Q => bW P Q A * rd2 ψ (fb (42 * A + pU P)) (fb (42 * A + pV P)) (fb (42 * A + pU Q)) (fb (42 * A + pV Q))) / 2 := by
  obtain ⟨⟨hc, hu, hv⟩, h1, h2, -⟩ := h
  --> hc : ∀ a < 42, ∀ b < 42, ∑ P ∈ range 903, (yd (pU P) (pV P) a b (yw P) + yd (pV P) (pU P) a b (yw P)) = 1
  --> hu : pU 465 = 41;  hv : pV 465 = 41
  --> h1 : ∀ A < 3, y_E A ≤ 0 ∧ (psd 42 fun i j => yS A i j - if i = j then 1e-16 else 0) ∧ psd 42 fun i j => yY 0 A i j
  --> h2 : ∀ k < 54, psd 903 fun P Q => yM (k % 3) (k / 3 + 1) P Q
  obtain ⟨hE, hS, hY⟩ := h1 A hA
  --> hE : y_E A ≤ 0;  hS : psd 42 fun i j => yS A i j - if i = j then 1e-16 else 0
  --> hY : psd 42 fun i j => yY 0 A i j
  have pd : (square 42 (yS A)).PosDef := posDef_square (by norm_num) (fun _ _ _ _ => gS_sy _ _) hS
  have iv := Matrix.mul_nonsing_inv _ pd.det_pos.ne'.isUnit
  --> iv : square 42 (yS A) * (square 42 (yS A))⁻¹ = 1
  rw [inv_square pd] at iv
  --> iv : square 42 (yS A) * square 42 (eliminate (yS A) 42) = 1
  let Z : Fr := ⟨42, fun p => fb (42 * A + p), fun p q => yT 42 p q A, fun r hr q hq => by
    --> r : ℕ;  hr : r < 42;  q : ℕ;  hq : q < 42
    --> ⊢ ∑ p ∈ range 42, av (fb (42 * A + r) * fb (42 * A + p)) * yT 42 p q A = if r = q then 1 else 0
    have := congrFun₂ iv ⟨r, hr⟩ ⟨q, hq⟩
    --> this : (square 42 (yS A) * square 42 (eliminate (yS A) 42)) ⟨r, hr⟩ ⟨q, hq⟩ = 1 ⟨r, hr⟩ ⟨q, hq⟩
    simpa only [Matrix.mul_apply, square, Matrix.of_apply, Matrix.one_apply, Fin.mk.injEq, av_fb, yT_eq, sum_range, yS] using this⟩
  have := Z.frag 903 466 (yS A) (y_y A) (yW A) (fun n => yY n A) pU pV yw (yO A) (yG A) (yK A) (y_E A) (by norm_num) (fun _ _ _ _ => av_fb _ _)
    (fun _ => Nat.mod_lt _ (by norm_num)) (fun _ => Nat.mod_lt _ (by norm_num)) hc (fun n F => by
      --> n : ℕ;  F : BN  ⊢ Z.OO (yO A) F ≤ Z.OO (yG A n) F
      rw [yG_eq, OO_add]; simp only [OO_sum, OO_sq]
      --> ⊢ Z.OO (yO A) F ≤ Z.OO (yO A) F + ∑ x ∈ range 4, ∑ x_1 ∈ range (y_r x), isq (∑ p ∈ range Z.m, ∑ q ∈ range Z.m, (if y_l p q % 4 = x then yC n A p q x_1 else 0) • Op (Z.f p) (Z.f q) F)
      exact le_add_of_nonneg_right (sum_nonneg fun _ _ => sum_nonneg fun _ _ => isq_nn _)) hE (fun _ _ _ => rfl) (fun _ _ _ _ _ => rfl) hY (fun n hn => by
      --> n : ℕ;  hn : n < 18
      --> ⊢ psd 903 fun P Q => yw P * yw Q * (yK A (n + 1) (pU P) (pV P) (pU Q) (pV Q) + yK A (n + 1) (pU P) (pV P) (pV Q) (pU Q) + yK A (n + 1) (pV P) (pU P) (pU Q) (pV Q) + yK A (n + 1) (pV P) (pU P) (pV Q) (pU Q)) + if P < 466 ∧ Q < 466 then yW A P Q else 0
      have := h2 (3 * n + A) (by omega)
      --> this : psd 903 fun P Q => yM ((3 * n + A) % 3) ((3 * n + A) / 3 + 1) P Q
      rw [show (3 * n + A) % 3 = A by omega, show (3 * n + A) / 3 = n by omega] at this
      --> this : psd 903 fun P Q => yM A (n + 1) P Q
      exact this) hb
  --> this : y_E A * IN (ψ * ψ) + Z.OO (yO A) ψ ≤ (S2 Z.m fun p q => y_y A p q * Z.g1 ψ p q) + S2 466 fun P Q => yW A P Q * Z.g2 ψ (pU P) (pV P) (pU Q) (pV Q)
  have e1 : Z.OO (yO A) ψ = (∑ j ∈ range 9, DQ ψ (9 * A + j) (fb (sK (9 * A + j))) (fb (sO (9 * A + j)))) / 2 := by
    rw [yO_eq, OO_sum, sum_div]
    --> ⊢ ∑ i ∈ range 9, Z.OO (fun p q r s => s_K (9 * A + i) / 2 * (yk i (-1) p q * yk i (-1) r s) + s_S (9 * A + i) / 2 * (yk i 1 p q * yk i 1 r s)) ψ = ∑ i ∈ range 9, DQ ψ (9 * A + i) (fb (sK (9 * A + i))) (fb (sO (9 * A + i))) / 2
    refine sum_congr rfl fun j hj => ?_
    --> j : ℕ;  hj : j ∈ range 9
    --> ⊢ Z.OO (fun p q r s => s_K (9 * A + j) / 2 * (yk j (-1) p q * yk j (-1) r s) + s_S (9 * A + j) / 2 * (yk j 1 p q * yk j 1 r s)) ψ = DQ ψ (9 * A + j) (fb (sK (9 * A + j))) (fb (sO (9 * A + j))) / 2
    rw [mem_range] at hj
    --> hj : j < 9
    have a : 32 + j < 42 := by omega
    have b : 30 < 42 := by omega
    rw [OO_add, OO_mul, OO_mul, OO_sq, OO_sq]
    --> ⊢ s_K (9 * A + j) / 2 * isq (∑ p ∈ range Z.m, ∑ q ∈ range Z.m, yk j (-1) p q • Op (Z.f p) (Z.f q) ψ) + s_S (9 * A + j) / 2 * isq (∑ p ∈ range Z.m, ∑ q ∈ range Z.m, yk j 1 p q • Op (Z.f p) (Z.f q) ψ) = …
    simp only [Z, yk, add_smul, sum_add_distrib, yd_sum a b, yd_sum b a, one_smul, neg_smul, ← sub_eq_add_neg, DQ, sK, sO,
      show (9 * A + j) / 9 = A by omega, show (9 * A + j) % 9 = j by omega]
    ring
  have e2 (g : ℕ → ℕ → ℝ) : S2 466 (fun P Q => yW A P Q * g P Q) = S2 466 (fun P Q => bW P Q A * g P Q) / 2 - m_T A / m_g A / 4 * g 465 465 := by
    have a : 465 < 466 := by omega
    have := yd_sum a a (m_T A / m_g A / 4) g
    --> this : ∑ p ∈ range 466, ∑ q ∈ range 466, yd p q 465 465 (m_T A / m_g A / 4) • g p q = (m_T A / m_g A / 4) • g 465 465
    simp only [smul_eq_mul] at this
    --> this : ∑ x ∈ range 466, ∑ x_1 ∈ range 466, yd x x_1 465 465 (m_T A / m_g A / 4) * g x x_1 = m_T A / m_g A / 4 * g 465 465
    simp only [S2, yW, sub_mul, sum_sub_distrib, this, sum_div, div_mul_eq_mul_div (bW _ _ _)]
  rw [e1, e2] at this
  --> this : y_E A * IN (ψ * ψ) + (∑ j ∈ range 9, DQ ψ (9 * A + j) (fb (sK (9 * A + j))) (fb (sO (9 * A + j)))) / 2 ≤ … + ((S2 466 fun P Q => bW P Q A * Z.g2 ψ (pU P) (pV P) (pU Q) (pV Q)) / 2 - m_T A / m_g A / 4 * Z.g2 ψ (pU 465) (pV 465) (pU 465) (pV 465))
  simp only [Fr.g1, Fr.g2, Z, hu, hv] at this
  --> this : … ≤ (S2 42 fun p q => y_y A p q * rd1 ψ (fb (42 * A + p)) (fb (42 * A + q))) + ((S2 466 fun P Q => bW P Q A * rd2 ψ (fb (42 * A + pU P)) (fb (42 * A + pV P)) (fb (42 * A + pU Q)) (fb (42 * A + pV Q))) / 2 - m_T A / m_g A / 4 * rd2 ψ (fb (42 * A + 41)) (fb (42 * A + 41)) (fb (42 * A + 41)) (fb (42 * A + 41)))
  linarith
end
end

-- Module Low
def Low.Facts : Prop :=
  (Numerics.psd (190 : ℕ) fun «k» «l» : ℕ => ((Numerics.«oY» «k» «l») - (Numerics.«lF» ((190 : ℕ) + «k») ((190 : ℕ) + «l»)))) ∧
  ((((((∑ «t» ∈ Finset.range ((Numerics.«k_n» (0 : ℕ)) + (1 : ℕ)), (∑ «u» ∈ Finset.range ((Numerics.«k_n» (1 : ℕ)) + (1 : ℕ)), ((Numerics.«tmb» (2 … (the rest restates the numerics in Lean)
section
noncomputable section
open QM Numerics Finset

lemma sy_eq (j s) : (KK j).sy (pp j) s = ∑ t ∈ range (k_n j + 1), lC j t * Real.exp (-lA j t * s) := by
  rw [sum_range_succ]
  --> ⊢ (KK j).sy (pp j) s = ∑ x ∈ range (k_n j), lC j x * Real.exp (-lA j x * s) + lC j (k_n j) * Real.exp (-lA j (k_n j) * s)
  exact congrArg₂ _ (sum_congr rfl fun t h => by simp only [lC, lA, if_pos (show t < k_n j from mem_range.1 h), KK]) (by simp [lC, lA])
lemma sy_le (h : Low.Facts) : ∀ r > (0 : ℝ), (KK 0).sy (pp 0) (r ^ 2) + (KK 1).sy (pp 1) (r ^ 2) ≤
    (KK 0).sy (pp 0) (r ^ 2) * (KK 1).sy (pp 1) (r ^ 2) * ((par 2 - pp 5) * r ^ 2 + (par 3 - pp 4 - par 6)) := fun r hr => by
  --> ⊢ (KK 0).sy (pp 0) (r ^ 2) + (KK 1).sy (pp 1) (r ^ 2) ≤ (KK 0).sy (pp 0) (r ^ 2) * (KK 1).sy (pp 1) (r ^ 2) * ((par 2 - pp 5) * r ^ 2 + (par 3 - pp 4 - par 6))
  have := chk (fun F => ∑ t ∈ range (k_n 0 + 1), ∑ u ∈ range (k_n 1 + 1), (F (lD t u * (par 2 - pp 5)) (lA 0 t + lA 1 u) 0 + F (lD t u * (par 3 - pp 4 - par 6)) (lA 0 t + lA 1 u) 2) +
    ∑ t ∈ range (k_n 0 + 1), F (-lC 0 t) (lA 0 t) 2 + ∑ t ∈ range (k_n 1 + 1), F (-lC 1 t) (lA 1 t) 2) (gg 10) h.2.1.1 h.2.1.2 (by tl) hr
  have e (j) : ∑ t ∈ range (k_n j + 1), -lC j t * Real.exp (-lA j t * r ^ 2) / r ^ 2 = -(KK j).sy (pp j) (r ^ 2) / r ^ 2 := by
    simp only [sy_eq, neg_mul, ← sum_div, sum_neg_distrib]
  have f (a b : ℝ) : ∑ t ∈ range (k_n 0 + 1), ∑ u ∈ range (k_n 1 + 1), (lD t u * a * Real.exp (-(lA 0 t + lA 1 u) * r ^ 2) / r ^ 0 + lD t u * b * Real.exp (-(lA 0 t + lA 1 u) * r ^ 2) / r ^ 2) =
      (KK 0).sy (pp 0) (r ^ 2) * (KK 1).sy (pp 1) (r ^ 2) * (a * r ^ 2 + b) / r ^ 2 := by
    rw [sy_eq, sy_eq, sum_mul_sum]; simp only [sum_mul, sum_div]
    --> ⊢ … = ∑ x ∈ range (k_n 0 + 1), ∑ i ∈ range (k_n 1 + 1), lC 0 x * Real.exp (-lA 0 x * r ^ 2) * (lC 1 i * Real.exp (-lA 1 i * r ^ 2)) * (a * r ^ 2 + b) / r ^ 2
    refine sum_congr rfl fun t _ => sum_congr rfl fun u _ => ?_
    --> t : ℕ;  x✝¹ : t ∈ range (k_n 0 + 1);  u : ℕ;  x✝ : u ∈ range (k_n 1 + 1)
    --> ⊢ … + … = lC 0 t * Real.exp (-lA 0 t * r ^ 2) * (lC 1 u * Real.exp (-lA 1 u * r ^ 2)) * (a * r ^ 2 + b) / r ^ 2
    rw [neg_add, add_mul, Real.exp_add, lD]; /-> ⊢ lC 0 t * lC 1 u * a * (Real.exp (-lA 0 t * r ^ 2) * Real.exp (-lA 1 u * r ^ 2)) / r ^ 0 + lC 0 t * lC 1 u * b * (Real.exp (-lA 0 t * r ^ 2) * Real.exp (-lA 1 u * r ^ 2)) / r ^ 2 = … -/ field_simp
  simp only [e, f, ← add_div] at this
  --> this : 0 ≤ ((KK 0).sy (pp 0) (r ^ 2) * (KK 1).sy (pp 1) (r ^ 2) * ((par 2 - pp 5) * r ^ 2 + (par 3 - pp 4 - par 6)) + -(KK 0).sy (pp 0) (r ^ 2) + -(KK 1).sy (pp 1) (r ^ 2)) / r ^ 2
  rw [le_div_iff₀ (by positivity)] at this
  --> this : 0 * r ^ 2 ≤ … + -(KK 1).sy (pp 1) (r ^ 2)
  linarith

def Ln (L : (ℕ → ℝ) → ℝ) := ∀ x y : ℕ → ℝ, (∀ a < 190, y a = ∑ k ∈ range 190, x k * gS a (190 + k)) → L y = ∑ k ∈ range 190, x k * L fun a => gS a (190 + k)
section
variable {L M : (ℕ → ℝ) → ℝ}
lemma Ln.var {a} (h : a < 190) : Ln fun y => y a := fun _ _ k => k a h
lemma Ln.add (h : Ln L) (k : Ln M) : Ln fun y => L y + M y := fun x y e => by simp only [h x y e, k x y e, mul_add, sum_add_distrib]
lemma Ln.sub (h : Ln L) (k : Ln M) : Ln fun y => L y - M y := fun x y e => by simp only [h x y e, k x y e, mul_sub, sum_sub_distrib]
lemma Ln.ml (c : ℝ) (h : Ln L) : Ln fun y => c * L y := fun x y e => by simp only [h x y e, mul_sum, mul_left_comm]
lemma Ln.mr (c : ℝ) (h : Ln L) : Ln fun y => L y * c := fun x y e => by simp only [h x y e, sum_mul, mul_assoc]
lemma Ln.sum {n} {L : ℕ → (ℕ → ℝ) → ℝ} (h : ∀ i < n, Ln (L i)) : Ln fun y => ∑ i ∈ range n, L i y := fun x y e => by
  --> ⊢ (fun y => ∑ i ∈ range n, L i y) y = ∑ k ∈ range 190, x k * (fun y => ∑ i ∈ range n, L i y) fun a => gS a (190 + k)
  simp only [mul_sum]; rw [sum_comm]; /-> ⊢ ∑ i ∈ range n, L i y = ∑ y ∈ range n, ∑ x_1 ∈ range 190, x x_1 * L y fun a => gS a (190 + x_1) -/ exact sum_congr rfl fun i hi => h i (mem_range.1 hi) x y e
end
def FB (y z : ℕ → ℝ) := OB y z + ∑ A ∈ range 3, ∑ p ∈ range 42, ∑ q ∈ range 42, y_y A p q * (y (42 * A + p) * z (42 * A + q)) -
  ∑ A ∈ range 3, lK A * (y (42 * A + 31) * z (42 * A + 31))
lemma FB_ln (z) : (Ln fun y => FB y z) ∧ Ln fun y => FB z y := by
  unfold FB OB rB
  constructor
  repeat' with_reducible first | apply Ln.var | apply Ln.add | apply Ln.sub | apply Ln.ml | apply Ln.mr | (apply Ln.sum; intro _ _)
  --> i✝¹ : ℕ;  a✝¹ : i✝¹ < 30;  i✝ : ℕ;  a✝ : i✝ < 190  ⊢ i✝ < 190
  all_goals ((try simp only [rK, sK, sO]); (try split_ifs) <;> omega)
lemma FB_le (h : Low.Facts) {x y : ℕ → ℝ} (e : ∀ a < 190, y a = ∑ k ∈ range 190, x k * gS a (190 + k)) : FB y y ≤ quad 190 oY x := by
  have : FB y y = quad 190 (fun k l => lF (190 + k) (190 + l)) x := by
    refine ((FB_ln y).1 x y e).trans (sum_congr rfl fun k _ => ?_)
    --> k : ℕ;  x✝ : k ∈ range 190
    --> ⊢ (x k * (fun y_1 => FB y_1 y) fun a => gS a (190 + k)) = ∑ j ∈ range 190, x k * (fun k l => lF (190 + k) (190 + l)) k j * x j
    refine (congrArg _ ((FB_ln _).2 x y e)).trans ?_
    --> ⊢ (x k * ∑ k_1 ∈ range 190, x k_1 * (fun y => FB (fun a => gS a (190 + k)) y) fun a => gS a (190 + k_1)) = …
    rw [mul_sum]
    --> ⊢ ∑ i ∈ range 190, x k * (x i * … fun a => gS a (190 + i)) = …
    refine sum_congr rfl fun l _ => ?_
    --> l : ℕ;  x✝ : l ∈ range 190
    --> ⊢ x k * (x l * … fun a => gS a (190 + l)) = x k * (fun k l => lF (190 + k) (190 + l)) k l * x l
    rw [mul_comm (x l), mul_assoc]; /-> ⊢ x k * ((… fun a => gS a (190 + l)) * x l) = x k * (… * x l) -/ rfl
  have k := h.1 x
  simp only [mul_sub, sub_mul, sum_sub_distrib] at k
  rw [this]; /-> ⊢ quad 190 (fun k l => lF (190 + k) (190 + l)) x ≤ quad 190 oY x -/ exact sub_nonneg.1 k

theorem lower (hF : Fam.Facts) (h1 : One.Facts) (hC : Cnt.Facts) (hU : Cusp.Facts) (hO : Ons.Facts) (hR : Rad.Facts) (hG : Fra.Facts) (h : Low.Facts) : Claim lTot := by
  obtain ⟨V, hV⟩ : ∃ V : B1, ∀ y, V y = (vv 0).ev y - (vv 1).ev y + par 3 :=
    ⟨mkB (vv 0).ev - mkB (vv 1).ev + par 3 • 1, fun y => by simp [(bm_tr (vv_t _)).mk_fn]⟩
  obtain ⟨k, hk⟩ : ∃ k : B2, ∀ z, k z = 1 / PP.ev z.1 z.2 := ⟨_, (PP_bm hR).mk_fn⟩
  refine lower_many (V - (par 3 + dZ) • 1 - UB 27 + ∑ A ∈ range 3, kap A • gam A) (wB + k - par 9 • 1) dlt _ hR.1.1 (fun y n => ?_) (fun x y n => ?_) fun ψ hb ht T hT => ?_
  --> y : Space;  n : ∀ (c : ℕ), y ≠ nR c
  --> ⊢ BF.fn (V - (par 3 + dZ) • 1 - UB 27 + ∑ A ∈ range 3, kap A • gam A) y + vn y ≤ ∑ c ∈ range 6, dlt * (1 / ‖y - nR c‖ ^ 2)
  · have := V_le hR y n
    --> this : (vv 0).ev y - (vv 1).ev y - dZ - (UC 27).ev y + ∑ A ∈ range 3, kap A * gs bet y (nR A) + vn y ≤ ∑ c ∈ range 6, dlt * (1 / ‖y - nR c‖ ^ 2)
    simp only [BF.add_fn, BF.sub_fn, BF.smul_fn, BF.one_fn, BF.sum_fn, hV, UB_fn, gam_fn]; /-> ⊢ (vv 0).ev y - (vv 1).ev y + par 3 - (par 3 + dZ) * 1 - (UC 27).ev y + ∑ i ∈ range 3, kap i * gs bet y (nR i) + vn y ≤ … -/ linarith
  --> x y : Space;  n : x ≠ y  ⊢ BF.fn (wB + k - par 9 • 1) (x, y) ≤ 1 / ‖x - y‖
  · have := PP_le hR n
    --> this : WG.ev x y + 1 / PP.ev x y - par 9 ≤ 1 / ‖x - y‖
    simp only [BF.add_fn, BF.sub_fn, BF.smul_fn, BF.one_fn, hk, wB_fn]; /-> ⊢ WG.ev x y + 1 / PP.ev x y - par 9 * 1 ≤ 1 / ‖x - y‖ -/ linarith
  --> ψ : BN;  hb : Bose ψ;  ht : ∀ (i : Ix) (x : Config 19), Test (un (sl i ψ x));  T : ℝ
  --> hT : Lf ψ (fun u => ∫ (y : Space), gradSq (un u) y) T
  --> ⊢ (lTot - enuc) * IN (ψ * ψ) ≤ (1 / 2 - 24 * dlt) * T + pt1 ψ (V - (par 3 + dZ) • 1 - UB 27 + ∑ A ∈ range 3, kap A • gam A) + pt2 ψ (wB + k - par 9 • 1) / 2
  have e : pt2 ψ (wB + k - par 9 • 1) = pt2 ψ wB + pt2 ψ k - 342 * (par 9 * IN (ψ * ψ)) := by
    have e (i j) : on2 i j (wB + k - par 9 • 1) * (ψ * ψ) = on2 i j wB * (ψ * ψ) + on2 i j k * (ψ * ψ) - par 9 • (ψ * ψ) := by
      ext x; simp only [BF.add_fn, BF.sub_fn, BF.smul_fn, BF.one_fn, BF.mul_fn, on2_fn]; /-> x : Config 19  ⊢ (BF.fn wB (x i, x j) + BF.fn k (x i, x j) - par 9 * 1) * (BF.fn ψ x * BF.fn ψ x) = BF.fn wB (x i, x j) * (BF.fn ψ x * BF.fn ψ x) + BF.fn k (x i, x j) * (BF.fn ψ x * BF.fn ψ x) - par 9 * (BF.fn ψ x * BF.fn ψ x) -/ ring
    simp only [pt2, e, map_sub, map_add, map_smul, sum_add_distrib, sum_sub_distrib]
    --> ⊢ ∑ x, ∑ x_1 ∈ univ.erase x, IN (on2 x x_1 wB * (ψ * ψ)) + ∑ x, ∑ x_1 ∈ univ.erase x, IN (on2 x x_1 k * (ψ * ψ)) - ∑ x, ∑ x ∈ univ.erase x, par 9 • IN (ψ * ψ) = ∑ i, ∑ j ∈ univ.erase i, IN (on2 i j wB * (ψ * ψ)) + ∑ i, ∑ j ∈ univ.erase i, IN (on2 i j k * (ψ * ψ)) - 342 * (par 9 * IN (ψ * ψ))
    congr 1; simp; /-> ⊢ 19 * (18 * (par 9 * IN (ψ * ψ))) = 342 * (par 9 * IN (ψ * ψ)) -/ ring
  obtain ⟨v, hv, i1⟩ := ons_all hO ψ
  --> v : ℝ;  hv : Lf ψ GQ v
  --> i1 : 2 * (v + pt1 ψ (UB 27)) ≤ pt2 ψ wB + (sW 27 27 + 19 * wO) * IN (ψ * ψ) + ∑ a ∈ range 27, DQ ψ a (fb (sK a)) (fb (sO a))
  have i2 := baz hF (PP_pos hR) k hk hb
  --> i2 : ∑ A ∈ range 3, ((S2 466 fun P Q => bW P Q A * rd2 ψ (fb (42 * A + pU P)) (fb (42 * A + pV P)) (fb (42 * A + pU Q)) (fb (42 * A + pV Q))) + 2 * cu ψ (chiB A) (fb (42 * A + 41))) ≤ pt2 ψ k
  have i3 := sum_le_sum fun A hA => fra hG hb (mem_range.1 hA)
  have i4 := cusp_all hF hU ((((((hT.mul (par 2)).add (lf_pot ψ (V - (par 3 + dZ) • 1 - UB 27 + ∑ A ∈ range 3, kap A • gam A))).add (lf_pot ψ (UB 27))).add hv).add
    ((lf_one ψ).mul (par 3 + dZ + rZ))).sub (Lf.sum 3 fun A => Lf.sum 42 fun p => Lf.sum 42 fun q => (lf_rd ψ (fb (42 * A + p)) (fb (42 * A + q))).mul (y_y A p q))) fun i x g hg => by
    --> i : Ix;  x : Config 19;  g : Space → ℝ;  hg : Rapid g  ⊢ (long)
    have hu := (ht i x).trial
    --> hu : Trial (un (sl i ψ x))  ⊢ (long)
    generalize sl i ψ x = u at hu
    --> u : B1;  hu : Trial (un u)  ⊢ (long)
    obtain ⟨x, hx, j1⟩ := one_body hF h1 (count hC (sy_le h)) hu hg
    --> x : ℕ → ℝ;  hx : ∀ a < 190, ip (ff a) (un u) = ∑ k ∈ range 190, x k * gS a (190 + k)
    --> j1 : quad 190 oY x ≤ QQ 1 (un u) g - GG 0 g g + GT g g  ⊢ (long)
    have j2 := FB_le h hx
    --> j2 : (FB (fun a => ip (ff a) (un u)) fun a => ip (ff a) (un u)) ≤ quad 190 oY x  ⊢ (long)
    have j3 := ons_low hu.rapid
    --> j3 : (-OB (fun a => ip (ff a) (un u)) fun a => ip (ff a) (un u)) - rZ * ip (un u) (un u) ≤ GQ u
    --> ⊢ (long)
    have a1 (a) : av (fb a * u) = ip (ff a) (un u) := by rw [av_mul, un_fb]
    have a2 : av (V * (u * u)) = ∫ x, ((vv 0).ev x - 1 * (vv 1).ev x + par 3) * un u x ^ 2 :=
      ((hav (V * (u * u))).cg fun x => by simp only [un, BF.mul_fn, hV]; ring).2.symm
    rw [← av_mul] at j3
    --> j3 : (-OB (fun a => ip (ff a) (un u)) fun a => ip (ff a) (un u)) - rZ * av (u * u) ≤ GQ u  ⊢ (long)
    simp only [QQ, ← a2] at j1
    --> j1 : quad 190 oY x ≤ (par 2 * ∫ (x : Space), gradSq (un u) x) + av (V * (u * u)) + 2 * ip g (un u) + GG 0 g g - GG 0 g g + GT g g
    --> ⊢ (long)
    simp only [add_mul _ _ (u * u), sub_mul _ _ (u * u), sum_mul _ _ (u * u), smul_mul_assoc, one_mul, map_add, map_sub, map_smul, map_sum, smul_eq_mul, a1]
    have a3 (G y : ℕ → ℝ) : 76.5 * ∑ A ∈ range 3, ((1 + m_e A) * m_T A * (G A - y A ^ 2 / mS A) + (1 + 1 / m_e A) * m_s A * y A ^ 2 / mS A ^ 2) =
        ∑ A ∈ range 3, kap A * G A - ∑ A ∈ range 3, lK A * (y A * y A) := by
      rw [mul_sum, ← sum_sub_distrib]; /-> ⊢ ∑ i ∈ range 3, 76.5 * ((1 + m_e i) * m_T i * (G i - y i ^ 2 / mS i) + (1 + 1 / m_e i) * m_s i * y i ^ 2 / mS i ^ 2) = ∑ x ∈ range 3, (kap x * G x - lK x * (y x * y x)) -/ exact sum_congr rfl fun A _ => by simp only [lK, kap]; /-> A : ℕ;  x✝ : A ∈ range 3  ⊢ 76.5 * ((1 + m_e A) * m_T A * (G A - y A ^ 2 / mS A) + (1 + 1 / m_e A) * m_s A * y A ^ 2 / mS A ^ 2) = 76.5 * ((1 + m_e A) * m_T A) * G A - (76.5 * ((1 + m_e A) * m_T A) / mS A - 76.5 * ((1 + 1 / m_e A) * m_s A) / mS A ^ 2) * (y A * y A) -/ ring
    rw [a3]
    simp only [FB] at j2
    --> j2 : (OB (fun a => ip (ff a) (un u)) fun a => ip (ff a) (un u)) + ∑ x ∈ range 3, ∑ x_1 ∈ range 42, ∑ x_2 ∈ range 42, y_y x x_1 x_2 * (ip (ff (42 * x + x_1)) (un u) * ip (ff (42 * x + x_2)) (un u)) - ∑ x ∈ range 3, lK x * (ip (ff (42 * x + 31)) (un u) * ip (ff (42 * x + 31)) (un u)) ≤ quad 190 oY x
    --> ⊢ (long)
    linarith
  --> i4 : 0 ≤ par 2 * T + pt1 ψ (V - (par 3 + dZ) • 1 - UB 27 + ∑ A ∈ range 3, kap A • gam A) + pt1 ψ (UB 27) + v + (par 3 + dZ + rZ) * (19 * IN (ψ * ψ)) - ∑ a ∈ range 3, ∑ a_1 ∈ range 42, ∑ a_2 ∈ range 42, y_y a a_1 a_2 * rd1 ψ (fb (42 * a + a_1)) (fb (42 * a + a_2)) + ∑ A ∈ range 3, (cu ψ (chiB A) (fb (42 * A + 41)) + m_T A / m_g A / 4 * rd2 ψ (fb (42 * A + 41)) (fb (42 * A + 41)) (fb (42 * A + 41)) (fb (42 * A + 41)))
  rw [sum27] at i1
  --> i1 : 2 * (v + pt1 ψ (UB 27)) ≤ … + ∑ A ∈ range 3, ∑ j ∈ range 9, DQ ψ (9 * A + j) (fb (sK (9 * A + j))) (fb (sO (9 * A + j)))
  simp only [sum_add_distrib, ← sum_mul, ← sum_div, ← mul_sum, S2] at i2 i3 i4
  --> i2 : ∑ x ∈ range 3, ∑ x_1 ∈ range 466, ∑ x_2 ∈ range 466, bW x_1 x_2 x * rd2 ψ (fb (42 * x + pU x_1)) (fb (42 * x + pV x_1)) (fb (42 * x + pU x_2)) (fb (42 * x + pV x_2)) + 2 * ∑ i ∈ range 3, cu ψ (chiB i) (fb (42 * i + 41)) ≤ pt2 ψ k
  --> i4 : 0 ≤ … + (∑ x ∈ range 3, cu ψ (chiB x) (fb (42 * x + 41)) + ∑ x ∈ range 3, m_T x / m_g x / 4 * rd2 ψ (fb (42 * x + 41)) (fb (42 * x + 41)) (fb (42 * x + 41)) (fb (42 * x + 41)))
  rw [e, lTot, dlt]
  --> ⊢ (enuc - 19 * (par 3 + dZ + rZ) - 171 * par 9 - (sW 27 27 + 19 * wO) / 2 + ∑ A ∈ range 3, y_E A - enuc) * IN (ψ * ψ) ≤ (1 / 2 - 24 * ((1 / 2 - par 2) / 24)) * T + … + (pt2 ψ wB + pt2 ψ k - 342 * (par 9 * IN (ψ * ψ))) / 2
  linarith
end
end

-- Module Main
def Main.Facts : Prop :=
  (((-(157.1683055545 : ℝ)) < (Numerics.«lTot»)) ∧ ((Numerics.«uTot») < (-(155.4736217142 : ℝ)))) ∧
  True
theorem Facts.Fam (h : _root_.Facts) : Fam.Facts :=
  ⟨h.1, h.2.1, h.2.2.1, trivial⟩
theorem Facts.One (h : _root_.Facts) : One.Facts :=
  ⟨h.2.2.2.1, h.2.2.2.2.1, trivial⟩
theorem Facts.Upper (h : _root_.Facts) : Upper.Facts :=
  ⟨h.2.2.2.2.2.1, h.2.2.2.2.2.2.1, h.2.2.2.2.2.2.2.1, h.2.2.2.2.2.2.2.2.1, trivial⟩
theorem Facts.Ons (h : _root_.Facts) : Ons.Facts :=
  ⟨h.2.2.2.2.2.2.2.2.2.1, trivial⟩
theorem Facts.Cnt (h : _root_.Facts) : Cnt.Facts := …  -- left out, as it's much like another proof
theorem Facts.Cusp (h : _root_.Facts) : Cusp.Facts := …  -- left out, as it's much like another proof
theorem Facts.Rad (h : _root_.Facts) : Rad.Facts := …  -- left out, as it's much like another proof
theorem Facts.Fra (h : _root_.Facts) : Fra.Facts := …  -- left out, as it's much like another proof
theorem Facts.Low (h : _root_.Facts) : Low.Facts := …  -- left out, as it's much like another proof
theorem Facts.Main (h : _root_.Facts) : Main.Facts :=
  ⟨h.2.2.2.2.2.2.2.2.2.2.2.2.2.2.2.2.2.2.2.2.2.2.2.2.2.2.2.2.2.1, trivial⟩
section
theorem main : Facts → Claim (-157.1683055545) ∧ ¬Claim (-155.4736217142) := fun h => by
  --> ⊢ Claim (-157.1683055545) ∧ ¬Claim (-155.4736217142)
  have l := lower h.Fam h.One h.Cnt h.Cusp h.Ons h.Rad h.Fra h.Low
  --> l : Claim Numerics.lTot
  have u := upper h.Fam h.Upper
  --> u : quantity ≤ Numerics.uTot
  obtain ⟨⟨a, b⟩, -⟩ := h.Main
  --> a : -157.1683055545 < Numerics.lTot;  b : Numerics.uTot < -155.4736217142
  unfold Claim at *
  --> l : Numerics.lTot ≤ quantity  ⊢ -157.1683055545 ≤ quantity ∧ ¬-155.4736217142 ≤ quantity
  exact ⟨by linarith, fun c => by linarith⟩
end
```
